# Capacity of a channel that inserts random bits: bounds proved in Lean

## Problem

A channel passes on each bit that is sent, and after each, independently with probability 1/8, inserts one uniformly random bit. The receiver isn't told which bits were inserted. The number is the capacity in bits per bit sent: the limit of the greatest mutual information between n input bits and the output, divided by n.

## Result

The exact value is between 0.6017947780680 and 0.601794959005. The gap is 3.0e-7 of its size. This result is probabilistic: some of the numerical facts use random numbers, and the proof shows that the chance of a false bound passing is at most 10⁻⁹.

## The claim in Lean 4

```lean
import Mathlib

namespace Problem

noncomputable section

/-- The probability of receiving the second word when the first is sent. -/
def channel : List Bool → List Bool → ℝ
  | [], y => if y = [] then 1 else 0
  | _ :: _, [] => 0
  | a :: x, b :: y =>
    if a = b then 7 / 8 * channel x y + (if y = [] then 0 else 1 / 16 * channel x y.tail) else 0

/-- The mutual information between an input with law `p` and the output, which has `m ≤ 2 * n` bits. -/
def information (n : ℕ) (p : (Fin n → Bool) → ℝ) : ℝ :=
  ∑ m ∈ Finset.range (2 * n + 1), ∑ y : Fin m → Bool,
    let W := fun x : Fin n → Bool => channel (List.ofFn x) (List.ofFn y)
    ∑ x, p x * W x * Real.logb 2 (W x / ∑ x', p x' * W x')

def blockCapacity (n : ℕ) : ℝ := sSup (information n '' stdSimplex ℝ (Fin n → Bool))

end

end Problem

noncomputable def value : ℝ :=
  Filter.limsup (fun n : ℕ => Problem.blockCapacity n / (n : ℝ)) Filter.atTop

def Lower (b : ℝ) : Prop := b ≤ value

def Upper (b : ℝ) : Prop := value ≤ b
```

## Numerical facts for the lower bound

The proof assumes some finite numerical facts, as the proposition `Facts`, with their definitions in the namespace `Numerics`. They were checked in ball arithmetic by a generated program, which isn't shown.

Some assertions are random. `Passes d` says that those hold for a draw `d` of independent uniform numbers, whose law is `Chance.law`. Of them, `Facts` says only that they hold with probability above 10⁻⁹.

## Proof for the lower bound

Comments that start with `-->` or `/->` are Lean's own output: what is new in the first goal and its hypotheses before the next tactic, apart from very long entries. In them, … is a subterm that hasn't changed since that goal or hypothesis was last shown.

```lean
section -- C.Prob


/-! Upper bounds on expectations of nonnegative functions of a draw. -/
noncomputable section
namespace Ins
open Finset Chance MeasureTheory ProbabilityTheory

def EL (f : Draw → ℝ) (b : ℝ) : Prop :=
  ∃ g : Draw → ℝ, Measurable g ∧ (∀ d, 0 ≤ g d) ∧ (∀ d, f d ≤ g d) ∧ 0 ≤ b ∧
    ∫⁻ d, ENNReal.ofReal (g d) ∂law ≤ ENNReal.ofReal b

lemma EL.nonneg {f : Draw → ℝ} {b : ℝ} : EL f b → 0 ≤ b := fun ⟨_, _, _, _, h, _⟩ => h

lemma EL.mono {f f' : Draw → ℝ} {b b' : ℝ} (h : EL f b) (hf : ∀ d, f' d ≤ f d) (hb : b ≤ b') : EL f' b' := by
  obtain ⟨g, h1, h2, h3, h4, h5⟩ := h
  --> g : Draw → ℝ;  h1 : Measurable g;  h2 : ∀ (d : Draw), 0 ≤ g d;  h3 : ∀ (d : Draw), f d ≤ g d
  --> h4 : 0 ≤ b;  h5 : ∫⁻ (d : Draw), ENNReal.ofReal (g d) ∂law ≤ ENNReal.ofReal b
  exact ⟨g, h1, h2, fun d => (hf d).trans (h3 d), h4.trans hb, h5.trans (by gcongr)⟩

lemma EL.const {c : ℝ} (h : 0 ≤ c) : EL (fun _ => c) c :=
  ⟨fun _ => c, measurable_const, fun _ => h, fun _ => le_rfl, h, by simp⟩

lemma EL.add {f f' : Draw → ℝ} {b b' : ℝ} (h : EL f b) (h' : EL f' b') : EL (fun d => f d + f' d) (b + b') := by
  obtain ⟨g, h1, h2, h3, h4, h5⟩ := h
  --> g : Draw → ℝ;  h1 : Measurable g;  h2 : ∀ (d : Draw), 0 ≤ g d;  h3 : ∀ (d : Draw), f d ≤ g d
  --> h4 : 0 ≤ b;  h5 : ∫⁻ (d : Draw), ENNReal.ofReal (g d) ∂law ≤ ENNReal.ofReal b
  obtain ⟨g', k1, k2, k3, k4, k5⟩ := h'
  --> g' : Draw → ℝ;  k1 : Measurable g';  k2 : ∀ (d : Draw), 0 ≤ g' d;  k3 : ∀ (d : Draw), f' d ≤ g' d
  --> k4 : 0 ≤ b';  k5 : ∫⁻ (d : Draw), ENNReal.ofReal (g' d) ∂law ≤ ENNReal.ofReal b'
  refine ⟨fun d => g d + g' d, h1.add k1, fun d => add_nonneg (h2 d) (k2 d), fun d => add_le_add (h3 d) (k3 d),
    add_nonneg h4 k4, ?_⟩
  --> ⊢ ∫⁻ (d : Draw), ENNReal.ofReal ((fun d => g d + g' d) d) ∂law ≤ ENNReal.ofReal (b + b')
  simp only [ENNReal.ofReal_add, h2, k2, h4, k4]
  --> ⊢ ∫⁻ (d : Draw), ENNReal.ofReal (g d) + ENNReal.ofReal (g' d) ∂law ≤ ENNReal.ofReal b + ENNReal.ofReal b'
  rw [lintegral_add_left h1.ennreal_ofReal]
  --> ⊢ ∫⁻ (a : Draw), ENNReal.ofReal (g a) ∂law + ∫⁻ (a : Draw), ENNReal.ofReal (g' a) ∂law ≤ …
  exact add_le_add h5 k5

lemma EL.mul {f : Draw → ℝ} {b c : ℝ} (h : EL f b) (hc : 0 ≤ c) : EL (fun d => c * f d) (c * b) := by
  obtain ⟨g, h1, h2, h3, h4, h5⟩ := h
  --> g : Draw → ℝ;  h1 : Measurable g;  h2 : ∀ (d : Draw), 0 ≤ g d;  h3 : ∀ (d : Draw), f d ≤ g d
  --> h4 : 0 ≤ b;  h5 : ∫⁻ (d : Draw), ENNReal.ofReal (g d) ∂law ≤ ENNReal.ofReal b
  refine ⟨fun d => c * g d, h1.const_mul _, fun d => mul_nonneg hc (h2 d),
    fun d => mul_le_mul_of_nonneg_left (h3 d) hc, mul_nonneg hc h4, ?_⟩
  --> ⊢ ∫⁻ (d : Draw), ENNReal.ofReal ((fun d => c * g d) d) ∂law ≤ ENNReal.ofReal (c * b)
  simp only [ENNReal.ofReal_mul hc]
  --> ⊢ ∫⁻ (d : Draw), ENNReal.ofReal c * ENNReal.ofReal (g d) ∂law ≤ ENNReal.ofReal c * ENNReal.ofReal b
  rw [lintegral_const_mul _ h1.ennreal_ofReal]
  --> ⊢ ENNReal.ofReal c * ∫⁻ (a : Draw), ENNReal.ofReal (g a) ∂law ≤ ENNReal.ofReal c * ENNReal.ofReal b
  gcongr

lemma EL.sum {ι : Type} {s : Finset ι} {f : ι → Draw → ℝ} {b : ι → ℝ} (h : ∀ i ∈ s, EL (f i) (b i)) :
    EL (fun d => ∑ i ∈ s, f i d) (∑ i ∈ s, b i) := by
  induction s using Finset.cons_induction with
  --> h : ∀ i ∈ ∅, EL (f i) (b i)  ⊢ EL (fun d => ∑ i ∈ ∅, f i d) (∑ i ∈ ∅, b i)
  | empty => simpa using EL.const le_rfl
  --> i : ι;  hi : i ∉ s;  ih : (∀ i ∈ s, EL (f i) (b i)) → EL (fun d => ∑ i ∈ s, f i d) (∑ i ∈ s, b i)
  --> h : ∀ i_1 ∈ cons i s hi, EL (f i_1) (b i_1)
  --> ⊢ EL (fun d => ∑ i ∈ cons i s hi, f i d) (∑ i ∈ cons i s hi, b i)
  | cons i s hi ih => simp only [sum_cons]; /-> ⊢ EL (fun d => f i d + ∑ i ∈ s, f i d) (b i + ∑ i ∈ s, b i) -/ exact (h i (by simp)).add (ih fun j hj => h j (by simp [hj]))

lemma EL.prod {s : Finset ℕ} {f : ℕ → Draw → ℝ} {b : ℕ → ℝ} (h : ∀ i, EL (f i) (b i)) (h0 : ∀ i d, 0 ≤ f i d) :
    EL (fun d => ∏ i ∈ s, f i (part d i)) (∏ i ∈ s, b i) := by
  choose g h1 h2 h3 h4 h5 using h
  --> g : ℕ → Draw → ℝ;  h1 : ∀ (i : ℕ), Measurable (g i);  h2 : ∀ (i : ℕ) (d : Draw), 0 ≤ g i d
  --> h3 : ∀ (i : ℕ) (d : Draw), f i d ≤ g i d;  h4 : ∀ (i : ℕ), 0 ≤ b i
  --> h5 : ∀ (i : ℕ), ∫⁻ (d : Draw), ENNReal.ofReal (g i d) ∂law ≤ ENNReal.ofReal (b i)
  refine ⟨fun d => ∏ i ∈ s, g i (part d i), Finset.measurable_prod _ fun i _ => (h1 i).comp (measurable_part i),
    fun d => prod_nonneg fun _ _ => h2 _ _, fun d => prod_le_prod (fun _ _ => h0 _ _) fun _ _ => h3 _ _,
    prod_nonneg fun _ _ => h4 _, ?_⟩
  --> ⊢ ∫⁻ (d : Draw), ENNReal.ofReal ((fun d => ∏ i ∈ s, g i (part d i)) d) ∂law ≤ ENNReal.ofReal (∏ i ∈ s, b i)
  simp only [ENNReal.ofReal_prod_of_nonneg fun i _ => h2 i _, ENNReal.ofReal_prod_of_nonneg fun i _ => h4 i]
  --> ⊢ ∫⁻ (d : Draw), ∏ i ∈ s, ENNReal.ofReal (g i (part d i)) ∂law ≤ ∏ i ∈ s, ENNReal.ofReal (b i)
  refine (lintegral_prod_eq_prod_lintegral_of_indepFun s _ (indep_part.comp _ fun i => (h1 i).ennreal_ofReal)
    fun i => (h1 i).ennreal_ofReal.comp (measurable_part i)).trans_le (prod_le_prod' fun i _ => ?_)
  --> i : ℕ;  x✝ : i ∈ s
  --> ⊢ ∫⁻ (ω : Draw), ((fun x => ENNReal.ofReal (g i x)) ∘ fun d => part d i) ω ∂law ≤ ENNReal.ofReal (b i)
  exact ((law_part i).lintegral_comp (h1 i).ennreal_ofReal).trans_le (h5 i)

lemma EL.two {f g : Draw → ℝ} {a b : ℝ} (hf : EL f a) (hg : EL g b) (f0 : ∀ d, 0 ≤ f d) :
    EL (fun d => f (part d 0) * g (part d 1)) (a * b) := by
  obtain ⟨G, h1, h2, h3, h4⟩ := hg
  --> G : Draw → ℝ;  h1 : Measurable G;  h2 : ∀ (d : Draw), 0 ≤ G d;  h3 : ∀ (d : Draw), g d ≤ G d
  --> h4 : 0 ≤ b ∧ ∫⁻ (d : Draw), ENNReal.ofReal (G d) ∂law ≤ ENNReal.ofReal b
  have hG : EL G b := ⟨G, h1, h2, fun _ => le_rfl, h4⟩
  refine (EL.prod (s := {0, 1}) (f := fun i => if i = 0 then f else G) (b := fun i => if i = 0 then a else b)
    (fun i => by split <;> assumption) (fun i => by split <;> assumption)).mono (fun d => ?_) (by simp)
  --> d : Draw  ⊢ f (part d 0) * g (part d 1) ≤ ∏ i ∈ {0, 1}, (if i = 0 then f else G) (part d i)
  simpa using mul_le_mul_of_nonneg_left (h3 _) (f0 _)

lemma EL.point (j : ℕ) {n : ℕ} (r : ℕ) (hn : 0 < n) : EL (fun d => if randint d j n = r then 1 else 0) (1 / n) := by
  by_cases h : r < n
  swap
  --> h : ¬r < n
  · exact (EL.const le_rfl).mono (fun d => by have := randint_lt d j hn; grind) (by positivity)
  --> h : r < n
  have hs : MeasurableSet {d | randint d j n = r} := measurable_randint j n (measurableSet_singleton r)
  refine ⟨_, Measurable.ite hs measurable_const measurable_const, fun _ => by positivity, fun _ => le_rfl,
    by positivity, ?_⟩
  --> ⊢ ∫⁻ (d : Draw), ENNReal.ofReal (if randint d j n = r then 1 else 0) ∂law ≤ ENNReal.ofReal (1 / ↑n)
  rw [← law_randint j h, ofReal_measureReal, ← lintegral_indicator_one hs]
  --> ⊢ … ≤ ∫⁻ (a : Draw), {d | randint d j n = r}.indicator 1 a ∂law
  exact lintegral_mono fun d => by split <;> simp [*]

lemma EL.bind {n : ℕ} (hn : 0 < n) {f : ℕ → Draw → ℝ} {b : ℕ → ℝ} (h : ∀ r, EL (f r) (b r)) :
    EL (fun d => f (randint (part d 0) 0 n) (part d 1)) (∑ r ∈ range n, 1 / n * b r) :=
  (EL.sum (s := range n) fun r _ => (EL.point 0 r hn).two (h r) fun _ => by positivity).mono
    (fun d => by simp [randint_lt _ _ hn]) le_rfl

lemma EL.markov {f : Draw → ℝ} {b c : ℝ} (h : EL f b) {s : Set Draw} (hc : 0 ≤ c) (hs : ∀ d ∈ s, c ≤ f d) :
    c * law.real s ≤ b := by
  obtain ⟨g, h1, h2, h3, h4, h5⟩ := h
  --> g : Draw → ℝ;  h1 : Measurable g;  h2 : ∀ (d : Draw), 0 ≤ g d;  h3 : ∀ (d : Draw), f d ≤ g d
  --> h4 : 0 ≤ b;  h5 : ∫⁻ (d : Draw), ENNReal.ofReal (g d) ∂law ≤ ENNReal.ofReal b
  rw [← ENNReal.ofReal_le_ofReal_iff h4, ENNReal.ofReal_mul hc, ofReal_measureReal]
  --> ⊢ ENNReal.ofReal c * law s ≤ ENNReal.ofReal b
  refine le_trans ?_ ((mul_meas_ge_le_lintegral h1.ennreal_ofReal (ENNReal.ofReal c)).trans h5)
  --> ⊢ ENNReal.ofReal c * law s ≤ ENNReal.ofReal c * law {x | ENNReal.ofReal c ≤ ENNReal.ofReal (g x)}
  gcongr
  --> ⊢ s ⊆ {x | ENNReal.ofReal c ≤ ENNReal.ofReal (g x)}
  exact fun d hd => ENNReal.ofReal_le_ofReal ((hs d hd).trans (h3 d))

end Ins

end
end

section -- C.Words


/-! Sums over binary words, averaging functionals, and the two-term entropy. -/
noncomputable section
namespace Ins
open Finset Real

abbrev W := List Bool

def words (n : ℕ) : Finset W := univ.map ⟨fun f : Fin n → Bool => List.ofFn f, List.ofFn_injective⟩

@[simp] lemma mem_words {n : ℕ} {w : W} : w ∈ words n ↔ w.length = n := by
  simp only [words, mem_map, mem_univ, true_and, Function.Embedding.coeFn_mk]
  --> ⊢ (∃ a, List.ofFn a = w) ↔ List.length w = n
  constructor
  --> ⊢ (∃ a, List.ofFn a = w) → List.length w = n
  · rintro ⟨f, rfl⟩; /-> f : Fin n → Bool  ⊢ (List.ofFn f).length = n -/ simp
  --> ⊢ List.length w = n → ∃ a, List.ofFn a = w
  · rintro rfl; /-> ⊢ ∃ a, List.ofFn a = w -/ exact ⟨w.get, List.ofFn_get w⟩

@[simp] lemma words_zero : words 0 = {[]} := by ext; /-> a✝ : W  ⊢ a✝ ∈ words 0 ↔ a✝ ∈ {[]} -/ simp

lemma sum_words_fin (n : ℕ) (f : W → ℝ) : ∑ x : Fin n → Bool, f (List.ofFn x) = ∑ w ∈ words n, f w := by
  simp [words]

lemma sum_words_add (m n : ℕ) (f : W → ℝ) :
    ∑ w ∈ words (m + n), f w = ∑ u ∈ words m, ∑ v ∈ words n, f (u ++ v) := by
  rw [← sum_product']
  --> ⊢ ∑ w ∈ words (m + n), f w = ∑ x ∈ words m ×ˢ words n, f (x.1 ++ x.2)
  apply sum_nbij' (fun w => (w.take m, w.drop m)) (fun p => p.1 ++ p.2) <;> simp +contextual

lemma words_one : words 1 = {[false], [true]} := by decide

lemma sum_words_cons (n : ℕ) (f : W → ℝ) :
    ∑ w ∈ words (n + 1), f w = ∑ w ∈ words n, f (false :: w) + ∑ w ∈ words n, f (true :: w) := by
  rw [add_comm, sum_words_add, words_one]; /-> ⊢ ∑ u ∈ {[false], [true]}, ∑ v ∈ words n, f (u ++ v) = … -/ simp

lemma sum_words_snoc (n : ℕ) (f : W → ℝ) :
    ∑ w ∈ words (n + 1), f w = ∑ w ∈ words n, (f (w ++ [false]) + f (w ++ [true])) := by
  rw [sum_words_add, words_one]; /-> ⊢ ∑ u ∈ words n, ∑ v ∈ {[false], [true]}, f (u ++ v) = ∑ w ∈ words n, (f (w ++ [false]) + f (w ++ [true])) -/ simp

structure Mean {α : Type} (E : (α → ℝ) → ℝ) : Prop where
  add : ∀ f g : α → ℝ, E (fun y => f y + g y) = E f + E g
  mul : ∀ (c : ℝ) (f : α → ℝ), E (fun y => c * f y) = c * E f
  const : ∀ c : ℝ, E (fun _ => c) = c
  mono : ∀ {f g : α → ℝ}, (∀ y, f y ≤ g y) → E f ≤ E g

lemma Mean.sub {α : Type} {E : (α → ℝ) → ℝ} (h : Mean E) (f g : α → ℝ) :
    E (fun y => f y - g y) = E f - E g := by
  rw [eq_sub_iff_add_eq, ← h.add]; /-> ⊢ (E fun y => f y - g y + g y) = E f -/ simp

lemma Mean.sum {α ι : Type} {E : (α → ℝ) → ℝ} (h : Mean E) (s : Finset ι) (f : ι → α → ℝ) :
    E (fun y => ∑ i ∈ s, f i y) = ∑ i ∈ s, E (f i) := by
  induction s using Finset.cons_induction with
  --> ⊢ (E fun y => ∑ i ∈ ∅, f i y) = ∑ i ∈ ∅, E (f i)
  | empty => simp [h.const]
  --> a : ι;  ha : a ∉ s;  ih : (E fun y => ∑ i ∈ s, f i y) = ∑ i ∈ s, E (f i)
  --> ⊢ (E fun y => ∑ i ∈ cons a s ha, f i y) = ∑ i ∈ cons a s ha, E (f i)
  | cons a s ha ih => simp only [sum_cons, h.add, ih]

lemma Mean.pure {α : Type} (a : α) : Mean fun f => f a := ⟨by simp, by simp, by simp, fun h => h a⟩

lemma Mean.step {α : Type} {E : (α → ℝ) → ℝ} (h : Mean E) (a b c : α → α) :
    Mean fun f => 7 / 8 * E (fun y => f (a y)) + 1 / 16 * (E (fun y => f (b y)) + E (fun y => f (c y))) := by
  refine ⟨fun f g => ?_, fun c f => ?_, fun c => ?_, fun hf => ?_⟩
  --> f g : α → ℝ
  --> ⊢ (7 / 8 * E fun y => (fun y => f y + g y) (a y)) + 1 / 16 * ((E fun y => (fun y => f y + g y) (b y)) + E fun y => (fun y => f y + g y) (c y)) = … + ((7 / 8 * E fun y => g (a y)) + 1 / 16 * ((E fun y => g (b y)) + E fun y => g (c y)))
  · simp only [h.add]; /-> ⊢ 7 / 8 * ((E fun y => f (a y)) + E fun y => g (a y)) + 1 / 16 * (((E fun y => f (b y)) + E fun y => g (b y)) + ((E fun y => f (c y)) + E fun y => g (c y))) = … -/ ring
  --> c : ℝ;  f : α → ℝ
  --> ⊢ (7 / 8 * E fun y => (fun y => c * f y) (a y)) + 1 / 16 * ((E fun y => (fun y => c * f y) (b y)) + E fun y => (fun y => c * f y) (c✝ y)) = c * ((7 / 8 * E fun y => f (a y)) + 1 / 16 * ((E fun y => f (b y)) + E fun y => f (c✝ y)))
  · simp only [h.mul]; /-> ⊢ 7 / 8 * (c * E fun y => f (a y)) + 1 / 16 * ((c * E fun y => f (b y)) + c * E fun y => f (c✝ y)) = … -/ ring
  --> c : ℝ
  --> ⊢ (7 / 8 * E fun y => (fun x => c) (a y)) + 1 / 16 * ((E fun y => (fun x => c) (b y)) + E fun y => (fun x => c) (c✝ y)) = c
  · simp only [h.const]; /-> ⊢ 7 / 8 * c + 1 / 16 * (c + c) = c -/ ring
  --> f✝ g✝ : α → ℝ;  hf : ∀ (y : α), f✝ y ≤ g✝ y
  --> ⊢ (7 / 8 * E fun y => f✝ (a y)) + 1 / 16 * ((E fun y => f✝ (b y)) + E fun y => f✝ (c y)) ≤ (7 / 8 * E fun y => g✝ (a y)) + 1 / 16 * ((E fun y => g✝ (b y)) + E fun y => g✝ (c y))
  · gcongr <;> exact h.mono fun _ => hf _

/-- The sum over all nonempty suffixes. -/
def tot (f : W → ℝ) : W → ℝ
  | [] => 0
  | a :: x => f (a :: x) + tot f x

/-- A function whose increments are eventually at most `c` is at most `c * length + C`. -/
lemma linear_of_step (F : W → ℝ) (c : ℝ) (H : ℕ) (h : ∀ a x, H ≤ x.length → F (a :: x) ≤ F x + c) :
    ∃ C, ∀ x, F x ≤ c * x.length + C := by
  obtain ⟨C, hC⟩ := ((List.finite_length_le Bool H).image fun x => F x - c * x.length).bddAbove
  --> C : ℝ;  hC : C ∈ upperBounds ((fun x => F x - c * ↑(List.length x)) '' {l | l.length ≤ H})
  have short (x : W) (hx : x.length ≤ H) : F x ≤ c * x.length + C := by
    have := hC ⟨x, hx, rfl⟩; simp only at this; /-> this : F x - c * ↑(List.length x) ≤ C -/ linarith
  refine ⟨C, fun x => ?_⟩
  --> x : W
  induction x with
  --> ⊢ F [] ≤ c * ↑[].length + C
  | nil => exact short _ (by simp)
  | cons a x ih =>
    --> a : Bool;  x : List Bool;  ih : F x ≤ c * ↑x.length + C  ⊢ F (a :: x) ≤ c * ↑(a :: x).length + C
    by_cases hx : H ≤ x.length
    --> hx : H ≤ x.length
    · have := h a x hx; simp; /-> this : F (a :: x) ≤ F x + c  ⊢ F (a :: x) ≤ c * (↑x.length + 1) + C -/ linarith
    --> hx : ¬H ≤ x.length
    · exact short _ (by simp; /-> ⊢ x.length < H -/ omega)

def ent (a b : ℝ) : ℝ := negMulLog a + negMulLog b - negMulLog (a + b)

lemma ent_mul (c a b : ℝ) : ent (c * a) (c * b) = c * ent a b := by
  simp only [ent, ← mul_add, negMulLog_mul]; /-> ⊢ a * c.negMulLog + c * a.negMulLog + (b * c.negMulLog + c * b.negMulLog) - ((a + b) * c.negMulLog + c * (a + b).negMulLog) = c * (a.negMulLog + b.negMulLog - (a + b).negMulLog) -/ ring

@[simp] lemma ent_zero_left (b : ℝ) : ent 0 b = 0 := by simp [ent]
@[simp] lemma ent_zero_right (b : ℝ) : ent b 0 = 0 := by simp [ent]

lemma negMulLog_le {a r : ℝ} (ha : 0 ≤ a) (hr : 0 ≤ r) (h : 0 < a → 0 < r) :
    negMulLog a ≤ -a * log r + r - a := by
  rcases ha.eq_or_lt with rfl | ha
  --> ha : 0 ≤ 0;  h : 0 < 0 → 0 < r  ⊢ negMulLog 0 ≤ -0 * log r + r - 0
  · simpa
  --> ha : 0 < a
  have := mul_le_mul_of_nonneg_left (log_le_sub_one_of_pos (div_pos (h ha) ha)) ha.le
  --> this : a * log (r / a) ≤ a * (r / a - 1)
  rw [log_div (h ha).ne' ha.ne', mul_sub a (r / a), mul_div_cancel₀ _ ha.ne'] at this
  --> this : a * (log r - log a) ≤ r - a * 1
  unfold negMulLog; /-> ⊢ -a * log a ≤ -a * log r + r - a -/ linarith

lemma ent_le_log {a b r s : ℝ} (ha : 0 ≤ a) (hb : 0 ≤ b) (hr : 0 < r) (hs : 0 < s) (h : r + s ≤ 1) :
    ent a b ≤ -a * log r - b * log s := by
  rcases (add_nonneg ha hb).eq_or_lt with h0 | h0
  --> h0 : 0 = a + b
  · obtain rfl : a = 0 := by linarith
    --> ⊢ ent 0 b ≤ -0 * log r - b * log s
    obtain rfl : b = 0 := by linarith
    --> ⊢ ent 0 0 ≤ -0 * log r - 0 * log s
    simp
  --> h0 : 0 < a + b
  have h1 := negMulLog_le ha (mul_pos h0 hr).le fun _ => mul_pos h0 hr
  --> h1 : a.negMulLog ≤ -a * log ((a + b) * r) + (a + b) * r - a
  have h2 := negMulLog_le hb (mul_pos h0 hs).le fun _ => mul_pos h0 hs
  --> h2 : b.negMulLog ≤ -b * log ((a + b) * s) + (a + b) * s - b
  rw [log_mul h0.ne' (by positivity)] at h1 h2
  --> h1 : a.negMulLog ≤ -a * (log (a + b) + log r) + (a + b) * r - a
  --> h2 : b.negMulLog ≤ -b * (log (a + b) + log s) + (a + b) * s - b
  have : negMulLog (a + b) = -(a + b) * log (a + b) := rfl
  unfold ent; /-> ⊢ a.negMulLog + b.negMulLog - (a + b).negMulLog ≤ -a * log r - b * log s -/ nlinarith

lemma ent_nonneg {a b : ℝ} (ha : 0 ≤ a) (hb : 0 ≤ b) : 0 ≤ ent a b := by
  rcases ha.eq_or_lt with rfl | ha
  --> ha : 0 ≤ 0  ⊢ 0 ≤ ent 0 b
  · simp
  --> ha : 0 < a
  rcases hb.eq_or_lt with rfl | hb
  --> hb : 0 ≤ 0  ⊢ 0 ≤ ent a 0
  · simp
  --> hb : 0 < b
  have h1 : log a ≤ log (a + b) := log_le_log ha (by linarith)
  have h2 : log b ≤ log (a + b) := log_le_log hb (by linarith)
  unfold ent negMulLog; /-> ⊢ 0 ≤ -a * log a + -b * log b - -(a + b) * log (a + b) -/ nlinarith

lemma ent_super {a b c d : ℝ} (ha : 0 ≤ a) (hb : 0 ≤ b) (hc : 0 ≤ c) (hd : 0 ≤ d) :
    ent a b + ent c d ≤ ent (a + c) (b + d) := by
  rcases (add_nonneg ha hc).eq_or_lt with h0 | h0
  --> h0 : 0 = a + c
  · obtain rfl : a = 0 := by linarith
    --> ⊢ ent 0 b + ent c d ≤ ent (0 + c) (b + d)
    obtain rfl : c = 0 := by linarith
    --> ⊢ ent 0 b + ent 0 d ≤ ent (0 + 0) (b + d)
    simp
  --> h0 : 0 < a + c
  rcases (add_nonneg hb hd).eq_or_lt with h1 | h1
  --> h1 : 0 = b + d
  · obtain rfl : b = 0 := by linarith
    --> ⊢ ent a 0 + ent c d ≤ ent (a + c) (0 + d)
    obtain rfl : d = 0 := by linarith
    --> ⊢ ent a 0 + ent c 0 ≤ ent (a + c) (0 + 0)
    simp
  --> h1 : 0 < b + d
  have h2 := add_pos h0 h1
  --> h2 : 0 < a + c + (b + d)
  have h3 : (a + c) / (a + c + (b + d)) + (b + d) / (a + c + (b + d)) ≤ 1 := by
    rw [← add_div, div_self h2.ne']
  have e1 := ent_le_log ha hb (div_pos h0 h2) (div_pos h1 h2) h3
  --> e1 : ent a b ≤ -a * log ((a + c) / (a + c + (b + d))) - b * log ((b + d) / (a + c + (b + d)))
  have e2 := ent_le_log hc hd (div_pos h0 h2) (div_pos h1 h2) h3
  --> e2 : ent c d ≤ -c * log ((a + c) / (a + c + (b + d))) - d * log ((b + d) / (a + c + (b + d)))
  rw [log_div h0.ne' h2.ne', log_div h1.ne' h2.ne'] at e1 e2
  --> e1 : ent a b ≤ -a * (log (a + c) - log (a + c + (b + d))) - b * (log (b + d) - log (a + c + (b + d)))
  --> e2 : ent c d ≤ -c * (log (a + c) - log (a + c + (b + d))) - d * (log (b + d) - log (a + c + (b + d)))
  refine (add_le_add e1 e2).trans_eq ?_
  --> ⊢ -a * (log (a + c) - log (a + c + (b + d))) - b * (log (b + d) - log (a + c + (b + d))) + (-c * (log (a + c) - log (a + c + (b + d))) - d * (log (b + d) - log (a + c + (b + d)))) = ent (a + c) (b + d)
  unfold ent negMulLog; /-> ⊢ … = -(a + c) * log (a + c) + -(b + d) * log (b + d) - -(a + c + (b + d)) * log (a + c + (b + d)) -/ ring

lemma ent_sum {ι : Type} (s : Finset ι) {a b : ι → ℝ} (ha : ∀ i, 0 ≤ a i) (hb : ∀ i, 0 ≤ b i) :
    ∑ i ∈ s, ent (a i) (b i) ≤ ent (∑ i ∈ s, a i) (∑ i ∈ s, b i) := by
  induction s using Finset.cons_induction with
  --> ⊢ ∑ i ∈ ∅, ent (a i) (b i) ≤ ent (∑ i ∈ ∅, a i) (∑ i ∈ ∅, b i)
  | empty => simp
  | cons i s hi ih =>
    --> i : ι;  hi : i ∉ s;  ih : ∑ i ∈ s, ent (a i) (b i) ≤ ent (∑ i ∈ s, a i) (∑ i ∈ s, b i)
    --> ⊢ ∑ i ∈ cons i s hi, ent (a i) (b i) ≤ ent (∑ i ∈ cons i s hi, a i) (∑ i ∈ cons i s hi, b i)
    simp only [sum_cons]
    --> ⊢ ent (a i) (b i) + ∑ i ∈ s, ent (a i) (b i) ≤ ent (a i + ∑ i ∈ s, a i) (b i + ∑ i ∈ s, b i)
    exact le_trans (by linarith) (ent_super (ha i) (hb i) (sum_nonneg fun i _ => ha i) (sum_nonneg fun i _ => hb i))

end Ins

end
end

section -- C.Chan


/-! The channel as an averaging functional, in raw and in differential coordinates. -/
noncomputable section
namespace Ins
open Finset Real Problem

def Ex : W → (W → ℝ) → ℝ
  | [] => fun f => f []
  | a :: x => fun f => 7 / 8 * Ex x (fun y => f (a :: y)) +
      1 / 16 * (Ex x (fun y => f (a :: false :: y)) + Ex x (fun y => f (a :: true :: y)))

def Ed : W → (W → ℝ) → ℝ
  | [] => fun f => 7 / 8 * f [] + 1 / 16 * (f [false] + f [true])
  | a :: x => fun f => 7 / 8 * Ed x (fun y => f (a :: y)) +
      1 / 16 * (Ed x (fun y => f (false :: a :: y)) + Ed x (fun y => f (true :: (!a) :: y)))

lemma Ex_mean : ∀ x, Mean (Ex x)
  | [] => Mean.pure _
  | _ :: x => (Ex_mean x).step _ _ _

lemma Ed_mean : ∀ x, Mean (Ed x)
  | [] => (Mean.pure []).step id (false :: ·) (true :: ·)
  | _ :: x => (Ed_mean x).step _ _ _

def integ (r : Bool) : W → W
  | [] => []
  | d :: x => (r ^^ d) :: integ (r ^^ d) x

def diff (r : Bool) : W → W
  | [] => []
  | a :: x => (r ^^ a) :: diff a x

@[simp] lemma integ_diff (r : Bool) (x : W) : integ r (diff r x) = x := by
  induction x generalizing r <;> simp [integ, diff, *]

@[simp] lemma diff_integ (r : Bool) (x : W) : diff r (integ r x) = x := by
  induction x generalizing r <;> simp [integ, diff, -Bool.bne_assoc, *]

@[simp] lemma length_diff (r : Bool) (x : W) : (diff r x).length = x.length := by
  induction x generalizing r <;> simp [diff, *]

@[simp] lemma length_integ (r : Bool) (x : W) : (integ r x).length = x.length := by
  induction x generalizing r <;> simp [integ, *]

def dif : W → W
  | [] => []
  | a :: x => diff a x

lemma Ex_dif (r : Bool) (x : W) (f : W → ℝ) : Ex (r :: integ r x) (fun y => f (dif y)) = Ed x f := by
  induction x generalizing r f with
  --> ⊢ (Ex (r :: integ r []) fun y => f (dif y)) = Ed [] f
  | nil => cases r <;> simp [Ex, Ed, integ, dif, diff, add_comm]
  | cons d x ih =>
    --> d : Bool;  x : List Bool
    --> ih : ∀ (r : Bool) (f : W → ℝ), (Ex (r :: integ r x) fun y => f (dif y)) = Ed x f
    --> ⊢ (Ex (r :: integ r (d :: x)) fun y => f (dif y)) = Ed (d :: x) f
    simp only [Ed, ← ih (r ^^ d)]
    --> ⊢ … = (7 / 8 * Ex ((r ^^ d) :: integ (r ^^ d) x) fun y => f (d :: dif y)) + 1 / 16 * ((Ex ((r ^^ d) :: integ (r ^^ d) x) fun y => f (false :: d :: dif y)) + Ex ((r ^^ d) :: integ (r ^^ d) x) fun y => f (true :: (!d) :: dif y))
    cases r <;> cases d <;> simp [Ex, integ, dif, diff] <;> ring

lemma sum_words_diff (r : Bool) (n : ℕ) (f : W → ℝ) : ∑ w ∈ words n, f (diff r w) = ∑ w ∈ words n, f w := by
  apply sum_nbij' (diff r) (integ r) <;> simp

/-- Puts a letter in front of a mass function. -/
def pre (a : Bool) (f : W → ℝ) : W → ℝ
  | [] => 0
  | b :: y => if a = b then f y else 0

lemma hasSum_pre (a : Bool) {f : W → ℝ} {s : ℝ} : HasSum (pre a f) s ↔ HasSum f s := by
  rw [← (List.cons_injective (a := a)).hasSum_iff]
  --> ⊢ HasSum (pre a f ∘ List.cons a) s ↔ HasSum f s
  · simp [Function.comp_def, pre]
  --> ⊢ ∀ x ∉ Set.range (List.cons a), pre a f x = 0
  · rintro (_ | ⟨b, y⟩) h <;> simp_all [pre]

/-- A uniform letter, and then the output. -/
def chI (x y : W) : ℝ := 1 / 2 * (pre false (channel x) y + pre true (channel x) y)

@[simp] lemma chI_nil (x : W) : chI x [] = 0 := by simp [chI, pre]
@[simp] lemma chI_cons (x y : W) (b : Bool) : chI x (b :: y) = 1 / 2 * channel x y := by
  cases b <;> simp [chI, pre]

lemma channel_cons (a : Bool) (x : W) : channel (a :: x) = pre a fun y => 7 / 8 * channel x y + 1 / 8 * chI x y := by
  ext (_ | ⟨b, _ | ⟨c, y⟩⟩) <;> simp [channel, pre]
  --> b c : Bool;  y : List Bool
  --> ⊢ (if a = b then 7 / 8 * channel x (c :: y) + 16⁻¹ * channel x y else 0) = if a = b then 7 / 8 * channel x (c :: y) + 8⁻¹ * (2⁻¹ * channel x y) else 0
  ring_nf

lemma channel_nonneg (x y : W) : 0 ≤ channel x y := by
  fun_induction channel x y <;> positivity

lemma chI_nonneg (x y : W) : 0 ≤ chI x y := by
  cases y <;> simp [channel_nonneg]

lemma channel_long (x y : W) (h : 2 * x.length < y.length) : channel x y = 0 := by
  induction x generalizing y with
  --> h : 2 * [].length < List.length y  ⊢ channel [] y = 0
  | nil => cases y <;> simp_all [channel]
  | cons a x ih =>
    --> a : Bool;  x : List Bool;  ih : ∀ (y : W), 2 * x.length < List.length y → channel x y = 0
    --> h : 2 * (a :: x).length < List.length y  ⊢ channel (a :: x) y = 0
    rcases y with _ | ⟨b, y⟩
    --> h : 2 * (a :: x).length < [].length  ⊢ channel (a :: x) [] = 0
    · rfl
    --> b : Bool;  y : List Bool;  h : 2 * (a :: x).length < (b :: y).length  ⊢ channel (a :: x) (b :: y) = 0
    · simp at h
      --> h : 2 * (x.length + 1) ≤ y.length
      simp [channel, ih y (by omega), ih y.tail (by simp; /-> ⊢ 2 * x.length < y.length - 1 -/ omega)]

lemma hasSum_chI' {x : W} (h : ∀ f, HasSum (fun y => channel x y * f y) (Ex x f)) (f : W → ℝ) :
    HasSum (fun y => chI x y * f y) (1 / 2 * (Ex x (fun y => f (false :: y)) + Ex x fun y => f (true :: y))) := by
  refine ((((hasSum_pre false).2 (h _)).add ((hasSum_pre true).2 (h _))).mul_left (1 / 2)).congr_fun ?_
  --> ⊢ ∀ (x_1 : W), chI x x_1 * f x_1 = 1 / 2 * (pre false (fun y => channel x y * f (false :: y)) x_1 + pre true (fun y => channel x y * f (true :: y)) x_1)
  rintro (_ | ⟨_ | _, y⟩) <;> simp [pre, mul_assoc]

lemma hasSum_Ex (x : W) (f : W → ℝ) : HasSum (fun y => channel x y * f y) (Ex x f) := by
  induction x generalizing f with
  --> ⊢ HasSum (fun y => channel [] y * f y) (Ex [] f)
  | nil => exact (hasSum_ite_eq [] (f [])).congr_fun (by rintro (_ | _) <;> simp [channel])
  | cons a x ih =>
    --> a : Bool;  x : List Bool;  ih : ∀ (f : W → ℝ), HasSum (fun y => channel x y * f y) (Ex x f)
    --> ⊢ HasSum (fun y => channel (a :: x) y * f y) (Ex (a :: x) f)
    have := (hasSum_pre a).2 (((ih fun y => f (a :: y)).mul_left (7 / 8)).add
      ((hasSum_chI' ih fun y => f (a :: y)).mul_left (1 / 8)))
    --> this : HasSum (pre a fun b => 7 / 8 * (channel x b * f (a :: b)) + 1 / 8 * (chI x b * f (a :: b))) ((7 / 8 * Ex x fun y => f (a :: y)) + 1 / 8 * (1 / 2 * ((Ex x fun y => f (a :: false :: y)) + Ex x fun y => f (a :: true :: y))))
    rw [← mul_assoc (1 / 8), show (1 / 8 * (1 / 2) : ℝ) = 1 / 16 by norm_num] at this
    --> this : HasSum … ((7 / 8 * Ex x fun y => f (a :: y)) + 1 / 16 * …)
    refine this.congr_fun ?_
    --> ⊢ ∀ (x_1 : W), channel (a :: x) x_1 * f x_1 = pre a (fun b => 7 / 8 * (channel x b * f (a :: b)) + 1 / 8 * (chI x b * f (a :: b))) x_1
    rintro (_ | ⟨b, y⟩) <;> simp only [channel_cons, pre] <;> grind

lemma hasSum_channel (x : W) : HasSum (channel x) 1 := by
  simpa [(Ex_mean x).const] using hasSum_Ex x fun _ => 1

lemma hasSum_chI (x : W) : HasSum (chI x) 1 := by
  have := hasSum_chI' (hasSum_Ex x) fun _ => 1
  --> this : HasSum (fun y => chI x y * 1) (1 / 2 * ((Ex x fun y => 1) + Ex x fun y => 1))
  norm_num [(Ex_mean x).const] at this
  --> this : HasSum (fun y => chI x y) 1
  exact this

/-- The entropy of the output for a given input. -/
def Hc (x : W) : ℝ := Ex x fun y => -log (channel x y)

lemma hasSum_Hc (x : W) : HasSum (fun y => negMulLog (channel x y)) (Hc x) :=
  (hasSum_Ex x _).congr_fun fun y => by simp [negMulLog]

def HS : ℝ := negMulLog (7 / 8) + 2 * negMulLog (1 / 16)

lemma HS_eq : HS = 25 / 8 * log 2 - 7 / 8 * log 7 := by
  have h (n : ℕ) : log ((2 : ℝ) ^ n) = n * log 2 := log_pow _ _
  have h3 := h 3; have h4 := h 4
  --> h3 : log (2 ^ 3) = ↑3 * log 2;  h4 : log (2 ^ 4) = ↑4 * log 2
  norm_num at h3 h4
  --> h3 : log 8 = 3 * log 2;  h4 : log 16 = 4 * log 2
  unfold HS negMulLog
  --> ⊢ -(7 / 8) * log (7 / 8) + 2 * (-(1 / 16) * log (1 / 16)) = 25 / 8 * log 2 - 7 / 8 * log 7
  rw [log_div (by norm_num) (by norm_num), log_div (by norm_num) (by norm_num), h3, h4, log_one]; /-> ⊢ -(7 / 8) * (log 7 - 3 * log 2) + 2 * (-(1 / 16) * (0 - 4 * log 2)) = 25 / 8 * log 2 - 7 / 8 * log 7 -/ ring

/-- The entropy of the insertion flag just before `x`, given the output. -/
def amb (x : W) : ℝ := ∑' y, ent (7 / 8 * channel x y) (1 / 8 * chI x y)

lemma hasSum_amb' (a : Bool) (x : W) :
    HasSum (fun y => ent (7 / 8 * channel x y) (1 / 8 * chI x y)) (HS + Hc x - Hc (a :: x)) := by
  have h (c : ℝ) : HasSum (fun y => negMulLog (c * channel x y)) (1 * negMulLog c + c * Hc x) := by
    simp only [negMulLog_mul]
    --> ⊢ HasSum (fun y => channel x y * c.negMulLog + c * (channel x y).negMulLog) (1 * c.negMulLog + c * Hc x)
    exact ((hasSum_channel x).mul_right _).add ((hasSum_Hc x).mul_left c)
  have h2 : HasSum (fun y => negMulLog (7 / 8 * channel x y + 1 / 8 * chI x y)) (Hc (a :: x)) := by
    refine (hasSum_pre a).1 ((hasSum_Hc _).congr_fun ?_)
    --> ⊢ ∀ (x_1 : List Bool), pre a … x_1 = (channel (a :: x) x_1).negMulLog
    rintro (_ | ⟨b, y⟩) <;> simp [channel_cons, pre, apply_ite negMulLog]
  have := ((h (7 / 8)).add (((hasSum_pre false).2 (h (1 / 16))).add ((hasSum_pre true).2 (h (1 / 16))))).sub h2
  --> this : HasSum (fun b => (7 / 8 * channel x b).negMulLog + (pre false (fun y => (1 / 16 * channel x y).negMulLog) b + pre true (fun y => (1 / 16 * channel x y).negMulLog) b) - (7 / 8 * channel x b + 1 / 8 * chI x b).negMulLog) (1 * (7 / 8).negMulLog + 7 / 8 * Hc x + (1 * (1 / 16).negMulLog + 1 / 16 * Hc x + (1 * (1 / 16).negMulLog + 1 / 16 * Hc x)) - Hc (a :: x))
  refine (congrArg (HasSum _ ·) (by unfold HS; ring)).mp (this.congr_fun ?_)
  --> ⊢ ∀ (x_1 : List Bool), ent (7 / 8 * channel x x_1) (1 / 8 * chI x x_1) = (7 / 8 * channel x x_1).negMulLog + (pre false (fun y => (1 / 16 * channel x y).negMulLog) x_1 + pre true (fun y => (1 / 16 * channel x y).negMulLog) x_1) - (7 / 8 * channel x x_1 + 1 / 8 * chI x x_1).negMulLog
  rintro (_ | ⟨_ | _, y⟩) <;> norm_num [pre, ent, ← mul_assoc]

lemma Hc_cons (a : Bool) (x : W) : Hc (a :: x) = HS + Hc x - amb x := by
  rw [amb, (hasSum_amb' a x).tsum_eq]; /-> ⊢ Hc (a :: x) = HS + Hc x - (HS + Hc x - Hc (a :: x)) -/ ring

lemma hasSum_amb (x : W) : HasSum (fun y => ent (7 / 8 * channel x y) (1 / 8 * chI x y)) (amb x) :=
  (hasSum_amb' true x).summable.hasSum

def upto (n : ℕ) : Finset W := (range n).biUnion words

@[simp] lemma mem_upto {n : ℕ} {w : W} : w ∈ upto n ↔ w.length < n := by simp [upto]

lemma sum_upto (n : ℕ) (f : W → ℝ) : ∑ w ∈ upto n, f w = ∑ m ∈ range n, ∑ w ∈ words m, f w :=
  sum_biUnion fun a _ b _ h => by simp only [Function.onFun, disjoint_left, mem_words]; /-> ⊢ ∀ ⦃a_1 : W⦄, List.length a_1 = a → ¬List.length a_1 = b -/ omega

lemma sum_Ex {n : ℕ} {x : W} (hx : x ∈ words n) (f : W → ℝ) :
    ∑ y ∈ upto (2 * n + 1), channel x y * f y = Ex x f :=
  HasSum.unique (hasSum_sum_of_ne_finset_zero fun y hy => by
    --> ⊢ channel x y * f y = 0
    simp at hx hy; rw [channel_long x y (by omega), zero_mul]) (hasSum_Ex x f)

def outp (n : ℕ) (p : W → ℝ) (y : W) : ℝ := ∑ x ∈ words n, p x * channel x y

lemma outp_nonneg {n : ℕ} {p : W → ℝ} (hp : ∀ x, 0 ≤ p x) (y : W) : 0 ≤ outp n p y :=
  sum_nonneg fun x _ => mul_nonneg (hp x) (channel_nonneg _ _)

lemma sum_outp (n : ℕ) (p f : W → ℝ) : ∑ y ∈ upto (2 * n + 1), outp n p y * f y = ∑ x ∈ words n, p x * Ex x f := by
  simp only [outp, sum_mul]
  --> ⊢ ∑ y ∈ upto (2 * n + 1), ∑ i ∈ words n, p i * channel i y * f y = ∑ x ∈ words n, p x * Ex x f
  rw [sum_comm]
  --> ⊢ ∑ y ∈ words n, ∑ x ∈ upto (2 * n + 1), p y * channel y x * f x = ∑ x ∈ words n, p x * Ex x f
  exact sum_congr rfl fun x hx => by simp only [← sum_Ex hx, mul_sum, mul_assoc]

def info (n : ℕ) (p : W → ℝ) : ℝ := ∑ y ∈ upto (2 * n + 1), negMulLog (outp n p y) - ∑ x ∈ words n, p x * Hc x

lemma information_eq (n : ℕ) {p : W → ℝ} (hp : ∀ x, 0 ≤ p x) :
    information n (fun x => p (List.ofFn x)) = info n p / log 2 := by
  have h1 : ∑ x ∈ words n, p x * Hc x = ∑ y ∈ upto (2 * n + 1), ∑ x ∈ words n, p x * (channel x y * -log (channel x y)) := by
    rw [sum_comm]
    --> ⊢ ∑ x ∈ words n, p x * Hc x = ∑ y ∈ words n, ∑ x ∈ upto (2 * n + 1), p y * (channel y x * -log (channel y x))
    exact sum_congr rfl fun x hx => by rw [← mul_sum, sum_Ex hx, Hc]
  rw [info, h1, ← sum_sub_distrib, sum_div, sum_upto]
  --> ⊢ … = ∑ m ∈ range (2 * n + 1), ∑ w ∈ words m, ((outp n p w).negMulLog - ∑ x ∈ words n, p x * (channel x w * -log (channel x w))) / log 2
  refine sum_congr rfl fun m _ => ?_
  --> m : ℕ;  x✝ : m ∈ range (2 * n + 1)
  --> ⊢ (∑ y, have W := fun x => channel (List.ofFn x) (List.ofFn y); ∑ x, (fun x => p (List.ofFn x)) x * W x * logb 2 (W x / ∑ x', (fun x => p (List.ofFn x)) x' * W x')) = …
  rw [← sum_words_fin]
  --> ⊢ … = ∑ x, ((outp n p (List.ofFn x)).negMulLog - ∑ x_1 ∈ words n, p x_1 * (channel x_1 (List.ofFn x) * -log (channel x_1 (List.ofFn x)))) / log 2
  refine sum_congr rfl fun y _ => ?_
  --> y : Fin m → Bool;  x✝ : y ∈ univ
  --> ⊢ (have W := …; …) = ((outp n p (List.ofFn y)).negMulLog - ∑ x ∈ words n, p x * (channel x (List.ofFn y) * -log (channel x (List.ofFn y)))) / log 2
  generalize List.ofFn y = y
  --> x✝ : y✝ ∈ univ;  y : List Bool
  --> ⊢ (have W := fun x => channel (List.ofFn x) y; …) = ((outp n p y).negMulLog - ∑ x ∈ words n, p x * (channel x y * -log (channel x y))) / log 2
  simp only
  --> ⊢ ∑ x, p (List.ofFn x) * channel (List.ofFn x) y * logb 2 (channel (List.ofFn x) y / ∑ x, p (List.ofFn x) * channel (List.ofFn x) y) = …
  rw [sum_words_fin n fun x => p x * channel x y, ← outp,
    sum_words_fin n fun x => p x * channel x y * logb 2 (channel x y / outp n p y), negMulLog, neg_mul_comm]
  --> ⊢ ∑ w ∈ words n, p w * channel w y * logb 2 (channel w y / outp n p y) = (outp n p y * -log (outp n p y) - …) / log 2
  nth_rw 2 [outp]
  --> ⊢ … = ((∑ x ∈ words n, p x * channel x y) * -log (outp n p y) - …) / log 2
  rw [sum_mul, ← sum_sub_distrib, sum_div]
  --> ⊢ … = ∑ i ∈ words n, (p i * channel i y * -log (outp n p y) - p i * (channel i y * -log (channel i y))) / log 2
  refine sum_congr rfl fun x hx => ?_
  --> x : W;  hx : x ∈ words n
  --> ⊢ p x * channel x y * logb 2 (channel x y / outp n p y) = (p x * channel x y * -log (outp n p y) - p x * (channel x y * -log (channel x y))) / log 2
  rcases (mul_nonneg (hp x) (channel_nonneg x y)).eq_or_lt with h | h
  --> h : 0 = p x * channel x y
  · rw [← mul_assoc, ← h]; /-> ⊢ 0 * logb 2 (channel x y / outp n p y) = (0 * -log (outp n p y) - 0 * -log (channel x y)) / log 2 -/ simp
  --> h : 0 < p x * channel x y
  have : 0 < outp n p y := h.trans_le (single_le_sum (fun x _ => mul_nonneg (hp x) (channel_nonneg x y)) hx)
  rw [logb, log_div (right_ne_zero_of_mul h.ne') this.ne']; /-> ⊢ p x * channel x y * ((log (channel x y) - log (outp n p y)) / log 2) = … -/ ring

/-- The dual bound for one block length. -/
lemma information_le {n : ℕ} (Φ : W → ℝ) {B : ℝ} (h : ∀ x ∈ words n, -Hc x - Ex x Φ ≤ B)
    {p : (Fin n → Bool) → ℝ} (hp : p ∈ stdSimplex ℝ _) :
    information n p ≤ (B + ∑ y ∈ upto (2 * n + 1), exp (Φ y)) / log 2 := by
  obtain ⟨P, hP, rfl⟩ : ∃ P : W → ℝ, (∀ x, 0 ≤ P x) ∧ (fun x => P (List.ofFn x)) = p :=
    ⟨fun x => p fun i => x.getD i false, fun _ => hp.1 _, by simp⟩
  --> ⊢ (information n fun x => P (List.ofFn x)) ≤ (B + ∑ y ∈ upto (2 * n + 1), rexp (Φ y)) / log 2
  have h1 : ∑ x ∈ words n, P x = 1 := (sum_words_fin n P).symm.trans hp.2
  rw [information_eq n hP]
  --> ⊢ info n P / log 2 ≤ (B + ∑ y ∈ upto (2 * n + 1), rexp (Φ y)) / log 2
  gcongr
  --> ⊢ info n P ≤ B + ∑ y ∈ upto (2 * n + 1), rexp (Φ y)
  have h2 : ∑ y ∈ upto (2 * n + 1), negMulLog (outp n P y) ≤ ∑ y ∈ upto (2 * n + 1), (exp (Φ y) - outp n P y * Φ y) := by
    gcongr with y
    --> y : W;  a✝ : y ∈ upto (2 * n + 1)  ⊢ (outp n P y).negMulLog ≤ rexp (Φ y) - outp n P y * Φ y
    have h0 := outp_nonneg (n := n) hP y
    --> h0 : 0 ≤ outp n P y
    have := negMulLog_le h0 (exp_pos (Φ y)).le fun _ => exp_pos _
    --> this : (outp n P y).negMulLog ≤ -outp n P y * log (rexp (Φ y)) + rexp (Φ y) - outp n P y
    rw [log_exp] at this; /-> this : (outp n P y).negMulLog ≤ -outp n P y * Φ y + rexp (Φ y) - outp n P y -/ linarith
  rw [sum_sub_distrib, sum_outp] at h2
  --> h2 : … ≤ ∑ x ∈ upto (2 * n + 1), rexp (Φ x) - ∑ x ∈ words n, P x * Ex x Φ
  have h3 := sum_le_sum fun x hx => mul_le_mul_of_nonneg_left (h x hx) (hP x)
  --> h3 : ∑ i ∈ words n, P i * (-Hc i - Ex i Φ) ≤ ∑ i ∈ words n, P i * B
  simp only [mul_sub, mul_neg, sum_sub_distrib, sum_neg_distrib, ← sum_mul, h1] at h3
  --> h3 : -∑ x ∈ words n, P x * Hc x - ∑ x ∈ words n, P x * Ex x Φ ≤ 1 * B
  unfold info; /-> ⊢ ∑ y ∈ upto (2 * n + 1), (outp n P y).negMulLog - ∑ x ∈ words n, P x * Hc x ≤ … -/ linarith

/-- The partition sums of `Φ` grow at rate at most `l`. -/
def PB (Φ : W → ℝ) (l : ℝ) : Prop := ∃ C, ∀ m : ℕ, ∑ y ∈ words m, exp (Φ y - l * m) ≤ C

lemma information_le_of_PB {Φ : W → ℝ} (hΦ : PB Φ 0) {k C : ℝ} (h : ∀ x, -Hc x - Ex x Φ ≤ k * x.length + C) :
    ∃ D, ∀ n : ℕ, ∀ v ∈ information n '' stdSimplex ℝ _, v ≤ (k * n + (log (2 * n + 1) + D)) / log 2 := by
  obtain ⟨D, hD⟩ := hΦ
  --> D : ℝ;  hD : ∀ (m : ℕ), ∑ y ∈ words m, rexp (Φ y - 0 * ↑m) ≤ D
  use C + D
  --> ⊢ ∀ (n : ℕ), ∀ v ∈ …, v ≤ (k * ↑n + (log (2 * ↑n + 1) + (C + D))) / log 2
  rintro n _ ⟨p, hp, rfl⟩
  --> n : ℕ;  p : (Fin n → Bool) → ℝ;  hp : p ∈ stdSimplex ℝ (Fin n → Bool)
  --> ⊢ information n p ≤ (k * ↑n + (log (2 * ↑n + 1) + (C + D))) / log 2
  refine (information_le (fun y => Φ y - log (2 * n + 1)) (B := k * n + C + log (2 * n + 1)) (fun x hx => ?_) hp).trans ?_
  --> x : W;  hx : x ∈ words n
  --> ⊢ (-Hc x - Ex x fun y => Φ y - log (2 * ↑n + 1)) ≤ k * ↑n + C + log (2 * ↑n + 1)
  · have := h x
    --> this : -Hc x - Ex x Φ ≤ k * ↑(List.length x) + C
    rw [mem_words.1 hx] at this
    --> this : -Hc x - Ex x Φ ≤ k * ↑n + C
    rw [(Ex_mean x).sub, (Ex_mean x).const]; /-> ⊢ -Hc x - (Ex x Φ - log (2 * ↑n + 1)) ≤ k * ↑n + C + log (2 * ↑n + 1) -/ linarith
  --> ⊢ (k * ↑n + C + log (2 * ↑n + 1) + ∑ y ∈ upto (2 * n + 1), rexp (Φ y - log (2 * ↑n + 1))) / log 2 ≤ …
  have hn : (0 : ℝ) < 2 * n + 1 := by positivity
  have : ∑ y ∈ upto (2 * n + 1), exp (Φ y - log (2 * n + 1)) ≤ D := by
    simp only [exp_sub, exp_log hn, ← sum_div]
    --> ⊢ (∑ i ∈ upto (2 * n + 1), rexp (Φ i)) / (2 * ↑n + 1) ≤ D
    rw [div_le_iff₀' hn, sum_upto]
    --> ⊢ ∑ m ∈ range (2 * n + 1), ∑ w ∈ words m, rexp (Φ w) ≤ (2 * ↑n + 1) * D
    simpa using sum_le_sum (s := range (2 * n + 1)) fun m _ => hD m
  gcongr ?_ / _
  --> ⊢ k * ↑n + C + log (2 * ↑n + 1) + … ≤ k * ↑n + (log (2 * ↑n + 1) + (C + D))
  linarith

lemma simplex_nonempty (n : ℕ) : (information n '' stdSimplex ℝ _).Nonempty :=
  ⟨_, _, single_mem_stdSimplex ℝ (fun _ => false), rfl⟩

lemma Ex_length (x : W) : Ex x (fun y => y.length) = 9 / 8 * x.length := by
  induction x with
  --> ⊢ (Ex [] fun y => ↑(List.length y)) = 9 / 8 * ↑[].length
  | nil => simp [Ex]
  --> a : Bool;  x : List Bool;  ih : (Ex x fun y => ↑(List.length y)) = 9 / 8 * ↑x.length
  --> ⊢ (Ex (a :: x) fun y => ↑(List.length y)) = 9 / 8 * ↑(a :: x).length
  | cons a x ih => simp [Ex, (Ex_mean x).add, (Ex_mean x).const, ih]; /-> ⊢ 7 / 8 * (9 / 8 * ↑x.length + 1) + 16⁻¹ * (9 / 8 * ↑x.length + 1 + 1 + (9 / 8 * ↑x.length + 1 + 1)) = 9 / 8 * (↑x.length + 1) -/ ring

lemma PB.shift {Φ : W → ℝ} {l : ℝ} (h : PB Φ l) : PB (fun y => Φ y - l * y.length) 0 := by
  obtain ⟨C, h⟩ := h
  --> C : ℝ;  h : ∀ (m : ℕ), ∑ y ∈ words m, rexp (Φ y - l * ↑m) ≤ C
  exact ⟨C, fun m => le_of_eq_of_le (sum_congr rfl fun y hy => by simp_all) (h m)⟩

lemma Hc_nonneg (x : W) : 0 ≤ Hc x :=
  (hasSum_Hc x).nonneg fun y => negMulLog_nonneg (channel_nonneg x y)
    (le_hasSum (hasSum_channel x) y fun _ _ => channel_nonneg _ _)

lemma PB_zero : PB (fun _ => 0) (log 2) :=
  ⟨1, fun m => by simp [words, mul_comm (log 2), exp_neg, exp_nat_mul, exp_log]⟩

lemma crude : ∃ D, ∀ n : ℕ, ∀ v ∈ information n '' stdSimplex ℝ _,
    v ≤ (log 2 * (9 / 8) * n + (log (2 * n + 1) + D)) / log 2 :=
  information_le_of_PB PB_zero.shift (C := 0) fun x => by
    --> ⊢ (-Hc x - Ex x fun y => 0 - log 2 * ↑(List.length y)) ≤ log 2 * (9 / 8) * ↑(List.length x) + 0
    rw [(Ex_mean x).sub, (Ex_mean x).const, (Ex_mean x).mul, Ex_length]; /-> ⊢ -Hc x - (0 - log 2 * (9 / 8 * ↑(List.length x))) ≤ log 2 * (9 / 8) * ↑(List.length x) + 0 -/ linarith [Hc_nonneg x]

lemma info_le_cap {n : ℕ} {p : W → ℝ} (hp : ∀ x, 0 ≤ p x) (h1 : ∑ x ∈ words n, p x = 1) :
    info n p ≤ blockCapacity n * log 2 := by
  obtain ⟨D, hD⟩ := crude
  --> D : ℝ
  --> hD : ∀ (n : ℕ), ∀ v ∈ information n '' stdSimplex ℝ (Fin n → Bool), v ≤ (log 2 * (9 / 8) * ↑n + (log (2 * ↑n + 1) + D)) / log 2
  rw [← div_le_iff₀ (by positivity), ← information_eq n hp]
  --> ⊢ (information n fun x => p (List.ofFn x)) ≤ blockCapacity n
  exact le_csSup ⟨_, hD n⟩ ⟨_, ⟨fun _ => hp _, (sum_words_fin n p).trans h1⟩, rfl⟩

lemma cap_nonneg (n : ℕ) : 0 ≤ blockCapacity n := by
  have hx : List.replicate n false ∈ words n := by simp
  refine nonneg_of_mul_nonneg_left (le_trans ?_ (info_le_cap (p := fun x => if x = .replicate n false then 1 else 0)
    (fun _ => by positivity) (by simp))) (by positivity)
  --> ⊢ 0 ≤ info n fun x => if x = List.replicate n false then 1 else 0
  simp [info, outp, Hc, ← sum_Ex hx, negMulLog]

open Filter Topology in
lemma eventually_cap {k : ℝ}
    (h : ∃ D, ∀ n : ℕ, ∀ v ∈ information n '' stdSimplex ℝ _, v ≤ (k * n + (log (2 * n + 1) + D)) / log 2)
    {b : ℝ} (hb : k / log 2 < b) : ∀ᶠ n : ℕ in atTop, blockCapacity n / n ≤ b := by
  obtain ⟨D, hD⟩ := h
  --> D : ℝ
  --> hD : ∀ (n : ℕ), ∀ v ∈ information n '' stdSimplex ℝ (Fin n → Bool), v ≤ (k * ↑n + (log (2 * ↑n + 1) + D)) / log 2
  have h1 : Tendsto (fun n : ℕ => log (2 * n + 1) / n) atTop (𝓝 0) := by
    refine ((tendsto_pow_log_div_mul_add_atTop (1 / 2) (-1 / 2) 1 (by norm_num)).comp
      (tendsto_atTop_add_const_right _ 1 (tendsto_natCast_atTop_atTop.const_mul_atTop two_pos))).congr fun n => ?_
    --> n : ℕ
    --> ⊢ ((fun x => log x ^ 1 / (1 / 2 * x + -1 / 2)) ∘ fun x => 2 * ↑x + 1) n = log (2 * ↑n + 1) / ↑n
    simp only [Function.comp, pow_one]; congr 1; /-> ⊢ 1 / 2 * (2 * ↑n + 1) + -1 / 2 = ↑n -/ ring
  have h2 := ((h1.add (tendsto_const_div_atTop_nhds_zero_nat D)).const_add k).div_const (log 2)
  --> h2 : Tendsto (fun a => (k + (log (2 * ↑a + 1) / ↑a + D / ↑a)) / log 2) atTop (𝓝 ((k + (0 + 0)) / log 2))
  simp only [add_zero] at h2
  --> h2 : Tendsto (fun a => (k + (log (2 * ↑a + 1) / ↑a + D / ↑a)) / log 2) atTop (𝓝 (k / log 2))
  filter_upwards [h2.eventually_le_const hb, eventually_gt_atTop 0] with n hn h0
  --> n : ℕ;  hn : (k + (log (2 * ↑n + 1) / ↑n + D / ↑n)) / log 2 ≤ b;  h0 : 0 < n
  refine le_trans ?_ hn
  --> ⊢ blockCapacity n / ↑n ≤ (k + (log (2 * ↑n + 1) / ↑n + D / ↑n)) / log 2
  rw [div_le_iff₀ (by positivity)]
  --> ⊢ blockCapacity n ≤ (k + (log (2 * ↑n + 1) / ↑n + D / ↑n)) / log 2 * ↑n
  exact (csSup_le (simplex_nonempty n) (hD n)).trans_eq (by field_simp)

theorem value_le {Φ : W → ℝ} {l k C : ℝ} (hΦ : PB Φ l) (h : ∀ x, -Hc x - Ex x Φ ≤ k * x.length + C) :
    value ≤ (k + 9 / 8 * l) / log 2 := by
  refine le_of_forall_gt_imp_ge_of_dense fun b hb => Filter.limsup_le_of_le
    (Filter.isCoboundedUnder_le_of_le _ fun n => div_nonneg (cap_nonneg n) n.cast_nonneg)
    (eventually_cap (information_le_of_PB hΦ.shift (C := C) fun x => ?_) hb)
  --> b : ℝ;  hb : (k + 9 / 8 * l) / log 2 < b;  x : W
  --> ⊢ (-Hc x - Ex x fun y => Φ y - l * ↑(List.length y)) ≤ (k + 9 / 8 * l) * ↑(List.length x) + C
  rw [(Ex_mean x).sub, (Ex_mean x).mul, Ex_length]; /-> ⊢ -Hc x - (Ex x Φ - l * (9 / 8 * ↑(List.length x))) ≤ (k + 9 / 8 * l) * ↑(List.length x) + C -/ linarith [h x]

open Filter in
theorem le_value {k C : ℝ} (h : ∀ᶠ n : ℕ in atTop, k * n - C ≤ blockCapacity n * log 2) : k / log 2 ≤ value := by
  refine le_of_forall_lt_imp_le_of_dense fun b hb => le_limsup_of_frequently_le (Eventually.frequently ?_)
    ⟨_, eventually_cap crude (lt_add_one _)⟩
  --> b : ℝ;  hb : b < k / log 2  ⊢ ∀ᶠ (x : ℕ) in atTop, b ≤ blockCapacity x / ↑x
  have h2 := ((tendsto_const_div_atTop_nhds_zero_nat C).const_sub k).div_const (log 2)
  --> h2 : Tendsto (fun a => (k - C / ↑a) / log 2) atTop (nhds ((k - 0) / log 2))
  simp only [sub_zero] at h2
  --> h2 : Tendsto (fun a => (k - C / ↑a) / log 2) atTop (nhds (k / log 2))
  filter_upwards [h2.eventually_const_le hb, eventually_gt_atTop 0, h] with n hn h0 h
  --> n : ℕ;  hn : b ≤ (k - C / ↑n) / log 2;  h0 : 0 < n;  h : k * ↑n - C ≤ blockCapacity n * log 2
  --> ⊢ b ≤ blockCapacity n / ↑n
  refine hn.trans ?_
  --> ⊢ (k - C / ↑n) / log 2 ≤ blockCapacity n / ↑n
  rw [div_le_div_iff₀ (by positivity) (by positivity)]
  --> ⊢ (k - C / ↑n) * ↑n ≤ blockCapacity n * log 2
  exact le_of_eq_of_le (by field_simp) h

end Ins

end
end

section -- L.Src


/-! The information rate of a stationary finite-state source. -/
noncomputable section
namespace Ins
open Finset Real Problem

structure Src where
  S : ℕ
  nx : ℕ → Bool → ℕ
  pr : ℕ → Bool → ℝ
  m : ℕ → ℝ
  pr0 : ∀ c d, 0 ≤ pr c d
  pr1 : ∀ c, pr c false + pr c true = 1
  m0 : ∀ c, 0 ≤ m c

namespace Src
variable (s : Src)

def P : ℕ → W → ℝ
  | _, [] => 1
  | c, d :: x => s.pr c d * P (s.nx c d) x

lemma P0 (c : ℕ) (x : W) : 0 ≤ s.P c x := by
  induction x generalizing c with
  --> ⊢ 0 ≤ s.P c []
  | nil => exact zero_le_one
  --> d : Bool;  x : List Bool;  ih : ∀ (c : ℕ), 0 ≤ s.P c x  ⊢ 0 ≤ s.P c (d :: x)
  | cons d x ih => exact mul_nonneg (s.pr0 _ _) (ih _)

def av (n c : ℕ) (f : W → ℝ) : ℝ := ∑ x ∈ words n, s.P c x * f x

lemma av_zero (c : ℕ) (f : W → ℝ) : s.av 0 c f = f [] := by simp [av, P]

lemma av_succ (n c : ℕ) (f : W → ℝ) : s.av (n + 1) c f =
    s.pr c false * s.av n (s.nx c false) (fun x => f (false :: x)) +
    s.pr c true * s.av n (s.nx c true) (fun x => f (true :: x)) := by
  simp only [av, sum_words_cons, P, mul_sum, mul_assoc]

lemma mean_sum {α β : Type} (t : Finset α) {p : α → ℝ} (g : α → β) (h0 : ∀ x, 0 ≤ p x) (h1 : ∑ x ∈ t, p x = 1) :
    Mean fun f => ∑ x ∈ t, p x * f (g x) :=
  ⟨by simp [mul_add, sum_add_distrib], by simp [mul_sum, mul_left_comm], by simp [← sum_mul, h1],
    fun h => sum_le_sum fun x _ => mul_le_mul_of_nonneg_left (h _) (h0 x)⟩

lemma P1 (n c : ℕ) : ∑ x ∈ words n, s.P c x = 1 := by
  induction n generalizing c <;> simp [sum_words_cons, P, ← mul_sum, s.pr1, *]

lemma av_mean (n c : ℕ) : Mean (s.av n c) := mean_sum _ id (s.P0 c) (s.P1 n c)

def st (f : ℕ → ℝ) : ℝ := ∑ c ∈ range s.S, s.m (s.S + c) * f (s.S + c)

structure Stat : Prop where
  mean : Mean s.st
  inv : ∀ f : ℕ → ℝ, s.st (fun c => s.pr c false * f (s.nx c false) + s.pr c true * f (s.nx c true)) = s.st f

/-- The probability that the output starts with `y`. -/
def B : ℕ → W → ℝ
  | _, [] => 1
  | c, [a] => 7 / 8 * s.pr c a + 1 / 16
  | c, a :: b :: y => 7 / 8 * s.pr c a * B (s.nx c a) (b :: y) + 1 / 16 * s.pr c (a ^^ b) * B (s.nx c (a ^^ b)) y

def ind (y z : W) : ℝ := if y <+: z then 1 else 0

lemma ind0 (y z : W) : 0 ≤ ind y z := by unfold ind; /-> ⊢ 0 ≤ if y <+: z then 1 else 0 -/ positivity
@[simp] lemma ind_nil : ind [] = fun _ => 1 := by ext; /-> x✝ : W  ⊢ ind [] x✝ = 1 -/ simp [ind]
@[simp] lemma ind_cons_nil (a : Bool) (y : W) : ind (a :: y) [] = 0 := by simp [ind]
@[simp] lemma ind_cons (a b : Bool) (y z : W) : ind (a :: y) (b :: z) = if a = b then ind y z else 0 := by
  simp [ind, ite_and]

def Bn (n c : ℕ) (y : W) : ℝ := s.av n c fun x => Ed x fun z => ind y z

lemma Bn0 (n c : ℕ) (y : W) : 0 ≤ s.Bn n c y :=
  ((s.av_mean n c).const 0).ge.trans ((s.av_mean n c).mono fun x =>
    ((Ed_mean x).const 0).ge.trans ((Ed_mean x).mono (ind0 y)))

lemma Bn_succ (n c : ℕ) (a b : Bool) (y : W) : s.Bn (n + 1) c (a :: b :: y) =
    7 / 8 * s.pr c a * s.Bn n (s.nx c a) (b :: y) + 1 / 16 * s.pr c (a ^^ b) * s.Bn n (s.nx c (a ^^ b)) y := by
  cases a <;> cases b <;>
    simp [Bn, av_succ, Ed, (Ed_mean _).const, (s.av_mean _ _).add, (s.av_mean _ _).mul, (s.av_mean _ _).const] <;> ring

lemma Bn_eq (n c : ℕ) (y : W) (h : y.length ≤ n) : s.Bn n c y = s.B c y := by
  match n, y with
  --> h : [].length ≤ x✝  ⊢ s.Bn x✝ c [] = s.B c []
  | _, [] => simp [Bn, B, (Ed_mean _).const, (s.av_mean _ _).const]
  | n + 1, [a] =>
    --> a : Bool;  h : [a].length ≤ n + 1  ⊢ s.Bn (n + 1) c [a] = s.B c [a]
    have := s.pr1 c
    --> this : s.pr c false + s.pr c true = 1
    cases a <;> simp [Bn, B, av_succ, Ed, (Ed_mean _).const, (s.av_mean _ _).const] <;> linarith
  | n + 1, a :: b :: y =>
    --> a b : Bool;  y : List Bool;  h : (a :: b :: y).length ≤ n + 1
    --> ⊢ s.Bn (n + 1) c (a :: b :: y) = s.B c (a :: b :: y)
    simp at h
    --> h : y.length < n
    rw [Bn_succ, B, Bn_eq n _ _ (by simpa), Bn_eq n _ _ (by omega)]

/-- The entropy of letter `j` given the earlier ones, from the prefix probabilities. -/
def br (j : ℕ) (B : W → ℝ) : ℝ := ∑ y ∈ words j, ent (B (y ++ [false])) (B (y ++ [true]))

lemma br0 (j : ℕ) {B : W → ℝ} (h : ∀ y, 0 ≤ B y) : 0 ≤ br j B := sum_nonneg fun _ _ => ent_nonneg (h _) (h _)

lemma br_step (n j c : ℕ) :
    s.pr c false * (7 / 8 * br (j + 1) (s.Bn n (s.nx c false)) + 1 / 8 * br j (s.Bn n (s.nx c false))) +
    s.pr c true * (7 / 8 * br (j + 1) (s.Bn n (s.nx c true)) + 1 / 8 * br j (s.Bn n (s.nx c true))) ≤
    br (j + 2) (s.Bn (n + 1) c) := by
  simp only [br, sum_words_cons, ← sum_add_distrib, mul_sum, List.cons_append, Bn_succ]
  refine sum_le_sum fun y _ => ?_
  --> y : W;  x✝ : y ∈ words j  ⊢ (long)
  have h0 (k : ℝ) (hk : 0 ≤ k) (a : Bool) (y : W) : 0 ≤ k * s.pr c a * s.Bn n (s.nx c a) y :=
    mul_nonneg (mul_nonneg hk (s.pr0 _ _)) (s.Bn0 _ _ _)
  have h (a b : Bool) := ent_super (h0 (7 / 8) (by norm_num) a (b :: (y ++ [false])))
    (h0 (7 / 8) (by norm_num) a (b :: (y ++ [true]))) (h0 (1 / 16) (by norm_num) (a ^^ b) (y ++ [false]))
    (h0 (1 / 16) (by norm_num) (a ^^ b) (y ++ [true]))
  refine le_of_eq_of_le ?_ (add_le_add (add_le_add (h _ _) (h _ _)) (add_le_add (h _ _) (h _ _)))
  simp [ent_mul]; ring

lemma ind_rest (y z : W) : ind y z - (ind (y ++ [false]) z + ind (y ++ [true]) z) = 0 ∨
    ind y z - (ind (y ++ [false]) z + ind (y ++ [true]) z) = 1 := by
  induction y generalizing z with
  --> ⊢ ind [] z - (ind ([] ++ [false]) z + ind ([] ++ [true]) z) = 0 ∨ ind [] z - (ind ([] ++ [false]) z + ind ([] ++ [true]) z) = 1
  | nil => rcases z with _ | ⟨_ | _, z⟩ <;> simp
  --> a : Bool;  y : List Bool
  --> ih : ∀ (z : W), ind y z - (ind (y ++ [false]) z + ind (y ++ [true]) z) = 0 ∨ ind y z - (ind (y ++ [false]) z + ind (y ++ [true]) z) = 1
  --> ⊢ ind (a :: y) z - (ind (a :: y ++ [false]) z + ind (a :: y ++ [true]) z) = 0 ∨ ind (a :: y) z - (ind (a :: y ++ [false]) z + ind (a :: y ++ [true]) z) = 1
  | cons a y ih => rcases z with _ | ⟨b, z⟩ <;> simp; /-> b : Bool;  z : List Bool  ⊢ (if a = b then ind y z else 0) - ((if a = b then ind (y ++ [false]) z else 0) + if a = b then ind (y ++ [true]) z else 0) = 0 ∨ (if a = b then ind y z else 0) - ((if a = b then ind (y ++ [false]) z else 0) + if a = b then ind (y ++ [true]) z else 0) = 1 -/ split <;> simp [ih]

lemma ind_split (y z : W) : ind (y ++ [false]) z + ind (y ++ [true]) z ≤ ind y z := by
  induction y generalizing z with
  --> ⊢ ind ([] ++ [false]) z + ind ([] ++ [true]) z ≤ ind [] z
  | nil => rcases z with _ | ⟨_ | _, z⟩ <;> simp
  --> a : Bool;  y : List Bool;  ih : ∀ (z : W), ind (y ++ [false]) z + ind (y ++ [true]) z ≤ ind y z
  --> ⊢ ind (a :: y ++ [false]) z + ind (a :: y ++ [true]) z ≤ ind (a :: y) z
  | cons a y ih => rcases z with _ | ⟨b, z⟩ <;> simp; /-> b : Bool;  z : List Bool  ⊢ ((if a = b then ind (y ++ [false]) z else 0) + if a = b then ind (y ++ [true]) z else 0) ≤ if a = b then ind y z else 0 -/ split <;> simp [ih]

/-- The chain rule, as an inequality. -/
lemma br_le (t : Finset W) {p : W → ℝ} (g : W → W) (h0 : ∀ z, 0 ≤ p z) (h1 : ∑ z ∈ t, p z = 1) (M : ℕ) :
    ∑ j ∈ range M, br j (fun y => ∑ z ∈ t, p z * ind y (g z)) ≤ ∑ z ∈ t, negMulLog (p z) := by
  set B := fun y => ∑ z ∈ t, p z * ind y (g z) with hB
  --> ⊢ ∑ j ∈ range M, br j B ≤ ∑ z ∈ t, (p z).negMulLog
  have B0 (y : W) : 0 ≤ B y := sum_nonneg fun z _ => mul_nonneg (h0 z) (ind0 _ _)
  have hm := mean_sum t g h0 h1
  --> hm : Mean fun f => ∑ x ∈ t, p x * f (g x)
  have e2 (i : W → ℝ) (hi : ∀ z, i z = 0 ∨ i z = 1) :
      negMulLog (∑ z ∈ t, p z * i z) ≤ ∑ z ∈ t, negMulLog (p z) * i z := by
    refine (le_sum_of_subadditive_on_pred negMulLog (0 ≤ ·) (by simp) (fun a b ha hb => sub_nonneg.1 (ent_nonneg ha hb))
      (fun _ _ => add_nonneg) _ fun z _ => ?_).trans (sum_le_sum fun z _ => ?_) <;>
    rcases hi z with h | h <;> simp [h, h0]
  have e1 : ∑ j ∈ range M, br j B + ∑ y ∈ words M, (∑ z ∈ t, negMulLog (p z) * ind y (g z) - negMulLog (B y)) ≤
      ∑ z ∈ t, negMulLog (p z) := by
    induction M with
    --> ⊢ ∑ j ∈ range 0, br j B + ∑ y ∈ words 0, … ≤ ∑ z ∈ t, (p z).negMulLog
    | zero => simp [hB, h1]
    | succ M ih =>
      --> ih : ∑ j ∈ range M, br j B + ∑ y ∈ words M, (∑ z ∈ t, (p z).negMulLog * ind y (g z) - (B y).negMulLog) ≤ ∑ z ∈ t, (p z).negMulLog
      --> ⊢ ∑ j ∈ range (M + 1), br j B + ∑ y ∈ words (M + 1), … ≤ ∑ z ∈ t, (p z).negMulLog
      rw [sum_range_succ, add_assoc, sum_words_snoc, br, ← sum_add_distrib]
      --> ⊢ ∑ x ∈ range M, br x B + ∑ x ∈ words M, (ent (B (x ++ [false])) (B (x ++ [true])) + (∑ z ∈ t, (p z).negMulLog * ind (x ++ [false]) (g z) - (B (x ++ [false])).negMulLog + (∑ z ∈ t, (p z).negMulLog * ind (x ++ [true]) (g z) - (B (x ++ [true])).negMulLog))) ≤ ∑ z ∈ t, (p z).negMulLog
      refine (add_le_add le_rfl (sum_le_sum fun y _ => ?_)).trans ih
      --> y : W;  x✝ : y ∈ words M
      --> ⊢ ent (B (y ++ [false])) (B (y ++ [true])) + (∑ z ∈ t, (p z).negMulLog * ind (y ++ [false]) (g z) - (B (y ++ [false])).negMulLog + (∑ z ∈ t, (p z).negMulLog * ind (y ++ [true]) (g z) - (B (y ++ [true])).negMulLog)) ≤ ∑ z ∈ t, (p z).negMulLog * ind y (g z) - (B y).negMulLog
      have h := ent_nonneg (add_nonneg (B0 (y ++ [false])) (B0 (y ++ [true])))
        (sub_nonneg.2 ((hm.add _ _).ge.trans (hm.mono (ind_split y))))
      --> h : 0 ≤ ent (B (y ++ [false]) + B (y ++ [true])) (∑ x ∈ t, p x * ind y (g x) - (∑ x ∈ t, p x * ind (y ++ [false]) (g x) + ∑ x ∈ t, p x * ind (y ++ [true]) (g x)))
      have := e2 _ fun z => ind_rest y (g z)
      --> this : (∑ z ∈ t, p z * (ind y (g z) - (ind (y ++ [false]) (g z) + ind (y ++ [true]) (g z)))).negMulLog ≤ ∑ z ∈ t, (p z).negMulLog * (ind y (g z) - (ind (y ++ [false]) (g z) + ind (y ++ [true]) (g z)))
      simp only [mul_sub, mul_add, sum_sub_distrib, sum_add_distrib, hB, ent, add_sub_cancel] at this h ⊢
      --> this : (∑ x ∈ t, p x * ind y (g x) - (∑ x ∈ t, p x * ind (y ++ [false]) (g x) + ∑ x ∈ t, p x * ind (y ++ [true]) (g x))).negMulLog ≤ ∑ x ∈ t, (p x).negMulLog * ind y (g x) - (∑ x ∈ t, (p x).negMulLog * ind (y ++ [false]) (g x) + ∑ x ∈ t, (p x).negMulLog * ind (y ++ [true]) (g x))
      --> h : 0 ≤ (∑ z ∈ t, p z * ind (y ++ [false]) (g z) + ∑ z ∈ t, p z * ind (y ++ [true]) (g z)).negMulLog + (∑ x ∈ t, p x * ind y (g x) - (∑ z ∈ t, p z * ind (y ++ [false]) (g z) + ∑ z ∈ t, p z * ind (y ++ [true]) (g z))).negMulLog - (∑ x ∈ t, p x * ind y (g x)).negMulLog
      --> ⊢ (∑ z ∈ t, p z * ind (y ++ [false]) (g z)).negMulLog + (∑ z ∈ t, p z * ind (y ++ [true]) (g z)).negMulLog - (∑ z ∈ t, p z * ind (y ++ [false]) (g z) + ∑ z ∈ t, p z * ind (y ++ [true]) (g z)).negMulLog + (… - (∑ z ∈ t, p z * ind (y ++ [false]) (g z)).negMulLog + (… - (∑ z ∈ t, p z * ind (y ++ [true]) (g z)).negMulLog)) ≤ … - (∑ z ∈ t, p z * ind y (g z)).negMulLog
      linarith
  exact le_of_add_le_of_nonneg_left e1 (sum_nonneg fun y _ => sub_nonneg.2 (e2 _ fun z => by unfold ind; /-> y : W;  x✝ : y ∈ words M;  z : W  ⊢ (if y <+: g z then 1 else 0) = 0 ∨ (if y <+: g z then 1 else 0) = 1 -/ split <;> simp))

lemma cap_ge (n c M : ℕ) :
    ∑ j ∈ range M, br j (s.Bn n c) - s.av n c (fun x => Hc (false :: integ false x)) ≤ blockCapacity (n + 1) * log 2 := by
  set p := pre false fun x => s.P c (diff false x)
  have p0 : ∀ x, 0 ≤ p x := by rintro (_ | ⟨_ | _, x⟩) <;> simp [p, pre, s.P0]
  have hp (f : W → ℝ) : ∑ x ∈ words (n + 1), p x * f x = s.av n c fun x => f (false :: integ false x) := by
    rw [av, ← sum_words_diff false n]
    --> ⊢ ∑ x ∈ words (n + 1), p x * f x = ∑ w ∈ words n, s.P c (diff false w) * f (false :: integ false (diff false w))
    simp [sum_words_cons, p, pre]
  have p1 : ∑ x ∈ words (n + 1), p x = 1 := by simpa [(s.av_mean n c).const] using hp fun _ => 1
  refine le_trans (sub_le_sub ?_ (hp Hc).le) (info_le_cap p0 p1)
  --> ⊢ ∑ j ∈ range M, br j (s.Bn n c) ≤ ∑ y ∈ upto (2 * (n + 1) + 1), (outp (n + 1) p y).negMulLog
  have := br_le (upto (2 * (n + 1) + 1)) dif (outp_nonneg (n := n + 1) p0)
    (by simpa [(Ex_mean _).const, p1] using sum_outp (n + 1) p fun _ => 1) M
  --> this : (∑ j ∈ range M, br j fun y => ∑ z ∈ upto (2 * (n + 1) + 1), outp (n + 1) p z * ind y (dif z)) ≤ ∑ z ∈ upto (2 * (n + 1) + 1), (outp (n + 1) p z).negMulLog
  simp only [sum_outp, hp, Ex_dif] at this
  --> this : (∑ x ∈ range M, br x fun y => s.av n c fun x => Ed x (ind y)) ≤ …
  exact this

variable {s} (hs : s.Stat)
include hs

lemma Hc_le {F : ℝ} {N : ℕ} (hF : ∀ n, N ≤ n → F ≤ s.st fun c => s.av n c fun x => amb (integ false x))
    (sym : ∀ r x, Hc (r :: integ r x) = Hc (false :: integ false x)) :
    ∃ C, ∀ n, N ≤ n → (s.st fun c => s.av n c fun x => Hc (false :: integ false x)) ≤ (HS - F) * n + C := by
  refine ⟨(s.st fun c => s.av N c fun x => Hc (false :: integ false x)) - (HS - F) * N, Nat.le_induction (by simp) ?_⟩
  --> ⊢ ∀ (n : ℕ), N ≤ n → … ≤ (HS - F) * ↑n + ((s.st fun c => s.av N c fun x => Hc (false :: integ false x)) - (HS - F) * ↑N) → (s.st fun c => s.av (n + 1) c fun x => Hc (false :: integ false x)) ≤ (HS - F) * ↑(n + 1) + ((s.st fun c => s.av N c fun x => Hc (false :: integ false x)) - (HS - F) * ↑N)
  intro n hn ih
  --> n : ℕ;  hn : N ≤ n
  --> ih : (s.st fun c => s.av n c fun x => Hc (false :: integ false x)) ≤ (HS - F) * ↑n + ((s.st fun c => s.av N c fun x => Hc (false :: integ false x)) - (HS - F) * ↑N)
  have h1 := hF (n + 1) (by omega)
  --> h1 : F ≤ s.st fun c => s.av (n + 1) c fun x => amb (integ false x)
  have h2 : (s.st fun c => s.av (n + 1) c fun x => Hc (integ false x)) =
      s.st fun c => s.av n c fun x => Hc (false :: integ false x) := by
    simp only [av_succ, integ, Bool.false_xor, sym true]
    --> ⊢ (s.st fun c => (s.pr c false * s.av n (s.nx c false) …) + s.pr c true * s.av n (s.nx c true) fun x => Hc (false :: integ false x)) = s.st fun c => s.av n c fun x => Hc (false :: integ false x)
    exact hs.inv fun c => s.av n c _
  conv_lhs => simp only [Hc_cons, (s.av_mean _ _).sub, (s.av_mean _ _).add, (s.av_mean _ _).const, hs.mean.sub,
    hs.mean.add, hs.mean.const]
  --> ⊢ ((HS + s.st fun y => s.av (n + 1) y fun y => Hc (integ false y)) - s.st fun y => s.av (n + 1) y fun y => amb (integ false y)) ≤ …
  push_cast; /-> ⊢ … ≤ (HS - F) * (↑n + 1) + … -/ linarith

lemma HY_ge (J : ℕ) (n : ℕ) : n * (s.st (fun c => br (J + 1) (s.B c)) + 1 / 8 * s.st fun c => br J (s.B c)) ≤
    ∑ j ∈ range (2 * n), s.st fun c => br (J + j + 2) (s.Bn (J + 2 + n) c) := by
  induction n with
  --> ⊢ ↑0 * … ≤ ∑ j ∈ range (2 * 0), s.st fun c => br (J + j + 2) (s.Bn (J + 2 + 0) c)
  | zero => simp
  | succ n ih =>
    --> ih : ↑n * ((s.st fun c => br (J + 1) (s.B c)) + 1 / 8 * s.st fun c => br J (s.B c)) ≤ ∑ j ∈ range (2 * n), s.st fun c => br (J + j + 2) (s.Bn (J + 2 + n) c)
    --> ⊢ ↑(n + 1) * … ≤ ∑ j ∈ range (2 * (n + 1)), s.st fun c => br (J + j + 2) (s.Bn (J + 2 + (n + 1)) c)
    set E := fun j => s.st fun c => br (J + j) (s.Bn (J + 2 + n) c)
    have h1 (j : ℕ) : 7 / 8 * E (j + 1) + 1 / 8 * E j ≤ s.st fun c => br (J + j + 2) (s.Bn (J + 2 + (n + 1)) c) := by
      simp only [E]
      --> ⊢ ((7 / 8 * s.st fun c => br (J + (j + 1)) (s.Bn (J + 2 + n) c)) + 1 / 8 * s.st fun c => br (J + j) (s.Bn (J + 2 + n) c)) ≤ …
      rw [← hs.mean.mul, ← hs.mean.mul, ← hs.mean.add, ← hs.inv]
      --> ⊢ (s.st fun c => s.pr c false * (7 / 8 * br (J + (j + 1)) (s.Bn (J + 2 + n) (s.nx c false)) + 1 / 8 * br (J + j) (s.Bn (J + 2 + n) (s.nx c false))) + s.pr c true * (7 / 8 * br (J + (j + 1)) (s.Bn (J + 2 + n) (s.nx c true)) + 1 / 8 * br (J + j) (s.Bn (J + 2 + n) (s.nx c true)))) ≤ …
      exact hs.mean.mono fun c => s.br_step _ _ c
    have h2 (j : ℕ) (hj : j ≤ 1) : E j = s.st fun c => br (J + j) (s.B c) :=
      congrArg s.st (funext fun c => sum_congr rfl fun y hy => by
        --> j : ℕ;  hj : j ≤ 1;  c : ℕ;  y : W;  hy : y ∈ words (J + j)
        --> ⊢ ent (s.Bn (J + 2 + n) c (y ++ [false])) (s.Bn (J + 2 + n) c (y ++ [true])) = ent (s.B c (y ++ [false])) (s.B c (y ++ [true]))
        simp at hy; /-> hy : List.length y = J + j -/ rw [Bn_eq, Bn_eq] <;> simp <;> omega)
    have h3 : 0 ≤ E (2 * n + 1 + 1) := (hs.mean.const 0).ge.trans (hs.mean.mono fun c => br0 _ (s.Bn0 _ _))
    refine le_trans ?_ (sum_le_sum fun j _ => h1 j)
    --> ⊢ … ≤ ∑ i ∈ range (2 * (n + 1)), (7 / 8 * E (i + 1) + 1 / 8 * E i)
    rw [sum_add_distrib, ← mul_sum, ← mul_sum, show 2 * (n + 1) = 2 * n + 1 + 1 by ring, sum_range_succ,
      sum_range_succ', sum_range_succ', sum_range_succ']
    --> ⊢ … ≤ 7 / 8 * (∑ k ∈ range (2 * n), E (k + 1 + 1) + E (0 + 1) + E (2 * n + 1 + 1)) + 1 / 8 * (∑ k ∈ range (2 * n), E (k + 1 + 1) + E (0 + 1) + E 0)
    change _ ≤ ∑ j ∈ range (2 * n), E (j + 1 + 1) at ih
    --> ih : … ≤ ∑ j ∈ range (2 * n), E (j + 1 + 1)
    rw [h2 0 (by simp), h2 (0 + 1) (by simp)]
    --> ⊢ … ≤ 7 / 8 * ((∑ k ∈ range (2 * n), E (k + 1 + 1) + s.st fun c => br (J + (0 + 1)) (s.B c)) + E (2 * n + 1 + 1)) + 1 / 8 * ((∑ k ∈ range (2 * n), E (k + 1 + 1) + s.st fun c => br (J + (0 + 1)) (s.B c)) + s.st fun c => br (J + 0) (s.B c))
    simp only [zero_add, add_zero]
    --> ⊢ … ≤ 7 / 8 * ((∑ k ∈ range (2 * n), E (k + 1 + 1) + s.st fun c => br (J + 1) (s.B c)) + E (2 * n + 1 + 1)) + 1 / 8 * ((∑ k ∈ range (2 * n), E (k + 1 + 1) + s.st fun c => br (J + 1) (s.B c)) + s.st fun c => br J (s.B c))
    push_cast; /-> ⊢ (↑n + 1) * … ≤ … -/ linarith

omit hs in
lemma Hc_sym (r : Bool) (x : W) : Hc (r :: integ r x) = Hc (false :: integ false x) := by
  have h1 (x y : W) : channel (x.map not) (y.map not) = channel x y := by
    induction x generalizing y with
    --> ⊢ channel (List.map not []) (List.map not y) = channel [] y
    | nil => cases y <;> simp [channel]
    --> a : Bool;  x : List Bool;  ih : ∀ (y : W), channel (List.map not x) (List.map not y) = channel x y
    --> ⊢ channel (List.map not (a :: x)) (List.map not y) = channel (a :: x) y
    | cons a x ih => cases y <;> simp [channel, ← List.map_tail, ih]
  have h2 (x : W) (f : W → ℝ) : Ex (x.map not) f = Ex x fun y => f (y.map not) := by
    induction x generalizing f <;> simp [Ex, add_comm, *]
  have h3 (r : Bool) : (integ r x).map not = integ (!r) x := by
    induction x generalizing r <;> simp [integ, *]
  cases r
  --> ⊢ Hc (false :: integ false x) = Hc (false :: integ false x)
  · rfl
  --> ⊢ Hc (true :: integ true x) = Hc (false :: integ false x)
  rw [show true :: integ true x = (false :: integ false x).map not by simp [h3], Hc, h2]
  --> ⊢ (Ex (false :: integ false x) fun y => -log (channel (List.map not (false :: integ false x)) (List.map not y))) = Hc (false :: integ false x)
  simp only [h1, Hc]

theorem rate_le (J : ℕ) {F : ℝ} {N : ℕ} (hF : ∀ n, N ≤ n → F ≤ s.st fun c => s.av n c fun x => amb (integ false x)) :
    ((s.st (fun c => br (J + 1) (s.B c)) + 1 / 8 * s.st fun c => br J (s.B c)) - (HS - F)) / log 2 ≤ value := by
  obtain ⟨C, hC⟩ := Hc_le hs hF Hc_sym
  --> C : ℝ
  --> hC : ∀ (n : ℕ), N ≤ n → (s.st fun c => s.av n c fun x => Hc (false :: integ false x)) ≤ (HS - F) * ↑n + C
  have h1 := HY_ge hs J
  --> h1 : ∀ (n : ℕ), ↑n * ((s.st fun c => br (J + 1) (s.B c)) + 1 / 8 * s.st fun c => br J (s.B c)) ≤ ∑ j ∈ range (2 * n), s.st fun c => br (J + j + 2) (s.Bn (J + 2 + n) c)
  generalize (s.st (fun c => br (J + 1) (s.B c)) + 1 / 8 * s.st fun c => br J (s.B c)) = h at *
  --> h : ℝ
  --> h1 : ∀ (n : ℕ), ↑n * h ≤ ∑ j ∈ range (2 * n), s.st fun c => br (J + j + 2) (s.Bn (J + 2 + n) c)
  --> ⊢ (h - (HS - F)) / log 2 ≤ value
  refine le_value (C := C + (J + 3) * h - (HS - F)) (Filter.eventually_atTop.2 ⟨J + 3 + N, fun n hn => ?_⟩)
  --> n : ℕ;  hn : J + 3 + N ≤ n
  --> ⊢ (h - (HS - F)) * ↑n - (C + (↑J + 3) * h - (HS - F)) ≤ blockCapacity n * log 2
  obtain ⟨n, rfl⟩ : ∃ k, n = J + 2 + k + 1 := ⟨n - J - 3, by omega⟩
  --> ⊢ (h - (HS - F)) * ↑(J + 2 + n + 1) - (C + (↑J + 3) * h - (HS - F)) ≤ blockCapacity (J + 2 + n + 1) * log 2
  have h2 := hs.mean.mono fun c => s.cap_ge (J + 2 + n) c (J + 2 + 2 * n)
  --> h2 : (s.st fun c => ∑ j ∈ range (J + 2 + 2 * n), br j (s.Bn (J + 2 + n) c) - s.av (J + 2 + n) c fun x => Hc (false :: integ false x)) ≤ s.st fun c => blockCapacity (J + 2 + n + 1) * log 2
  rw [hs.mean.const, hs.mean.sub, hs.mean.sum, sum_range_add] at h2
  --> h2 : (((∑ x ∈ range (J + 2), s.st fun c => br x (s.Bn (J + 2 + n) c)) + ∑ x ∈ range (2 * n), s.st fun c => br (J + 2 + x) (s.Bn (J + 2 + n) c)) - s.st fun c => …) ≤ …
  have h3 : 0 ≤ ∑ j ∈ range (J + 2), s.st fun c => br j (s.Bn (J + 2 + n) c) :=
    sum_nonneg fun j _ => (hs.mean.const 0).ge.trans (hs.mean.mono fun c => br0 _ (s.Bn0 _ _))
  have h4 := hC (J + 2 + n) (by omega)
  --> h4 : (s.st fun c => s.av (J + 2 + n) c fun x => Hc (false :: integ false x)) ≤ (HS - F) * ↑(J + 2 + n) + C
  have h5 := (h1 n).trans_eq (sum_congr rfl fun j _ => by rw [add_right_comm J j 2])
  --> h5 : ↑n * h ≤ ∑ j ∈ range (2 * n), s.st fun c => br (J + 2 + j) (s.Bn (J + 2 + n) c)
  push_cast at *; /-> h4 : (s.st fun c => s.av (J + 2 + n) c fun x => Hc (false :: integ false x)) ≤ (HS - F) * (↑J + 2 + ↑n) + C  ⊢ (h - (HS - F)) * (↑J + 2 + ↑n + 1) - (C + (↑J + 3) * h - (HS - F)) ≤ blockCapacity (J + 2 + n + 1) * log 2 -/ linarith

end Src
end Ins

end
end

section -- L.Tail


/-! Lower bounds on the ambiguity, by counting the alignments of a prefix of the output. -/
noncomputable section
namespace Ins
open Finset Real Problem

def bit (n : ℕ) : Bool := decide (n % 2 = 1)

def rest (w : ℕ) (X : W) : ℕ → W
  | 0 => X
  | k + 1 => bit (w / 2 ^ k) :: rest w X k

lemma rest_succ (w : ℕ) (X : W) (k : ℕ) : rest w X (k + 1) = rest (w / 2) (bit w :: X) k := by
  induction k with
  --> ⊢ rest w X (0 + 1) = rest (w / 2) (bit w :: X) 0
  | zero => simp [rest]
  --> ih : rest w X (k + 1) = rest (w / 2) (bit w :: X) k
  --> ⊢ rest w X (k + 1 + 1) = rest (w / 2) (bit w :: X) (k + 1)
  | succ k ih => rw [rest, ih, rest, Nat.div_div_eq_div_mul, pow_succ']

def Jge (μ : Bool → W → ℝ) (v : ℝ) : Prop :=
  (∀ a y, 0 ≤ μ a y) ∧ ∃ g, HasSum g v ∧ ∀ y, g y ≤ ent (μ false y) (μ true y)

namespace Jge
variable {μ ν : Bool → W → ℝ} {u v : ℝ}

lemma congr (h : Jge μ u) (h1 : ∀ a y, μ a y = ν a y) (h2 : u = v) : Jge ν v := funext₂ h1 ▸ h2 ▸ h

lemma add : Jge μ u → Jge ν v → Jge (fun a y => μ a y + ν a y) (u + v) := fun ⟨h0, _, h1, h2⟩ ⟨k0, _, k1, k2⟩ =>
  ⟨fun _ _ => add_nonneg (h0 _ _) (k0 _ _), _, h1.add k1,
    fun y => (add_le_add (h2 y) (k2 y)).trans (ent_super (h0 _ _) (h0 _ _) (k0 _ _) (k0 _ _))⟩

lemma mul (c : ℝ) (hc : 0 ≤ c) : Jge μ u → Jge (fun a y => c * μ a y) (c * u) := fun ⟨h0, _, h1, h2⟩ =>
  ⟨fun _ _ => mul_nonneg hc (h0 _ _), _, h1.mul_left c, fun y => by rw [ent_mul]; gcongr; /-> ⊢ w✝ y ≤ ent (μ false y) (μ true y) -/ exact h2 y⟩

lemma cons (b : Bool) : Jge μ u → Jge (fun a => pre b (μ a)) u := fun ⟨h0, _, h1, h2⟩ =>
  ⟨by rintro a (_ | _) <;> grind [pre], _, (hasSum_pre b).2 h1, by rintro (_ | _) <;> grind [pre, ent_zero_left]⟩

lemma base {p : W → ℝ} (h0 : ∀ y, 0 ≤ p y) (h1 : HasSum p 1) (c : Bool → ℕ) :
    Jge (fun a y => p y * c a) (ent (c false) (c true)) :=
  ⟨fun _ _ => mul_nonneg (h0 _) (by positivity), _, by simpa using h1.mul_right (ent (c false) (c true)),
    fun _ => (ent_mul _ _ _).ge⟩

lemma sum {μ : ℕ → Bool → W → ℝ} {u : ℕ → ℝ} (h : ∀ k, Jge (μ k) (u k)) (n : ℕ) :
    Jge (fun a y => ∑ k ∈ range n, μ k a y) (∑ k ∈ range n, u k) := by
  induction n with
  --> ⊢ Jge (fun a y => ∑ k ∈ range 0, μ k a y) (∑ k ∈ range 0, u k)
  | zero => exact ⟨by simp, _, hasSum_zero, by simp⟩
  --> ih : Jge (fun a y => ∑ k ∈ range n, μ k a y) (∑ k ∈ range n, u k)
  --> ⊢ Jge (fun a y => ∑ k ∈ range (n + 1), μ k a y) (∑ k ∈ range (n + 1), u k)
  | succ n ih => simpa only [sum_range_succ] using ih.add (h n)

end Jge

/-- `N k i a` counts the alignments that lag by `k`, with next insertion flag `i` and first flag `a`. -/
abbrev Cnt := ℕ → Bool → Bool → ℕ

def slot (X : W) (N : Bool → Bool → ℕ) (a : Bool) (y : W) : ℝ := channel X y * N false a + 1 / 7 * (chI X y * N true a)
def slow (N : Bool → Bool → ℕ) : ℝ := ent (N false false) (N false true) + 1 / 7 * ent (N true false) (N true true)
def mu (D w : ℕ) (X : W) (N : Cnt) (a : Bool) (y : W) : ℝ := ∑ k ∈ range (D + 1), (4 / 49) ^ k * slot (rest w X k) (N k) a y
def low (D : ℕ) (N : Cnt) : ℝ := ∑ k ∈ range (D + 1), (4 / 49) ^ k * slow (N k)

lemma Jge.slot (X : W) (N : Bool → Bool → ℕ) : Jge (slot X N) (slow N) :=
  (Jge.base (channel_nonneg X) (hasSum_channel X) _).add ((Jge.base (chI_nonneg X) (hasSum_chI X) _).mul _ (by norm_num))

def Good (s : Src) (D n c w : ℕ) (N : Cnt) (v : ℝ) : Prop :=
  ∀ m, n ≤ m → ∃ t : W → ℝ, s.av m c t = v ∧ ∀ x ∈ words m, Jge (mu D w (integ (bit w) x) N) (low D N + t x)

def shiftN (N : Cnt) : Cnt
  | 0 => fun _ _ => 0
  | k + 1 => N k

def emitN (D w y : ℕ) (N : Cnt) : Cnt := fun k i a =>
  match Nat.blt k D, i with
  | true, false => (w / 2 ^ k + y) % 2 * N (k + 1) false a + N k true a
  | true, true => (w / 2 ^ k + y) % 2 * N (k + 1) false a
  | false, false => N k true a
  | false, true => 0

def gain (a b c d : ℕ) : ℝ := ent (a + c) (b + d) - ent a b - ent c d

lemma gain0 (a b c d : ℕ) : 0 ≤ gain a b c d := by
  have := @ent_super a b c d a.cast_nonneg b.cast_nonneg c.cast_nonneg d.cast_nonneg
  --> this : ent ↑a ↑b + ent ↑c ↑d ≤ ent (↑a + ↑c) (↑b + ↑d)
  unfold gain; /-> ⊢ 0 ≤ ent (↑a + ↑c) (↑b + ↑d) - ent ↑a ↑b - ent ↑c ↑d -/ linarith

def incN (D : ℕ) (N : Cnt) : ℝ :=
  ∑ k ∈ range D, (4 / 49) ^ k / 14 * gain (N (k + 1) false false) (N (k + 1) false true) (N k true false) (N k true true)

lemma incN0 (D : ℕ) (N : Cnt) : 0 ≤ incN D N := sum_nonneg fun _ _ => mul_nonneg (by positivity) (gain0 _ _ _ _)

variable {s : Src} {D n c w : ℕ} {N : Cnt} {u v : ℝ}

lemma Good.zero : Good s D n c w N 0 := fun _ _ => ⟨fun _ => 0, (s.av_mean _ _).const 0, fun _ _ => by
  --> ⊢ Jge (mu D w (integ (bit w) x✝¹) N) (low D N + (fun x => 0) x✝¹)
  rw [add_zero]; /-> ⊢ Jge (mu D w (integ (bit w) x✝¹) N) (low D N) -/ exact Jge.sum (fun k => (Jge.slot _ _).mul _ (by positivity)) _⟩

lemma Jge.read {X : W} (h : Jge (mu D w X (shiftN N)) (low D (shiftN N) + u)) :
    Jge (mu D (w / 2) (bit w :: X) N) (low D N + 49 / 4 * u) := by
  refine ((h.mul (49 / 4) (by norm_num)).add
    ((Jge.slot (rest (w / 2) (bit w :: X) D) (N D)).mul ((4 / 49) ^ D) (by positivity))).congr (fun a y => ?_) ?_
  --> a : Bool;  y : W
  --> ⊢ 49 / 4 * mu D w X (shiftN N) a y + (4 / 49) ^ D * Ins.slot (rest (w / 2) (bit w :: X) D) (N D) a y = mu D (w / 2) (bit w :: X) N a y
  · rw [mu, mu, sum_range_succ', sum_range_succ]
    --> ⊢ 49 / 4 * (∑ k ∈ range D, (4 / 49) ^ (k + 1) * Ins.slot (rest w X (k + 1)) (shiftN N (k + 1)) a y + (4 / 49) ^ 0 * Ins.slot (rest w X 0) (shiftN N 0) a y) + … = ∑ x ∈ range D, (4 / 49) ^ x * Ins.slot (rest (w / 2) (bit w :: X) x) (N x) a y + (4 / 49) ^ D * Ins.slot (rest (w / 2) (bit w :: X) D) (N D) a y
    simp only [rest_succ, shiftN, pow_succ', mul_assoc, ← mul_sum]
    --> ⊢ 49 / 4 * (4 / 49 * ∑ i ∈ range D, (4 / 49) ^ i * Ins.slot (rest (w / 2) (bit w :: X) i) (N i) a y + (4 / 49) ^ 0 * Ins.slot (rest w X 0) (fun x x_1 => 0) a y) + … = …
    simp [Ins.slot]; /-> ⊢ 49 / 4 * (4 / 49 * ∑ x ∈ range D, (4 / 49) ^ x * (channel (rest (w / 2) (bit w :: X) x) y * ↑(N x false a) + 7⁻¹ * (chI (rest (w / 2) (bit w :: X) x) y * ↑(N x true a)))) = ∑ x ∈ range D, (4 / 49) ^ x * (channel (rest (w / 2) (bit w :: X) x) y * ↑(N x false a) + 7⁻¹ * (chI (rest (w / 2) (bit w :: X) x) y * ↑(N x true a))) -/ ring
  --> ⊢ 49 / 4 * (low D (shiftN N) + u) + (4 / 49) ^ D * slow (N D) = low D N + 49 / 4 * u
  · rw [low, low, sum_range_succ', sum_range_succ]
    --> ⊢ 49 / 4 * (∑ k ∈ range D, (4 / 49) ^ (k + 1) * slow (shiftN N (k + 1)) + (4 / 49) ^ 0 * slow (shiftN N 0) + u) + (4 / 49) ^ D * slow (N D) = ∑ x ∈ range D, (4 / 49) ^ x * slow (N x) + (4 / 49) ^ D * slow (N D) + 49 / 4 * u
    simp only [shiftN, pow_succ', mul_assoc, ← mul_sum]
    --> ⊢ 49 / 4 * ((4 / 49 * ∑ i ∈ range D, (4 / 49) ^ i * slow (N i) + (4 / 49) ^ 0 * slow fun x x_1 => 0) + u) + (4 / 49) ^ D * slow (N D) = …
    simp [slow]; ring

lemma Good.read (h0 : Good s D n (s.nx c false) (2 * w + (w + 0) % 2) (shiftN N) u)
    (h1 : Good s D n (s.nx c true) (2 * w + (w + 1) % 2) (shiftN N) v) :
    Good s D (n + 1) c w N (49 / 4 * s.pr c false * u + 49 / 4 * s.pr c true * v) := by
  rintro (_ | m) hm
  --> hm : n + 1 ≤ 0
  --> ⊢ ∃ t, s.av 0 c t = 49 / 4 * s.pr c false * u + 49 / 4 * s.pr c true * v ∧ ∀ x ∈ words 0, Jge (mu D w (integ (bit w) x) N) (low D N + t x)
  · omega
  --> m : ℕ;  hm : n + 1 ≤ m + 1
  --> ⊢ ∃ t, s.av (m + 1) c t = 49 / 4 * s.pr c false * u + 49 / 4 * s.pr c true * v ∧ ∀ x ∈ words (m + 1), Jge (mu D w (integ (bit w) x) N) (low D N + t x)
  obtain ⟨t0, rfl, k0⟩ := h0 m (by omega)
  --> t0 : W → ℝ
  --> k0 : ∀ x ∈ words m, Jge (mu D (2 * w + (w + 0) % 2) (integ (bit (2 * w + (w + 0) % 2)) x) (shiftN N)) (low D (shiftN N) + t0 x)
  --> h0 : Good s D n (s.nx c false) (2 * w + (w + 0) % 2) (shiftN N) (s.av m (s.nx c false) t0)
  --> ⊢ ∃ t, s.av (m + 1) c t = 49 / 4 * s.pr c false * s.av m (s.nx c false) t0 + 49 / 4 * s.pr c true * v ∧ …
  obtain ⟨t1, rfl, k1⟩ := h1 m (by omega)
  --> t1 : W → ℝ
  --> k1 : ∀ x ∈ words m, Jge (mu D (2 * w + (w + 1) % 2) (integ (bit (2 * w + (w + 1) % 2)) x) (shiftN N)) (low D (shiftN N) + t1 x)
  --> h1 : Good s D n (s.nx c true) (2 * w + (w + 1) % 2) (shiftN N) (s.av m (s.nx c true) t1)
  --> ⊢ ∃ t, s.av (m + 1) c t = … + 49 / 4 * s.pr c true * s.av m (s.nx c true) t1 ∧ …
  refine ⟨fun x => 49 / 4 * if x.headD false then t1 x.tail else t0 x.tail, ?_, ?_⟩
  --> ⊢ (s.av (m + 1) c fun x => 49 / 4 * if List.headD x false = true then t1 (List.tail x) else t0 (List.tail x)) = …
  · simp only [Src.av_succ, (s.av_mean _ _).mul]; simp; /-> ⊢ s.pr c false * (49 / 4 * s.av m (s.nx c false) fun y => t0 y) + s.pr c true * (49 / 4 * s.av m (s.nx c true) fun y => t1 y) = … -/ ring
  --> ⊢ ∀ x ∈ words (m + 1), Jge (mu D w (integ (bit w) x) N) (low D N + (fun x => 49 / 4 * if List.headD x false = true then t1 (List.tail x) else t0 (List.tail x)) x)
  rintro (_ | ⟨_ | _, x⟩) hx
  --> hx : [] ∈ words (m + 1)  ⊢ Jge (mu D w (integ (bit w) []) N) (low D N + … [])
  · simp at hx
  --> x : List Bool;  hx : false :: x ∈ words (m + 1)
  --> ⊢ Jge (mu D w (integ (bit w) (false :: x)) N) (low D N + … (false :: x))
  · have := (k0 x (by simpa using hx)).read
    --> this : Jge (mu D ((2 * w + (w + 0) % 2) / 2) (bit (2 * w + (w + 0) % 2) :: integ (bit (2 * w + (w + 0) % 2)) x) N) (low D N + 49 / 4 * t0 x)
    rw [show (2 * w + (w + 0) % 2) / 2 = w by omega, show bit (2 * w + (w + 0) % 2) = bit w by grind [bit]] at this
    --> this : Jge (mu D w (bit w :: integ (bit w) x) N) (low D N + 49 / 4 * t0 x)
    simpa [integ] using this
  --> x : List Bool;  hx : true :: x ∈ words (m + 1)
  --> ⊢ Jge (mu D w (integ (bit w) (true :: x)) N) (low D N + … (true :: x))
  · have := (k1 x (by simpa using hx)).read
    --> this : Jge (mu D ((2 * w + (w + 1) % 2) / 2) (bit (2 * w + (w + 1) % 2) :: integ (bit (2 * w + (w + 1) % 2)) x) N) (low D N + 49 / 4 * t1 x)
    rw [show (2 * w + (w + 1) % 2) / 2 = w by omega, show bit (2 * w + (w + 1) % 2) = !bit w by grind [bit]] at this
    --> this : Jge (mu D w ((!bit w) :: integ (!bit w) x) N) (low D N + 49 / 4 * t1 x)
    simpa [integ] using this

lemma blt_self : Nat.blt D D = false := by simp [← Bool.not_eq_true]

lemma mu_cons (X y : W) (a : Bool) (b : ℕ) : mu D w X N a ((!bit b) :: y) =
    1 / 14 * mu D w X (emitN D w b N) a y + channel X ((!bit b) :: y) * N 0 false a := by
  simp only [mu, slot, mul_add, sum_add_distrib (f := fun k => _ * (channel (rest w X k) ((!bit b) :: y) * _))]
  --> ⊢ ∑ x ∈ range (D + 1), (4 / 49) ^ x * (channel (rest w X x) ((!bit b) :: y) * ↑(N x false a)) + ∑ x ∈ range (D + 1), (4 / 49) ^ x * (1 / 7 * (chI (rest w X x) ((!bit b) :: y) * ↑(N x true a))) = 1 / 14 * ∑ k ∈ range (D + 1), ((4 / 49) ^ k * (channel (rest w X k) y * ↑(emitN D w b N k false a)) + (4 / 49) ^ k * (1 / 7 * (chI (rest w X k) y * ↑(emitN D w b N k true a)))) + …
  rw [sum_range_succ', sum_range_succ, sum_range_succ, add_right_comm, ← add_assoc, ← sum_add_distrib, mul_add, mul_sum]
  congr 1
  swap; /-> ⊢ (4 / 49) ^ 0 * (channel (rest w X 0) ((!bit b) :: y) * ↑(N 0 false a)) = … -/ simp [rest]
  congr 1
  --> ⊢ ∑ x ∈ range D, ((4 / 49) ^ (x + 1) * (channel (rest w X (x + 1)) ((!bit b) :: y) * ↑(N (x + 1) false a)) + …) = ∑ i ∈ range D, 1 / 14 * ((4 / 49) ^ i * (channel (rest w X i) y * ↑(emitN D w b N i false a)) + (4 / 49) ^ i * (1 / 7 * (chI (rest w X i) y * ↑(emitN D w b N i true a))))
  · refine sum_congr rfl fun k hk => ?_
    --> k : ℕ;  hk : k ∈ range D
    --> ⊢ (4 / 49) ^ (k + 1) * (channel (rest w X (k + 1)) ((!bit b) :: y) * ↑(N (k + 1) false a)) + (4 / 49) ^ k * (1 / 7 * (chI (rest w X k) ((!bit b) :: y) * ↑(N k true a))) = 1 / 14 * ((4 / 49) ^ k * (channel (rest w X k) y * ↑(emitN D w b N k false a)) + (4 / 49) ^ k * (1 / 7 * (chI (rest w X k) y * ↑(emitN D w b N k true a))))
    have : (w / 2 ^ k + b) % 2 = if bit (w / 2 ^ k) = !bit b then 1 else 0 := by
      generalize w / 2 ^ k = z; /-> z : ℕ  ⊢ (z + b) % 2 = if bit z = !bit b then 1 else 0 -/ grind [bit]
    simp only [emitN, Nat.blt_eq.mpr (mem_range.1 hk), rest, channel_cons, pre, chI_cons, this]
    split <;> push_cast <;> ring
  --> ⊢ (4 / 49) ^ D * (1 / 7 * (chI (rest w X D) ((!bit b) :: y) * ↑(N D true a))) = 1 / 14 * ((4 / 49) ^ D * (channel (rest w X D) y * ↑(emitN D w b N D false a)) + (4 / 49) ^ D * (1 / 7 * (chI (rest w X D) y * ↑(emitN D w b N D true a))))
  · simp [emitN, blt_self]; /-> ⊢ (4 / 49) ^ D * (7⁻¹ * (2⁻¹ * channel (rest w X D) y * ↑(N D true a))) = 14⁻¹ * ((4 / 49) ^ D * (channel (rest w X D) y * ↑(N D true a))) -/ ring

lemma low_emit (b : ℕ) : 1 / 14 * (low D (emitN D w b N) + low D (emitN D w (b + 1) N)) +
    ent (N 0 false false) (N 0 false true) = low D N + incN D N := by
  have h : ∀ k ∈ range D, 1 / 14 * ((4 / 49) ^ k * slow (emitN D w b N k) + (4 / 49) ^ k * slow (emitN D w (b + 1) N k)) =
      (4 / 49) ^ k * slow (N k) +
      (4 / 49) ^ k / 14 * gain (N (k + 1) false false) (N (k + 1) false true) (N k true false) (N k true true) +
      ((4 / 49) ^ (k + 1) * ent (N (k + 1) false false) (N (k + 1) false true) -
      (4 / 49) ^ k * ent (N k false false) (N k false true)) := by
    intro k hk
    --> k : ℕ;  hk : k ∈ range D
    simp only [slow, gain, emitN, Nat.blt_eq.mpr (mem_range.1 hk)]
    generalize w / 2 ^ k = z
    --> z : ℕ  ⊢ (long)
    rcases (by omega : (z + b) % 2 = 0 ∧ (z + (b + 1)) % 2 = 1 ∨ (z + b) % 2 = 1 ∧ (z + (b + 1)) % 2 = 0) with h | h <;>
      simp [h] <;> ring
  have := sum_congr rfl h
  --> this : ∑ x ∈ range D, 1 / 14 * ((4 / 49) ^ x * slow (emitN D w b N x) + (4 / 49) ^ x * slow (emitN D w (b + 1) N x)) = ∑ x ∈ range D, ((4 / 49) ^ x * slow (N x) + (4 / 49) ^ x / 14 * gain (N (x + 1) false false) (N (x + 1) false true) (N x true false) (N x true true) + ((4 / 49) ^ (x + 1) * ent ↑(N (x + 1) false false) ↑(N (x + 1) false true) - (4 / 49) ^ x * ent ↑(N x false false) ↑(N x false true)))
  rw [← mul_sum, sum_add_distrib, sum_add_distrib, sum_add_distrib,
    sum_range_sub fun k => (4 / 49) ^ k * ent (N k false false) (N k false true)] at this
  --> this : 1 / 14 * (∑ x ∈ range D, … + ∑ x ∈ range D, …) = ∑ x ∈ range D, (4 / 49) ^ x * slow (N x) + ∑ x ∈ range D, … + ((4 / 49) ^ D * ent ↑(N D false false) ↑(N D false true) - (4 / 49) ^ 0 * ent ↑(N 0 false false) ↑(N 0 false true))
  have e (b : ℕ) : slow (emitN D w b N D) = ent (N D true false) (N D true true) := by simp [slow, emitN, blt_self]
  simp only [low, incN, sum_range_succ, e]
  rw [slow]; linarith

lemma Good.emit {b : ℕ} (h0 : Good s D n c w (emitN D w b N) u) (h1 : Good s D n c w (emitN D w (b + 1) N) v) :
    Good s D (n + 1) c w N (1 / 14 * u + 1 / 14 * v + incN D N) := by
  intro m hm
  --> m : ℕ;  hm : n + 1 ≤ m
  --> ⊢ ∃ t, s.av m c t = 1 / 14 * u + 1 / 14 * v + incN D N ∧ ∀ x ∈ words m, Jge (mu D w (integ (bit w) x) N) (low D N + t x)
  obtain ⟨t0, rfl, k0⟩ := h0 m (by omega)
  --> t0 : W → ℝ
  --> k0 : ∀ x ∈ words m, Jge (mu D w (integ (bit w) x) (emitN D w b N)) (low D (emitN D w b N) + t0 x)
  --> h0 : Good s D n c w (emitN D w b N) (s.av m c t0)
  --> ⊢ ∃ t, s.av m c t = 1 / 14 * s.av m c t0 + 1 / 14 * v + incN D N ∧ …
  obtain ⟨t1, rfl, k1⟩ := h1 m (by omega)
  --> t1 : W → ℝ
  --> k1 : ∀ x ∈ words m, Jge (mu D w (integ (bit w) x) (emitN D w (b + 1) N)) (low D (emitN D w (b + 1) N) + t1 x)
  --> h1 : Good s D n c w (emitN D w (b + 1) N) (s.av m c t1)
  --> ⊢ ∃ t, s.av m c t = 1 / 14 * s.av m c t0 + 1 / 14 * s.av m c t1 + incN D N ∧ …
  refine ⟨fun x => 1 / 14 * t0 x + 1 / 14 * t1 x + incN D N, ?_, fun x hx => ?_⟩
  --> ⊢ (s.av m c fun x => 1 / 14 * t0 x + 1 / 14 * t1 x + incN D N) = …
  · simp only [(s.av_mean _ _).add, (s.av_mean _ _).mul, (s.av_mean _ _).const]
  --> x : W;  hx : x ∈ words m
  --> ⊢ Jge (mu D w (integ (bit w) x) N) (low D N + (fun x => 1 / 14 * t0 x + 1 / 14 * t1 x + incN D N) x)
  refine (((((k0 x hx).cons (!bit b)).add ((k1 x hx).cons (!bit (b + 1)))).mul (1 / 14) (by norm_num)).add
    (Jge.base (channel_nonneg (integ (bit w) x)) (hasSum_channel _) (N 0 false))).congr ?_ ?_
  --> ⊢ ∀ (a : Bool) (y : W), 1 / 14 * (pre (!bit b) (mu D w (integ (bit w) x) (emitN D w b N) a) y + pre (!bit (b + 1)) (mu D w (integ (bit w) x) (emitN D w (b + 1) N) a) y) + channel (integ (bit w) x) y * ↑(N 0 false a) = mu D w (integ (bit w) x) N a y
  · rintro a (_ | ⟨e, y⟩)
    --> a : Bool
    --> ⊢ 1 / 14 * (pre (!bit b) … [] + pre (!bit (b + 1)) … []) + channel (integ (bit w) x) [] * ↑(N 0 false a) = mu D w (integ (bit w) x) N a []
    · simp [pre, mu, slot, sum_range_succ', rest, channel]
    --> a e : Bool;  y : List Bool
    --> ⊢ 1 / 14 * (pre (!bit b) … (e :: y) + pre (!bit (b + 1)) … (e :: y)) + channel (integ (bit w) x) (e :: y) * ↑(N 0 false a) = mu D w (integ (bit w) x) N a (e :: y)
    have : bit (b + 1) ≠ bit b := by grind [bit]
    obtain rfl | rfl : (e = !bit b) ∨ e = !bit (b + 1) := by
      revert this; /-> ⊢ bit (b + 1) ≠ bit b → e = !bit b ∨ e = !bit (b + 1) -/ cases e <;> cases bit b <;> simp
    --> ⊢ 1 / 14 * (pre (!bit b) … ((!bit b) :: y) + pre (!bit (b + 1)) … ((!bit b) :: y)) + channel (integ (bit w) x) ((!bit b) :: y) * ↑(N 0 false a) = mu D w (integ (bit w) x) N a ((!bit b) :: y)
    all_goals simp [mu_cons, pre, this, this.symm]
  --> ⊢ 1 / 14 * (low D (emitN D w b N) + t0 x + (low D (emitN D w (b + 1) N) + t1 x)) + ent ↑(N 0 false false) ↑(N 0 false true) = low D N + …
  · linarith [@low_emit D w N b]

def rootN : Cnt
  | 0 => fun i a => bif i == a then 1 else 0
  | _ + 1 => fun _ _ => 0

lemma Good.root (h : Good s D n c 0 rootN v) {m : ℕ} (hm : n ≤ m) :
    7 / 8 * v ≤ s.av m c fun x => amb (integ false x) := by
  obtain ⟨t, rfl, k0⟩ := h m hm
  --> t : W → ℝ;  k0 : ∀ x ∈ words m, Jge (mu D 0 (integ (bit 0) x) rootN) (low D rootN + t x)
  --> h : Good s D n c 0 rootN (s.av m c t)  ⊢ 7 / 8 * s.av m c t ≤ s.av m c fun x => amb (integ false x)
  rw [← (s.av_mean _ _).mul]
  --> ⊢ (s.av m c fun y => 7 / 8 * t y) ≤ s.av m c fun x => amb (integ false x)
  refine sum_le_sum fun x hx => mul_le_mul_of_nonneg_left ?_ (s.P0 _ _)
  --> x : W;  hx : x ∈ words m  ⊢ (fun y => 7 / 8 * t y) x ≤ (fun x => amb (integ false x)) x
  obtain ⟨-, g, h1, h2⟩ := (k0 x hx).mul (7 / 8) (by norm_num)
  --> g : W → ℝ;  h1 : HasSum g (7 / 8 * (low D rootN + t x))
  --> h2 : ∀ (y : W), g y ≤ ent ((fun a y => 7 / 8 * mu D 0 (integ (bit 0) x) rootN a y) false y) ((fun a y => 7 / 8 * mu D 0 (integ (bit 0) x) rootN a y) true y)
  refine le_of_eq_of_le ?_ (hasSum_le (fun y => (h2 y).trans_eq ?_) h1 (hasSum_amb _))
  --> ⊢ (fun y => 7 / 8 * t y) x = 7 / 8 * (low D rootN + t x)
  · simp [low, sum_range_succ', slow, rootN]
  --> y : W
  --> ⊢ ent ((fun a y => 7 / 8 * mu D 0 (integ (bit 0) x) rootN a y) false y) ((fun a y => 7 / 8 * mu D 0 (integ (bit 0) x) rootN a y) true y) = ent (7 / 8 * channel (integ false x) y) (1 / 8 * chI (integ false x) y)
  · simp [mu, sum_range_succ', slot, rootN, rest, bit]; /-> ⊢ ent (7 / 8 * channel (integ false x) y) (7 / 8 * (7⁻¹ * chI (integ false x) y)) = ent (7 / 8 * channel (integ false x) y) (8⁻¹ * chI (integ false x) y) -/ ring_nf

end Ins

end
end

section -- L.Out



/-! The source of the numerics, and the entropy of its output. -/
noncomputable section
namespace Ins
open Finset Real Numerics

lemma sum_two (n : ℕ) (f : ℕ → ℝ) : ∑ i ∈ range (2 * n), f i = ∑ i ∈ range n, (f (2 * i + 0) + f (2 * i + 1)) := by
  induction n with
  --> ⊢ ∑ i ∈ range (2 * 0), f i = ∑ i ∈ range 0, (f (2 * i + 0) + f (2 * i + 1))
  | zero => simp
  --> ih : ∑ i ∈ range (2 * n), f i = ∑ i ∈ range n, (f (2 * i + 0) + f (2 * i + 1))
  --> ⊢ ∑ i ∈ range (2 * (n + 1)), f i = ∑ i ∈ range (n + 1), (f (2 * i + 0) + f (2 * i + 1))
  | succ n ih => simp only [mul_add, mul_one, sum_range_succ, ih, add_assoc, add_zero]

lemma T_pos (e : ℕ) : (0 : ℝ) < T e := by unfold T; /-> ⊢ 0 < ↑(Td e + 1) -/ positivity

lemma U_pos (c : ℕ) : (0 : ℝ) < U c := by unfold U T; /-> ⊢ 0 < ↑(Td (2 * c) + 1 + (Td (2 * c + 1) + 1)) -/ positivity

def src : Src where
  S := S
  nx c d := nx c d.toNat
  pr c d := pr c d.toNat
  m c := U c / U 1
  pr0 _ _ := by unfold pr; /-> ⊢ 0 ≤ ↑(T (2 * x✝¹ + x✝.toNat)) / ↑(T (2 * x✝¹) + T (2 * x✝¹ + 1)) -/ positivity
  pr1 c := by have := T_pos (2 * c); simp [pr]; /-> this : 0 < ↑(T (2 * c))  ⊢ ↑(T (2 * c)) / (↑(T (2 * c)) + ↑(T (2 * c + 1))) + ↑(T (2 * c + 1)) / (↑(T (2 * c)) + ↑(T (2 * c + 1))) = 1 -/ field_simp
  m0 _ := by positivity

lemma src_st (f : ℕ → ℝ) : src.st f = (∑ c ∈ range S, U (S + c) * f (S + c)) / U 1 := by
  simp only [Src.st, src, sum_div, div_mul_eq_mul_div]

lemma S_pos : 0 < S := Nat.succ_pos _
attribute [local irreducible] S

lemma nx_S (c b : ℕ) : nx (S + c) b = S + (nd (2 * (S + c) + b) - S) := if_neg (by omega)

lemma T_pr (c b : ℕ) : U c * pr c b = T (2 * c + b) := mul_div_cancel₀ _ (U_pos c).ne'

lemma src_stat (h : Facts) : src.Stat := by
  refine ⟨Src.mean_sum _ (S + ·) (fun _ => src.m0 _) ?_, fun f => ?_⟩
  --> ⊢ ∑ x ∈ range src.S, src.m (src.S + x) = 1
  · simp only [src, ← sum_div, ← Nat.cast_sum, h.2.2.1, div_self (U_pos 1).ne']
  --> f : ℕ → ℝ
  --> ⊢ (src.st fun c => src.pr c false * f (src.nx c false) + src.pr c true * f (src.nx c true)) = src.st f
  rw [src_st, src_st]
  --> ⊢ (∑ c ∈ range S, ↑(U (S + c)) * (src.pr (S + c) false * f (src.nx (S + c) false) + src.pr (S + c) true * f (src.nx (S + c) true))) / ↑(U 1) = (∑ c ∈ range S, ↑(U (S + c)) * f (S + c)) / ↑(U 1)
  refine congrArg (· / _) (.trans ?_ (sum_congr rfl fun c hc => congrArg (fun n : ℕ => n * f (S + c)) (h.1 c (mem_range.1 hc)).2.1))
  --> ⊢ ∑ c ∈ range S, … = ∑ c ∈ range S, ↑(∑ d ∈ range S, ∑ b ∈ range 2, if nx (S + d) b = S + c then T (2 * (S + d) + b) else 0) * f (S + c)
  simp only [Nat.cast_sum, sum_mul]
  --> ⊢ … = ∑ x ∈ range S, ∑ x_1 ∈ range S, ∑ i ∈ range 2, ↑(if nx (S + x_1) i = S + x then T (2 * (S + x_1) + i) else 0) * f (S + x)
  rw [sum_comm]
  --> ⊢ … = ∑ y ∈ range S, ∑ x ∈ range S, ∑ i ∈ range 2, ↑(if nx (S + y) i = S + x then T (2 * (S + y) + i) else 0) * f (S + x)
  refine sum_congr rfl fun c hc => ?_
  --> c : ℕ;  hc : c ∈ range S
  --> ⊢ … = ∑ x ∈ range S, ∑ i ∈ range 2, ↑(if nx (S + c) i = S + x then T (2 * (S + c) + i) else 0) * f (S + x)
  have (b) (hb : b ∈ range 2) : nd (2 * (S + c) + b) - S < S := by
    have := (h.1 c (mem_range.1 hc)).1 b (mem_range.1 hb); rw [nx_S] at this; /-> this : S + (nd (2 * (S + c) + b) - S) < 2 * S -/ omega
  rw [sum_comm]
  --> ⊢ … = ∑ y ∈ range 2, ∑ x ∈ range S, ↑(if nx (S + c) y = S + x then T (2 * (S + c) + y) else 0) * f (S + x)
  trans ∑ b ∈ range 2, T (2 * (S + c) + b) * f (nx (S + c) b)
  --> ⊢ … = ∑ b ∈ range 2, ↑(T (2 * (S + c) + b)) * f (nx (S + c) b)
  · simp only [← T_pr]; simp [src, sum_range_succ]; /-> ⊢ ↑(U (S + c)) * (pr (S + c) 0 * f (nx (S + c) 0) + pr (S + c) 1 * f (nx (S + c) 1)) = ↑(U (S + c)) * pr (S + c) 0 * f (nx (S + c) 0) + ↑(U (S + c)) * pr (S + c) 1 * f (nx (S + c) 1) -/ ring
  --> ⊢ ∑ b ∈ range 2, ↑(T (2 * (S + c) + b)) * f (nx (S + c) b) = …
  · exact sum_congr rfl fun b hb => by simp [nx_S, this b hb]

lemma src_ext (h : Facts) (x : W) {c : ℕ} (hc : 0 < c ∧ c < S) :
    U c * src.P c x = U (ch c 0) * src.P (ch c 0) x + U (ch c 1) * src.P (ch c 1) x := by
  induction x generalizing c with have k := ((h.2.1 c hc.2).resolve_left hc.1.ne').2.2.2
  --> k : ∀ b < 2, c < ch c b ∧ ch c b < 2 * S ∧ T (2 * c + b) = T (2 * ch c 0 + b) + T (2 * ch c 1 + b) ∧ (∀ a < 2, nx (ch c a) b = if 0 < nx c b ∧ nx c b < S then ch (nx c b) a else nx c b) ∧ (nx c b = 0 ∨ S ≤ nx c b ∨ U (nx c b) = T (2 * c + b) ∧ ∀ a < 2, U (ch (nx c b) a) = T (2 * ch c a + b))
  --> ⊢ ↑(U c) * src.P c [] = ↑(U (ch c 0)) * src.P (ch c 0) [] + ↑(U (ch c 1)) * src.P (ch c 1) []
  | nil => have := (k 0 two_pos).2.2.1; have := (k 1 one_lt_two).2.2.1; simp only [Src.P, U, mul_one, add_zero] at *; norm_cast; omega
  | cons d x ih =>
    --> d : Bool;  x : List Bool
    --> ih : ∀ {c : ℕ}, 0 < c ∧ c < S → ↑(U c) * src.P c x = ↑(U (ch c 0)) * src.P (ch c 0) x + ↑(U (ch c 1)) * src.P (ch c 1) x
    --> k : ∀ b < 2, c < ch c b ∧ ch c b < 2 * S ∧ T (2 * c + b) = T (2 * ch c 0 + b) + T (2 * ch c 1 + b) ∧ (∀ a < 2, nx (ch c a) b = if 0 < nx c b ∧ nx c b < S then ch (nx c b) a else nx c b) ∧ (nx c b = 0 ∨ S ≤ nx c b ∨ U (nx c b) = T (2 * c + b) ∧ ∀ a < 2, U (ch (nx c b) a) = T (2 * ch c a + b))
    --> ⊢ ↑(U c) * src.P c (d :: x) = ↑(U (ch c 0)) * src.P (ch c 0) (d :: x) + ↑(U (ch c 1)) * src.P (ch c 1) (d :: x)
    have e (c : ℕ) : U c * src.P c (d :: x) = T (2 * c + d.toNat) * src.P (nx c d.toNat) x := by rw [← T_pr, mul_assoc]; /-> ⊢ ↑(U c) * src.P c (d :: x) = ↑(U c) * (pr c d.toNat * src.P (nx c d.toNat) x) -/ rfl
    obtain ⟨-, -, h1, h2, h3⟩ := k _ d.toNat_lt
    --> h1 : T (2 * c + d.toNat) = T (2 * ch c 0 + d.toNat) + T (2 * ch c 1 + d.toNat)
    --> h2 : ∀ a < 2, nx (ch c a) d.toNat = if 0 < nx c d.toNat ∧ nx c d.toNat < S then ch (nx c d.toNat) a else nx c d.toNat
    --> h3 : nx c d.toNat = 0 ∨ S ≤ nx c d.toNat ∨ U (nx c d.toNat) = T (2 * c + d.toNat) ∧ ∀ a < 2, U (ch (nx c d.toNat) a) = T (2 * ch c a + d.toNat)
    rw [e, e, e, h2 0 two_pos, h2 1 one_lt_two]
    --> ⊢ ↑(T (2 * c + d.toNat)) * src.P (nx c d.toNat) x = ↑(T (2 * ch c 0 + d.toNat)) * src.P (if 0 < nx c d.toNat ∧ nx c d.toNat < S then ch (nx c d.toNat) 0 else nx c d.toNat) x + ↑(T (2 * ch c 1 + d.toNat)) * src.P (if 0 < nx c d.toNat ∧ nx c d.toNat < S then ch (nx c d.toNat) 1 else nx c d.toNat) x
    split_ifs with l
    --> l : 0 < nx c d.toNat ∧ nx c d.toNat < S
    --> ⊢ … = ↑(T (2 * ch c 0 + d.toNat)) * src.P (ch (nx c d.toNat) 0) x + ↑(T (2 * ch c 1 + d.toNat)) * src.P (ch (nx c d.toNat) 1) x
    · obtain ⟨a, b⟩ := (h3.resolve_left l.1.ne').resolve_left l.2.not_ge
      --> a : U (nx c d.toNat) = T (2 * c + d.toNat)
      --> b : ∀ a < 2, U (ch (nx c d.toNat) a) = T (2 * ch c a + d.toNat)
      rw [← a, ih l, b 0 two_pos, b 1 one_lt_two]
    --> l : ¬(0 < nx c d.toNat ∧ nx c d.toNat < S)
    --> ⊢ … = ↑(T (2 * ch c 0 + d.toNat)) * src.P (nx c d.toNat) x + ↑(T (2 * ch c 1 + d.toNat)) * src.P (nx c d.toNat) x
    · rw [h1, Nat.cast_add, add_mul]

lemma src_sum (h : Facts) (x : W) (c : ℕ) (h0 : 0 < c) (h1 : c < 2 * S) :
    ∑ i ∈ range (wd c), U (S + (ofs c + i)) * src.P (S + (ofs c + i)) x = U c * src.P c x := by
  obtain l | l := lt_or_ge c S
  --> l : c < S
  · obtain ⟨a, b, d, e⟩ := (h.2.1 c l).resolve_left h0.ne'
    --> a : ofs (ch c 0) = ofs c;  b : ofs (ch c 1) = ofs c + wd (ch c 0)
    --> d : wd c = wd (ch c 0) + wd (ch c 1)
    --> e : ∀ b < 2, c < ch c b ∧ ch c b < 2 * S ∧ T (2 * c + b) = T (2 * ch c 0 + b) + T (2 * ch c 1 + b) ∧ (∀ a < 2, nx (ch c a) b = if 0 < nx c b ∧ nx c b < S then ch (nx c b) a else nx c b) ∧ (nx c b = 0 ∨ S ≤ nx c b ∨ U (nx c b) = T (2 * c + b) ∧ ∀ a < 2, U (ch (nx c b) a) = T (2 * ch c a + b))
    have (a) (ha : a < 2) := have := (e a ha).1; src_sum h x (ch c a) (by omega) (e a ha).2.1
    --> this : ∀ a < 2, ∑ i ∈ range (wd (ch c a)), ↑(U (S + (ofs (ch c a) + i))) * src.P (S + (ofs (ch c a) + i)) x = ↑(U (ch c a)) * src.P (ch c a) x
    rw [src_ext h x ⟨h0, l⟩, ← this 0 two_pos, ← this 1 one_lt_two, a, b, d, sum_range_add]; /-> ⊢ ∑ x_1 ∈ range (wd (ch c 0)), ↑(U (S + (ofs c + x_1))) * src.P (S + (ofs c + x_1)) x + ∑ x_1 ∈ range (wd (ch c 1)), ↑(U (S + (ofs c + (wd (ch c 0) + x_1)))) * src.P (S + (ofs c + (wd (ch c 0) + x_1))) x = ∑ i ∈ range (wd (ch c 0)), … + ∑ i ∈ range (wd (ch c 1)), ↑(U (S + (ofs c + wd (ch c 0) + i))) * src.P (S + (ofs c + wd (ch c 0) + i)) x -/ simp only [add_assoc]
  --> l : S ≤ c
  · obtain ⟨c, rfl⟩ := Nat.exists_eq_add_of_le l
    --> h0 : 0 < S + c;  h1 : S + c < 2 * S;  l : S ≤ S + c
    --> ⊢ ∑ i ∈ range (wd (S + c)), ↑(U (S + (ofs (S + c) + i))) * src.P (S + (ofs (S + c) + i)) x = ↑(U (S + c)) * src.P (S + c) x
    simp [(h.1 c (by omega)).2.2]
termination_by 2 * S - c

lemma src_av (h : Facts) (n : ℕ) (f : W → ℝ) : (src.st fun c => src.av n c f) = src.av n 1 f := by
  have (x : W) := src_sum h x 1 one_pos (by have := S_pos; /-> x : W;  this : 0 < S  ⊢ 1 < 2 * S -/ omega)
  --> this : ∀ (x : W), ∑ i ∈ range (wd 1), ↑(U (S + (ofs 1 + i))) * src.P (S + (ofs 1 + i)) x = ↑(U 1) * src.P 1 x
  simp only [h.2.2.1, zero_add] at this
  --> this : ∀ (x : W), ∑ x_1 ∈ range S, ↑(U (S + x_1)) * src.P (S + x_1) x = ↑(U 1) * src.P 1 x
  simp only [Src.av, (src_stat h).mean.sum, mul_comm _ (f _), (src_stat h).mean.mul]
  --> ⊢ (∑ x ∈ words n, f x * src.st fun y => src.P y x) = ∑ x ∈ words n, f x * src.P 1 x
  simp only [src_st, this, mul_div_cancel_left₀ _ (U_pos 1).ne']

lemma par_lt {h i : ℕ} (hi : i ≠ 0) : par h i < i := by unfold par; /-> ⊢ (if i ≤ h then i - 1 else h + (i - h - 1) / 2) < i -/ split <;> omega

def word (h z i : ℕ) : W := if _ : i = 0 then [] else bit (sym h z i) :: word h z (par h i)
decreasing_by exact par_lt ‹_›

lemma word_zero (h z : ℕ) : word h z 0 = [] := by rw [word]; /-> ⊢ (if x : 0 = 0 then [] else bit (sym h z 0) :: word h z (par h 0)) = [] -/ rfl
lemma word_pos (h z : ℕ) {i : ℕ} (hi : i ≠ 0) : word h z i = bit (sym h z i) :: word h z (par h i) := by
  rw [word, dif_neg hi]

lemma word_snoc (h z i : ℕ) {a : ℕ} (ha : a < 2) : word (h + 1) (2 * z + a) (i + 1) = word h z i ++ [bit a] := by
  induction i using Nat.strong_induction_on with | _ i ih
  --> ih : ∀ m < i, word (h + 1) (2 * z + a) (m + 1) = word h z m ++ [bit a]
  rw [word_pos _ _ (by omega)]
  --> ⊢ bit (sym (h + 1) (2 * z + a) (i + 1)) :: word (h + 1) (2 * z + a) (par (h + 1) (i + 1)) = word h z i ++ [bit a]
  rcases i with _ | i
  --> ih : ∀ m < 0, word (h + 1) (2 * z + a) (m + 1) = word h z m ++ [bit a]
  --> ⊢ bit (sym (h + 1) (2 * z + a) (0 + 1)) :: word (h + 1) (2 * z + a) (par (h + 1) (0 + 1)) = word h z 0 ++ [bit a]
  · simp [par, sym, word_zero, bit]
  --> ih : ∀ m < i + 1, word (h + 1) (2 * z + a) (m + 1) = word h z m ++ [bit a]
  --> ⊢ bit (sym (h + 1) (2 * z + a) (i + 1 + 1)) :: word (h + 1) (2 * z + a) (par (h + 1) (i + 1 + 1)) = word h z (i + 1) ++ [bit a]
  rw [word_pos h z (by omega), List.cons_append, ← ih _ (par_lt (by omega))]
  --> ⊢ … = bit (sym h z (i + 1)) :: word (h + 1) (2 * z + a) (par h (i + 1) + 1)
  congr 2
  --> ⊢ sym (h + 1) (2 * z + a) (i + 1 + 1) = sym h z (i + 1)
  · simp [sym, pow_succ', ← Nat.div_div_eq_div_mul, show (2 * z + a) / 2 = z by omega]
  --> ⊢ par (h + 1) (i + 1 + 1) = par h (i + 1) + 1
  · unfold par; /-> ⊢ (if i + 1 + 1 ≤ h + 1 then i + 1 + 1 - 1 else h + 1 + (i + 1 + 1 - (h + 1) - 1) / 2) = (if i + 1 ≤ h then i + 1 - 1 else h + (i + 1 - h - 1) / 2) + 1 -/ split_ifs <;> omega

lemma sum_word (h l : ℕ) (f : W → ℝ) :
    ∑ z ∈ range (2 ^ h), ∑ j ∈ range (2 ^ l), f (word h z (h + 2 ^ l + j - 1)) = ∑ w ∈ words (h + l), f w := by
  induction l generalizing f with
  | zero =>
    --> ⊢ ∑ z ∈ range (2 ^ h), ∑ j ∈ range (2 ^ 0), f (word h z (h + 2 ^ 0 + j - 1)) = ∑ w ∈ words (h + 0), f w
    simp
    --> ⊢ ∑ x ∈ range (2 ^ h), f (word h x h) = ∑ x ∈ words h, f x
    induction h generalizing f with
    --> ⊢ ∑ x ∈ range (2 ^ 0), f (word 0 x 0) = ∑ x ∈ words 0, f x
    | zero => simp [word_zero]
    | succ h ih =>
      --> ih : ∀ (f : W → ℝ), ∑ x ∈ range (2 ^ h), f (word h x h) = ∑ x ∈ words h, f x
      --> ⊢ ∑ x ∈ range (2 ^ (h + 1)), f (word (h + 1) x (h + 1)) = ∑ x ∈ words (h + 1), f x
      simp only [pow_succ', sum_two, sum_words_snoc, ← ih, word_snoc _ _ _ two_pos, word_snoc _ _ _ one_lt_two]; /-> ⊢ ∑ x ∈ range (2 ^ h), (f (word h x h ++ [bit 0]) + f (word h x h ++ [bit 1])) = ∑ x ∈ range (2 ^ h), (f (word h x h ++ [false]) + f (word h x h ++ [true])) -/ rfl
  | succ l ih =>
    --> ih : ∀ (f : W → ℝ), ∑ z ∈ range (2 ^ h), ∑ j ∈ range (2 ^ l), f (word h z (h + 2 ^ l + j - 1)) = ∑ w ∈ words (h + l), f w
    --> ⊢ ∑ z ∈ range (2 ^ h), ∑ j ∈ range (2 ^ (l + 1)), f (word h z (h + 2 ^ (l + 1) + j - 1)) = ∑ w ∈ words (h + (l + 1)), f w
    rw [← add_assoc, sum_words_cons, ← sum_add_distrib, ← ih]
    --> ⊢ … = ∑ z ∈ range (2 ^ h), ∑ j ∈ range (2 ^ l), (f (false :: word h z (h + 2 ^ l + j - 1)) + f (true :: word h z (h + 2 ^ l + j - 1)))
    have (z j a : ℕ) (ha : a < 2) : word h z (h + 2 * 2 ^ l + (2 * j + a) - 1) = bit a :: word h z (h + 2 ^ l + j - 1) := by
      have := l.two_pow_pos
      --> this : 0 < 2 ^ l
      rw [word_pos _ _ (by omega), sym, par, if_neg (by omega), if_neg (by omega), bit, bit]
      --> ⊢ decide ((h + 2 * 2 ^ l + (2 * j + a) - 1 - h - 1) % 2 % 2 = 1) :: word h z (h + (h + 2 * 2 ^ l + (2 * j + a) - 1 - h - 1) / 2) = decide (a % 2 = 1) :: word h z (h + 2 ^ l + j - 1)
      congr 2 <;> grind
    simp only [pow_succ', sum_two, this _ _ _ two_pos, this _ _ _ one_lt_two]; /-> ⊢ ∑ x ∈ range (2 ^ h), ∑ x_1 ∈ range (2 ^ l), (f (bit 0 :: word h x (h + 2 ^ l + x_1 - 1)) + f (bit 1 :: word h x (h + 2 ^ l + x_1 - 1))) = … -/ rfl

lemma mp_le' (p x : ℕ) : (mp p x : ℝ) ≤ x * p / 524288 := by
  have : mp p x * 524288 ≤ x * p := by
    nth_rw 2 [← Nat.div_add_mod' p 524288]
    --> ⊢ mp p x * 524288 ≤ x * (p / 524288 * 524288 + p % 524288)
    rw [mp, mul_add, ← mul_assoc]; /-> ⊢ (x * (p / 524288) + x * (p % 524288) / 524288) * 524288 ≤ x * (p / 524288) * 524288 + x * (p % 524288) -/ omega
  rify at this
  --> this : ↑(mp p x) * 524288 ≤ ↑x * ↑p
  linarith

lemma mp_le (c : ℕ) (b : Bool) {x : ℕ} {y : ℝ} (h : x ≤ y) : mp (pn (2 * c + b.toNat)) x ≤ 2 ^ 19 * (src.pr c b * y) := by
  have hp : pn (2 * c + b.toNat) ≤ 2 ^ 38 * src.pr c b := by
    rw [pn, show (2 * c + b.toNat) / 2 = c by have := b.toNat_lt; omega, Nat.mul_add_mod, Nat.mod_eq_of_lt b.toNat_lt]
    --> ⊢ ↑(if ↑(pd (2 * c + b.toNat)) ≤ 274877906944 * pr c b.toNat then pd (2 * c + b.toNat) else 0) ≤ 2 ^ 38 * src.pr c b
    have := src.pr0 c b
    --> this : 0 ≤ src.pr c b
    simp only [src] at *
    --> this : 0 ≤ pr c b.toNat  ⊢ … ≤ 2 ^ 38 * pr c b.toNat
    split <;> push_cast <;> linarith
  generalize pn _ = p at *
  --> p : ℕ;  hp : ↑p ≤ 2 ^ 38 * src.pr c b  ⊢ ↑(mp p x) ≤ 2 ^ 19 * (src.pr c b * y)
  have := mp_le' p x
  --> this : ↑(mp p x) ≤ ↑x * ↑p / 524288
  have := mul_le_mul h hp p.cast_nonneg (x.cast_nonneg.trans h)
  --> this : ↑x * ↑p ≤ y * (2 ^ 38 * src.pr c b)
  linarith

lemma bit_toNat (u : ℕ) : (bit (u % 2)).toNat = u % 2 := by
  rcases Nat.mod_two_eq_zero_or_one u with h | h <;> rw [h] <;> rfl

lemma X_le (h z i c a : ℕ) (ha : a < 2) : block.X (h + 1) (fun i a => sym (h + 1) (2 * z + a) i) i (c * 2 + a) ≤
    2 ^ 37 * 2 ^ (word (h + 1) (2 * z + a) i).length * src.B (S + c) (word (h + 1) (2 * z + a) i) := by
  induction i using Nat.strong_induction_on generalizing c with | _ i ih
  --> ih : ∀ m < i, ∀ (c : ℕ), ↑(block.X (h + 1) (fun i a => sym (h + 1) (2 * z + a) i) m (c * 2 + a)) ≤ 2 ^ 37 * 2 ^ List.length (word (h + 1) (2 * z + a) m) * src.B (S + c) (word (h + 1) (2 * z + a) m)
  rw [block.X]
  by_cases hi : i = 0
  --> hi : i = 0  ⊢ (long)
  · norm_num [hi, word_zero, Src.B]
  --> hi : ¬i = 0  ⊢ (long)
  have get (j : ℕ) (hj : j < i) (b : Bool) := mp_le (S + c) b (ih j hj (nd (2 * (S + c) + b.toNat) - S))
  --> get : ∀ j < i, ∀ (b : Bool), ↑(mp (pn (2 * (S + c) + b.toNat)) (block.X (h + 1) (fun i a => sym (h + 1) (2 * z + a) i) j ((nd (2 * (S + c) + b.toNat) - S) * 2 + a))) ≤ 2 ^ 19 * (src.pr (S + c) b * (2 ^ 37 * 2 ^ List.length (word (h + 1) (2 * z + a) j) * src.B (S + (nd (2 * (S + c) + b.toNat) - S)) (word (h + 1) (2 * z + a) j)))
  --> ⊢ (long)
  have e1 (b : Bool) : _ = src.nx (S + c) b := (nx_S c b.toNat).symm
  --> e1 : ∀ (b : Bool), S + (nd (2 * (S + c) + b.toNat) - S) = src.nx (S + c) b  ⊢ (long)
  simp only [e1] at get
  --> get : ∀ j < i, ∀ (b : Bool), … ≤ 2 ^ 19 * (src.pr (S + c) b * (… * src.B (src.nx (S + c) b) (word (h + 1) (2 * z + a) j)))
  --> ⊢ (long)
  have e2 (b : ℕ) : 2 * (S + c) + b = 2 * S + (c * 2 + b) := by ring
  simp only [e2] at get
  --> get : ∀ j < i, ∀ (b : Bool), ↑(mp (pn (2 * S + (c * 2 + b.toNat))) (block.X (h + 1) … j ((nd (2 * S + (c * 2 + b.toNat)) - S) * 2 + a))) ≤ …
  --> ⊢ (long)
  have e3 (i : ℕ) : (bit (sym (h + 1) (2 * z + a) i)).toNat = sym (h + 1) (2 * z + a) i := by
    unfold sym; /-> ⊢ (bit ((if i ≤ h + 1 then (2 * z + a) / 2 ^ (i - 1) else i - (h + 1) - 1) % 2)).toNat = (if i ≤ h + 1 then (2 * z + a) / 2 ^ (i - 1) else i - (h + 1) - 1) % 2 -/ exact bit_toNat _
  have h1 := par_lt (h := h + 1) hi
  --> h1 : par (h + 1) i < i  ⊢ (long)
  have g1 := get _ h1 (bit (sym (h + 1) (2 * z + a) i))
  simp only [hi, h1, if_true, if_false, show (c * 2 + a) / 2 = c by omega, show (c * 2 + a) % 2 = a by omega]
  rw [e3] at g1
  rw [word_pos _ _ hi]
  refine Nat.cast_div_le.trans ?_
  by_cases h2 : i = 1
  --> h2 : i = 1  ⊢ (long)
  · have : word (h + 1) (2 * z + a) (par (h + 1) i) = [] := by simp [h2, par, word_zero]
    simp only [if_pos h2, this, Src.B, List.length] at g1 ⊢
    --> g1 : ↑(mp (pn (2 * S + (c * 2 + sym (h + 1) (2 * z + a) i))) (block.X (h + 1) (fun i a => sym (h + 1) (2 * z + a) i) (par (h + 1) i) ((nd (2 * S + (c * 2 + sym (h + 1) (2 * z + a) i)) - S) * 2 + a))) ≤ 2 ^ 19 * (src.pr (S + c) (bit (sym (h + 1) (2 * z + a) i)) * (2 ^ 37 * 2 ^ 0 * 1))
    --> ⊢ ↑(7 * mp (pn (2 * S + (c * 2 + sym (h + 1) (2 * z + a) i))) (block.X (h + 1) … (par (h + 1) i) ((nd (2 * S + (c * 2 + sym (h + 1) (2 * z + a) i)) - S) * 2 + a)) + 36028797018963968) / ↑2097152 ≤ 2 ^ 37 * 2 ^ (0 + 1) * (7 / 8 * src.pr (S + c) (bit (sym (h + 1) (2 * z + a) i)) + 1 / 16)
    push_cast; /-> ⊢ (7 * ↑(mp … …) + 36028797018963968) / 2097152 ≤ 2 ^ 37 * 2 ^ 1 * … -/ linarith
  --> h2 : ¬i = 1  ⊢ (long)
  have h3 : par (h + 1) i ≠ 0 := by unfold par; /-> ⊢ (if i ≤ h + 1 then i - 1 else h + 1 + (i - (h + 1) - 1) / 2) ≠ 0 -/ split <;> omega
  have h4 := (par_lt (h := h + 1) h3).trans h1
  --> h4 : par (h + 1) (par (h + 1) i) < i  ⊢ (long)
  have g2 := get _ h4 (bit (sym (h + 1) (2 * z + a) i) ^^ bit (sym (h + 1) (2 * z + a) (par (h + 1) i)))
  rw [(by decide : ∀ a b : Bool, (a ^^ b).toNat = (a.toNat + b.toNat) % 2), e3, e3] at g2
  simp only [if_neg h2, if_pos h4, word_pos _ _ h3, Src.B, List.length, pow_add] at g1 ⊢
  push_cast; linarith

lemma ent_chi {a b q r : ℝ} (ha : 0 ≤ a) (hb : 0 ≤ b) (hq : 0 < q) (hr : 0 < r) :
    a * log ((q + r) / q) + b * log ((q + r) / r) - (a * r - b * q) ^ 2 / (a + b) / (q * r) ≤ ent a b := by
  rcases (add_nonneg ha hb).eq_or_lt with h0 | h0
  --> h0 : 0 = a + b
  · obtain rfl : a = 0 := by linarith
    --> ⊢ 0 * log ((q + r) / q) + b * log ((q + r) / r) - (0 * r - b * q) ^ 2 / (0 + b) / (q * r) ≤ ent 0 b
    obtain rfl : b = 0 := by linarith
    --> ⊢ 0 * log ((q + r) / q) + 0 * log ((q + r) / r) - (0 * r - 0 * q) ^ 2 / (0 + 0) / (q * r) ≤ ent 0 0
    simp
  --> h0 : 0 < a + b
  have h {x t : ℝ} (hx : 0 ≤ x) (ht : 0 < t) : x * (log x + log t - log (a + b)) ≤ x * (x * t / (a + b) - 1) := by
    rcases hx.eq_or_lt with rfl | hx
    --> hx : 0 ≤ 0  ⊢ 0 * (log 0 + log t - log (a + b)) ≤ 0 * (0 * t / (a + b) - 1)
    · simp
    --> hx : 0 < x
    rw [← log_mul hx.ne' ht.ne', ← log_div (by positivity) h0.ne']
    --> ⊢ x * log (x * t / (a + b)) ≤ x * (x * t / (a + b) - 1)
    gcongr; /-> ⊢ log (x * t / (a + b)) ≤ x * t / (a + b) - 1 -/ exact log_le_sub_one_of_pos (by positivity)
  have h1 := h (t := (q + r) / q) ha (by positivity)
  --> h1 : a * (log a + log ((q + r) / q) - log (a + b)) ≤ a * (a * ((q + r) / q) / (a + b) - 1)
  have h2 := h (t := (q + r) / r) hb (by positivity)
  --> h2 : b * (log b + log ((q + r) / r) - log (a + b)) ≤ b * (b * ((q + r) / r) / (a + b) - 1)
  have : a * (a * ((q + r) / q) / (a + b) - 1) + b * (b * ((q + r) / r) / (a + b) - 1) =
    (a * r - b * q) ^ 2 / (a + b) / (q * r) := by field_simp; /-> ⊢ a * r * (a * (q + r) - q * (a + b)) + q * b * ((q + r) * b - r * (a + b)) = (a * r - q * b) ^ 2 -/ ring
  unfold ent negMulLog; /-> ⊢ … ≤ -a * log a + -b * log b - -(a + b) * log (a + b) -/ linarith

lemma le_fl (a b : ℕ) : (a / b : ℝ) ≤ (a / b + 1 : ℕ) := by
  rw [← Nat.floor_div_eq_div (K := ℝ)]; push_cast; exact (Nat.lt_floor_add_one _).le

lemma le_chi (t q r a b : ℕ) : t * ((a * r - b * q : ℝ) ^ 2 / (a + b)) ≤ chi t q r a b * 18446744073709551616 := by
  have h := le_fl (max (a * r) (b * q) - min (a * r) (b * q)) 4294967296
  --> h : ↑(max (a * r) (b * q) - min (a * r) (b * q)) / ↑4294967296 ≤ ↑((max (a * r) (b * q) - min (a * r) (b * q)) / 4294967296 + 1)
  rw [Nat.cast_sub min_le_max, Nat.cast_max, Nat.cast_min, max_sub_min_eq_abs'] at h
  --> h : |↑(a * r) - ↑(b * q)| / ↑4294967296 ≤ ↑((max (a * r) (b * q) - min (a * r) (b * q)) / 4294967296 + 1)
  simp only [chi]
  generalize _ / 4294967296 + 1 = e at h ⊢
  --> e : ℕ;  h : |↑(a * r) - ↑(b * q)| / ↑4294967296 ≤ ↑e
  --> ⊢ … ≤ ↑(if (e * t / 4294967296 + 1) * e < 4294967296 then e * e * t / (a + b) + 1 else e * (e * t / (a + b) + 1)) * 18446744073709551616
  push_cast at h
  --> h : |↑a * ↑r - ↑b * ↑q| / 4294967296 ≤ ↑e
  rw [div_le_iff₀ (by norm_num)] at h
  --> h : |↑a * ↑r - ↑b * ↑q| ≤ ↑e * 4294967296
  rw [← sq_abs]
  --> ⊢ ↑t * (|↑a * ↑r - ↑b * ↑q| ^ 2 / (↑a + ↑b)) ≤ …
  grw [h]
  --> ⊢ ↑t * ((↑e * 4294967296) ^ 2 / (↑a + ↑b)) ≤ …
  split
  --> h✝ : (e * t / 4294967296 + 1) * e < 4294967296
  --> ⊢ ↑t * ((↑e * 4294967296) ^ 2 / (↑a + ↑b)) ≤ ↑(e * e * t / (a + b) + 1) * 18446744073709551616
  · grw [← le_fl]; /-> ⊢ ↑t * ((↑e * 4294967296) ^ 2 / (↑a + ↑b)) ≤ ↑(e * e * t) / ↑(a + b) * 18446744073709551616 -/ exact le_of_eq (by push_cast; /-> ⊢ ↑t * ((↑e * 4294967296) ^ 2 / (↑a + ↑b)) = ↑e * ↑e * ↑t / (↑a + ↑b) * 18446744073709551616 -/ ring)
  --> h✝ : ¬(e * t / 4294967296 + 1) * e < 4294967296
  --> ⊢ ↑t * ((↑e * 4294967296) ^ 2 / (↑a + ↑b)) ≤ ↑(e * (e * t / (a + b) + 1)) * 18446744073709551616
  · grw [Nat.cast_mul, ← le_fl]; /-> ⊢ ↑t * ((↑e * 4294967296) ^ 2 / (↑a + ↑b)) ≤ ↑e * (↑(e * t) / ↑(a + b)) * 18446744073709551616 -/ exact le_of_eq (by push_cast; /-> ⊢ ↑t * ((↑e * 4294967296) ^ 2 / (↑a + ↑b)) = ↑e * (↑e * ↑t / (↑a + ↑b)) * 18446744073709551616 -/ ring)

lemma cross_le (s : Finset ℕ) (t a b : ℕ → ℕ) {q r : ℕ} (hq : 0 < q) (hr : 0 < r) :
    cross q r (∑ c ∈ s, mp (t c) (a c)) (∑ c ∈ s, mp (t c) (b c)) (∑ c ∈ s, chi (t c) q r (a c) (b c)) ≤
    ∑ c ∈ s, t c * ent (a c) (b c) := by
  simp only [cross, Nat.cast_sum, sum_mul, sum_div, ← sum_add_distrib, ← sum_sub_distrib]
  --> ⊢ ∑ x ∈ s, ((↑(mp (t x) (a x)) * log (↑(q + r) / ↑q) + ↑(mp (t x) (b x)) * log (↑(q + r) / ↑r)) * 524288 - ↑(chi (t x) q r (a x) (b x)) * 18446744073709551616 / ↑(q * r)) ≤ ∑ c ∈ s, ↑(t c) * ent ↑(a c) ↑(b c)
  refine sum_le_sum fun c _ => ?_
  --> c : ℕ;  x✝ : c ∈ s
  --> ⊢ (↑(mp (t c) (a c)) * log (↑(q + r) / ↑q) + ↑(mp (t c) (b c)) * log (↑(q + r) / ↑r)) * 524288 - ↑(chi (t c) q r (a c) (b c)) * 18446744073709551616 / ↑(q * r) ≤ ↑(t c) * ent ↑(a c) ↑(b c)
  rify at hq hr
  --> hq : 0 < ↑q;  hr : 0 < ↑r
  have h1 : 0 ≤ log ((q + r) / q) := log_nonneg (by rw [one_le_div hq]; /-> ⊢ ↑q ≤ ↑q + ↑r -/ linarith)
  have h2 : 0 ≤ log ((q + r) / r) := log_nonneg (by rw [one_le_div hr]; /-> ⊢ ↑r ≤ ↑q + ↑r -/ linarith)
  simp only [Nat.cast_add, Nat.cast_mul]
  --> ⊢ (↑(mp (t c) (a c)) * log ((↑q + ↑r) / ↑q) + ↑(mp (t c) (b c)) * log ((↑q + ↑r) / ↑r)) * 524288 - … / (↑q * ↑r) ≤ ↑(t c) * ent ↑(a c) ↑(b c)
  grw [← ent_chi (a c).cast_nonneg (b c).cast_nonneg hq hr, ← le_chi, mp_le', mp_le']
  --> ⊢ (↑(a c) * ↑(t c) / 524288 * log ((↑q + ↑r) / ↑q) + ↑(b c) * ↑(t c) / 524288 * log ((↑q + ↑r) / ↑r)) * 524288 - ↑(t c) * ((↑(a c) * ↑r - ↑(b c) * ↑q) ^ 2 / (↑(a c) + ↑(b c))) / (↑q * ↑r) ≤ ↑(t c) * (↑(a c) * log ((↑q + ↑r) / ↑q) + ↑(b c) * log ((↑q + ↑r) / ↑r) - (↑(a c) * ↑r - ↑(b c) * ↑q) ^ 2 / (↑(a c) + ↑(b c)) / (↑q * ↑r))
  exact le_of_eq (by ring)

lemma ent_mono {a b c d : ℝ} (ha : 0 ≤ a) (hb : 0 ≤ b) (h1 : a ≤ c) (h2 : b ≤ d) : ent a b ≤ ent c d := by
  have := ent_super ha hb (sub_nonneg.2 h1) (sub_nonneg.2 h2)
  --> this : ent a b + ent (c - a) (d - b) ≤ ent (a + (c - a)) (b + (d - b))
  simp only [add_sub_cancel] at this
  --> this : ent a b + ent (c - a) (d - b) ≤ ent c d
  linarith [ent_nonneg (sub_nonneg.2 h1) (sub_nonneg.2 h2)]

lemma E_le (h : ℕ) : E h ≤ src.st fun c => Src.br (h + 5) (src.B c) := by
  have := U_pos 1
  --> this : 0 < ↑(U 1)
  rw [E, div_le_iff₀ (by positivity)]
  --> ⊢ ∑ z ∈ range (2 ^ h), block (h + 1) z ≤ (src.st fun c => Src.br (h + 5) (src.B c)) * (↑(U 1) * 2 ^ (h + 5 + 1) * 137438953472)
  trans ∑ w ∈ words (h + 5), ∑ c ∈ range S, U (S + c) *
    (2 ^ 37 * 2 ^ (w.length + 1) * ent (src.B (S + c) (w ++ [false])) (src.B (S + c) (w ++ [true])))
  --> ⊢ … ≤ ∑ w ∈ words (h + 5), ∑ c ∈ range S, ↑(U (S + c)) * (2 ^ 37 * 2 ^ (List.length w + 1) * ent (src.B (S + c) (w ++ [false])) (src.B (S + c) (w ++ [true])))
  · rw [← sum_word]
    --> ⊢ … ≤ ∑ z ∈ range (2 ^ h), ∑ j ∈ range (2 ^ 5), ∑ c ∈ range S, ↑(U (S + c)) * (2 ^ 37 * 2 ^ (List.length (word h z (h + 2 ^ 5 + j - 1)) + 1) * ent (src.B (S + c) (word h z (h + 2 ^ 5 + j - 1) ++ [false])) (src.B (S + c) (word h z (h + 2 ^ 5 + j - 1) ++ [true])))
    refine sum_le_sum fun z _ => sum_le_sum fun j _ => (cross_le _ _ _ _ (Nat.succ_pos _) (Nat.succ_pos _)).trans ?_
    --> z : ℕ;  x✝¹ : z ∈ range (2 ^ h);  j : ℕ;  x✝ : j ∈ range (2 ^ 5)
    --> ⊢ ∑ c ∈ range S, ↑(U (S + c)) * ent ↑(block.X (h + 1) (fun i a => sym (h + 1) (2 * z + a) i) (h + 1 + 2 ^ 5 + j - 1) (c * 2 + 0)) ↑(block.X (h + 1) (fun i a => sym (h + 1) (2 * z + a) i) (h + 1 + 2 ^ 5 + j - 1) (c * 2 + 1)) ≤ …
    gcongr with c
    --> c : ℕ;  a✝ : c ∈ range S
    --> ⊢ ent ↑(block.X (h + 1) (fun i a => sym (h + 1) (2 * z + a) i) (h + 1 + 2 ^ 5 + j - 1) (c * 2 + 0)) ↑(block.X (h + 1) (fun i a => sym (h + 1) (2 * z + a) i) (h + 1 + 2 ^ 5 + j - 1) (c * 2 + 1)) ≤ 2 ^ 37 * 2 ^ (List.length (word h z (h + 2 ^ 5 + j - 1)) + 1) * ent (src.B (S + c) (word h z (h + 2 ^ 5 + j - 1) ++ [false])) (src.B (S + c) (word h z (h + 2 ^ 5 + j - 1) ++ [true]))
    rw [← ent_mul, show h + 1 + 2 ^ 5 + j - 1 = h + 2 ^ 5 + j - 1 + 1 by omega]
    --> ⊢ ent ↑(block.X (h + 1) … (h + 2 ^ 5 + j - 1 + 1) (c * 2 + 0)) ↑(block.X (h + 1) … (h + 2 ^ 5 + j - 1 + 1) (c * 2 + 1)) ≤ ent (… * src.B (S + c) …) (2 ^ 37 * 2 ^ (List.length (word h z (h + 2 ^ 5 + j - 1)) + 1) * src.B (S + c) …)
    refine ent_mono (by positivity) (by positivity) ((X_le _ _ _ _ _ two_pos).trans_eq ?_)
      ((X_le _ _ _ _ _ one_lt_two).trans_eq ?_) <;> rw [word_snoc _ _ _ (by omega), List.length_append] <;> rfl
  --> ⊢ ∑ w ∈ words (h + 5), ∑ c ∈ range S, ↑(U (S + c)) * (2 ^ 37 * 2 ^ (List.length w + 1) * ent (src.B (S + c) (w ++ [false])) (src.B (S + c) (w ++ [true]))) ≤ …
  · rw [sum_comm, src_st]
    --> ⊢ ∑ y ∈ range S, ∑ x ∈ words (h + 5), ↑(U (S + y)) * (2 ^ 37 * 2 ^ (List.length x + 1) * ent (src.B (S + y) (x ++ [false])) (src.B (S + y) (x ++ [true]))) ≤ (∑ c ∈ range S, ↑(U (S + c)) * Src.br (h + 5) (src.B (S + c))) / ↑(U 1) * …
    simp only [Src.br, mul_sum, sum_div, sum_mul]
    --> ⊢ … ≤ ∑ x ∈ range S, ∑ i ∈ words (h + 5), ↑(U (S + x)) * ent (src.B (S + x) (i ++ [false])) (src.B (S + x) (i ++ [true])) / ↑(U 1) * …
    refine sum_le_sum fun c _ => sum_le_sum fun w hw => le_of_eq ?_
    --> c : ℕ;  x✝ : c ∈ range S;  w : W;  hw : w ∈ words (h + 5)
    --> ⊢ ↑(U (S + c)) * (2 ^ 37 * 2 ^ (List.length w + 1) * ent (src.B (S + c) (w ++ [false])) (src.B (S + c) (w ++ [true]))) = ↑(U (S + c)) * ent (src.B (S + c) (w ++ [false])) (src.B (S + c) (w ++ [true])) / ↑(U 1) * …
    rw [mem_words.1 hw]; field_simp; /-> ⊢ ↑(U (S + c)) * 2 ^ 37 * … = … * 137438953472 -/ ring

end Ins

end
end

section -- L.Samp



/-! The sampler gives an e-value. -/
noncomputable section
namespace Ins
open Finset Real Numerics Chance

structure Spec (G : Draw → ℕ → ℕ → ℝ → ℝ) (v : ℝ) : Prop where
  pos : ∀ r p, 0 ≤ p → ∀ d, 0 ≤ G d 0 r p
  path : ∀ r p, 0 ≤ p → EL (G · 0 r p) (p * v)
  tree : ∀ r p, 0 ≤ p → EL (fun d => exp (G d 1 r p)) (exp (p * v))
  top : ∀ f p, 0 ≤ p → ∃ t : ℕ → ℝ, (∀ r, EL (fun d => exp (G d (f + 1) r p)) (exp (t r))) ∧ ∑ r ∈ range (2 ^ f), t r = p * v

lemma Spec.zero : Spec (fun _ _ _ _ => 0) 0 :=
  ⟨by simp, by simp [EL.const], by simp [EL.const], fun _ _ _ => ⟨0, by simp [EL.const]⟩⟩

lemma Spec.scale {G : Draw → ℕ → ℕ → ℝ → ℝ} {v c : ℝ} (h : Spec G v) (hc : 0 ≤ c) :
    Spec (fun d m r p => G d m r (p * c)) (c * v) := by
  constructor <;> intro r p hp <;> have hp := mul_nonneg hp hc <;> try rw [← mul_assoc]
  --> r : ℕ;  p : ℝ;  hp✝ : 0 ≤ p;  hp : 0 ≤ p * c  ⊢ ∀ (d : Draw), 0 ≤ G d 0 r (p * c)
  exacts [h.1 r _ hp, h.2 r _ hp, h.3 r _ hp, h.4 r _ hp]

variable (G : ℕ → Draw → ℕ → ℕ → ℝ → ℝ) (o : ℝ) (t0 t1 t2 un : ℕ)

def walk (r : ℕ) (p : ℝ) (u : ℕ) (e : Draw) : ℝ :=
  if u < t0 then G 0 e 0 (r / 2) (p * (t0 + t1 + t2 : ℕ) / t0)
  else if u < t0 + t1 then G 1 e 0 (r / 2) (p * (t0 + t1 + t2 : ℕ) / t1) else p * (t0 + t1 + t2 : ℕ) / t2 * o

def body (d : Draw) (m r : ℕ) (p : ℝ) : ℝ :=
  let w := walk G o t0 t1 t2 r p (randint (part d 0) 0 (t0 + t1 + t2)) (part d 1)
  let x := p * (t0 + t1 + t2 : ℕ) / un
  if m = 0 then w
  else if m = 1 then
    if x < thr then x + log (1 - x + w)
    else p * o + ((if t0 = 0 then 0 else G 0 (part d 0) 1 (r / 2) p) + if t1 = 0 then 0 else G 1 (part d 1) 1 (r / 2) p)
  else p * o / (2 ^ (m - 1) : ℕ) + G (r % 2) d (m - 1) (r / 2) p

lemma Spec.body {v : ℕ → ℝ} {O : ℝ} (h : ∀ b, Spec (G b) (v b)) (ho : 0 ≤ o) (hO : o ≤ O) (ht : 0 < t2) :
    Spec (body G o t0 t1 t2 un) (v 0 + v 1 + O) := by
  have v0 (b : ℕ) : 0 ≤ v b := by simpa using ((h b).path 0 1 zero_le_one).nonneg
  have pos (r u : ℕ) {p : ℝ} (hp : 0 ≤ p) (e : Draw) : 0 ≤ walk G o t0 t1 t2 r p u e := by
    unfold walk; split_ifs
    --> h✝ : u < t0  ⊢ 0 ≤ G 0 e 0 (r / 2) (p * ↑(t0 + t1 + t2) / ↑t0)
    exacts [(h 0).pos _ _ (by positivity) _, (h 1).pos _ _ (by positivity) _, by positivity]
  have path (r : ℕ) (p : ℝ) (hp : 0 ≤ p) :
      EL (fun d => walk G o t0 t1 t2 r p (randint (part d 0) 0 (t0 + t1 + t2)) (part d 1)) (p * (v 0 + v 1 + O)) := by
    refine (EL.bind (n := t0 + t1 + t2) (by omega) (f := walk G o t0 t1 t2 r p) (b := fun u => (t0 + t1 + t2 : ℕ) *
      (p * if u < t0 then v 0 / t0 else if u < t0 + t1 then v 1 / t1 else o / t2)) fun u => ?_).mono (fun _ => le_rfl) ?_
    --> u : ℕ
    --> ⊢ EL (walk G o t0 t1 t2 r p u) (↑(t0 + t1 + t2) * (p * if u < t0 then v 0 / ↑t0 else if u < t0 + t1 then v 1 / ↑t1 else o / ↑t2))
    · unfold walk; split_ifs
      --> h✝ : u < t0
      --> ⊢ EL (fun e => G 0 e 0 (r / 2) (p * ↑(t0 + t1 + t2) / ↑t0)) (↑(t0 + t1 + t2) * (p * (v 0 / ↑t0)))
      · exact ((h 0).path _ _ (by positivity)).mono (fun _ => le_rfl) (le_of_eq (by ring))
      --> h✝¹ : ¬u < t0;  h✝ : u < t0 + t1
      --> ⊢ EL (fun e => G 1 e 0 (r / 2) (p * ↑(t0 + t1 + t2) / ↑t1)) (↑(t0 + t1 + t2) * (p * (v 1 / ↑t1)))
      · exact ((h 1).path _ _ (by positivity)).mono (fun _ => le_rfl) (le_of_eq (by ring))
      --> h✝¹ : ¬u < t0;  h✝ : ¬u < t0 + t1
      --> ⊢ EL (fun e => p * ↑(t0 + t1 + t2) / ↑t2 * o) (↑(t0 + t1 + t2) * (p * (o / ↑t2)))
      · exact (EL.const (by positivity)).mono (fun _ => le_rfl) (le_of_eq (by ring))
    --> ⊢ ∑ r ∈ range (t0 + t1 + t2), 1 / ↑(t0 + t1 + t2) * (↑(t0 + t1 + t2) * (p * if r < t0 then v 0 / ↑t0 else if r < t0 + t1 then v 1 / ↑t1 else o / ↑t2)) ≤ p * (v 0 + v 1 + O)
    have e (t : ℕ) {x : ℝ} (hx : 0 ≤ x) {f : ℕ → ℝ} (hf : ∀ u < t, f u = x / t) : ∑ u ∈ range t, f u ≤ x := by
      rw [sum_congr rfl fun u hu => hf u (mem_range.1 hu)]
      --> ⊢ ∑ u ∈ range t, x / ↑t ≤ x
      by_cases t = 0 <;> simp [mul_div_cancel₀, *]
    simp only [one_div, inv_mul_cancel_left₀ (by positivity : ((t0 + t1 + t2 : ℕ) : ℝ) ≠ 0), ← mul_sum]
    --> ⊢ (p * ∑ i ∈ range (t0 + t1 + t2), if i < t0 then v 0 / ↑t0 else if i < t0 + t1 then v 1 / ↑t1 else o / ↑t2) ≤ p * (v 0 + v 1 + O)
    rw [sum_range_add, sum_range_add]
    --> ⊢ p * (((∑ x ∈ range t0, if x < t0 then v 0 / ↑t0 else if x < t0 + t1 then v 1 / ↑t1 else o / ↑t2) + ∑ x ∈ range t1, if t0 + x < t0 then v 0 / ↑t0 else if t0 + x < t0 + t1 then v 1 / ↑t1 else o / ↑t2) + ∑ x ∈ range t2, if t0 + t1 + x < t0 then v 0 / ↑t0 else if t0 + t1 + x < t0 + t1 then v 1 / ↑t1 else o / ↑t2) ≤ p * (v 0 + v 1 + O)
    gcongr
    --> ⊢ (∑ x ∈ range t0, if x < t0 then v 0 / ↑t0 else if x < t0 + t1 then v 1 / ↑t1 else o / ↑t2) ≤ v 0
    exacts [e _ (v0 0) fun u hu => by simp [hu], e _ (v0 1) fun u hu => by simp [hu],
      (e _ ho fun u hu => by simp [add_assoc]).trans hO]
  have tree (r : ℕ) (p : ℝ) (hp : 0 ≤ p) : EL (fun d => exp (Ins.body G o t0 t1 t2 un d 1 r p)) (exp (p * (v 0 + v 1 + O))) := by
    simp only [Ins.body, one_ne_zero, if_false, if_true]
    --> ⊢ EL (fun d => rexp (if p * ↑(t0 + t1 + t2) / ↑un < thr then p * ↑(t0 + t1 + t2) / ↑un + log (1 - p * ↑(t0 + t1 + t2) / ↑un + walk G o t0 t1 t2 r p (randint (part d 0) 0 (t0 + t1 + t2)) (part d 1)) else p * o + ((if t0 = 0 then 0 else G 0 (part d 0) 1 (r / 2) p) + if t1 = 0 then 0 else G 1 (part d 1) 1 (r / 2) p))) (rexp (p * (v 0 + v 1 + O)))
    generalize p * (t0 + t1 + t2 : ℕ) / un = x
    --> x : ℝ  ⊢ EL (fun d => rexp (if x < thr then x + log (1 - x + …) else …)) (rexp (p * (v 0 + v 1 + O)))
    by_cases hx : x < thr <;> simp only [hx, if_true, if_false, exp_add]
    --> hx : x < thr  ⊢ EL (fun d => rexp x * rexp (log …)) (rexp (p * (v 0 + v 1 + O)))
    · have : 0 < 1 - x := by unfold thr at hx; /-> hx : x < 17e-3 -/ linarith
      refine (((EL.const this.le).add (path r p hp)).mul (exp_pos x).le).mono (fun d => ?_) ?_
      --> d : Draw
      --> ⊢ … ≤ rexp x * (1 - x + walk G o t0 t1 t2 r p (randint (part d 0) 0 (t0 + t1 + t2)) (part d 1))
      · rw [exp_log (add_pos_of_pos_of_nonneg this (pos _ _ hp _))]
      --> ⊢ rexp x * (1 - x + p * (v 0 + v 1 + O)) ≤ rexp (p * (v 0 + v 1 + O))
      · rw [← le_div_iff₀' (exp_pos x), ← exp_sub]; /-> ⊢ 1 - x + p * (v 0 + v 1 + O) ≤ rexp (p * (v 0 + v 1 + O) - x) -/ linarith [add_one_le_exp (p * (v 0 + v 1 + O) - x)]
    --> hx : ¬x < thr
    --> ⊢ EL (fun d => rexp (p * o) * (rexp … * rexp (if t1 = 0 then 0 else G 1 (part d 1) 1 (r / 2) p))) (rexp (p * (v 0 + v 1 + O)))
    have e (t b : ℕ) : EL (fun d => exp (if t = 0 then 0 else G b d 1 (r / 2) p)) (exp (p * v b)) := by
      split
      --> h✝ : t = 0  ⊢ EL (fun d => rexp 0) (rexp (p * v b))
      exacts [(EL.const (exp_pos _).le).mono (fun _ => exp_le_exp.2 (mul_nonneg hp (v0 b))) le_rfl, (h b).tree _ _ hp]
    refine (((e t0 0).two (e t1 1) fun _ => (exp_pos _).le).mul (exp_pos (p * o)).le).mono (fun _ => le_rfl) ?_
    --> ⊢ rexp (p * o) * (rexp (p * v 0) * rexp (p * v 1)) ≤ rexp (p * (v 0 + v 1 + O))
    simp only [← exp_add, exp_le_exp]; /-> ⊢ p * o + (p * v 0 + p * v 1) ≤ p * (v 0 + v 1 + O) -/ nlinarith
  refine ⟨fun r p hp d => pos r _ hp _, path, tree, ?_⟩
  --> ⊢ ∀ (f : ℕ) (p : ℝ), 0 ≤ p → ∃ t, (∀ (r : ℕ), EL (fun d => rexp (Ins.body G o t0 t1 t2 un d (f + 1) r p)) (rexp (t r))) ∧ ∑ r ∈ range (2 ^ f), t r = p * (v 0 + v 1 + O)
  rintro (_ | f) p hp
  --> p : ℝ;  hp : 0 ≤ p
  --> ⊢ ∃ t, (∀ (r : ℕ), EL (fun d => rexp (Ins.body G o t0 t1 t2 un d (0 + 1) r p)) (rexp (t r))) ∧ ∑ r ∈ range (2 ^ 0), t r = p * (v 0 + v 1 + O)
  · exact ⟨_, fun r => tree r p hp, by simp⟩
  --> f : ℕ;  p : ℝ;  hp : 0 ≤ p
  --> ⊢ ∃ t, (∀ (r : ℕ), EL (fun d => rexp (Ins.body G o t0 t1 t2 un d (f + 1 + 1) r p)) (rexp (t r))) ∧ ∑ r ∈ range (2 ^ (f + 1)), t r = p * (v 0 + v 1 + O)
  choose t h1 h2 using fun b => (h b).top f p hp
  --> t : ℕ → ℕ → ℝ;  h1 : ∀ (b r : ℕ), EL (fun d => rexp (G b d (f + 1) r p)) (rexp (t b r))
  --> h2 : ∀ (b : ℕ), ∑ r ∈ range (2 ^ f), t b r = p * v b
  refine ⟨fun r => p * O / 2 ^ (f + 1) + t (r % 2) (r / 2), fun r => ?_, ?_⟩
  --> r : ℕ  ⊢ EL … (rexp ((fun r => p * O / 2 ^ (f + 1) + t (r % 2) (r / 2)) r))
  · refine ((h1 (r % 2) (r / 2)).mul (exp_pos (p * O / 2 ^ (f + 1))).le).mono (fun d => ?_) (exp_add _ _).ge
    --> d : Draw  ⊢ … ≤ rexp (p * O / 2 ^ (f + 1)) * rexp (G (r % 2) d (f + 1) (r / 2) p)
    simp [Ins.body, ← exp_add]; /-> ⊢ p * o / 2 ^ (f + 1) ≤ p * O / 2 ^ (f + 1) -/ gcongr
  --> ⊢ ∑ r ∈ range (2 ^ (f + 1)), (fun r => p * O / 2 ^ (f + 1) + t (r % 2) (r / 2)) r = p * (v 0 + v 1 + O)
  · have (i : ℕ) : (2 * i + 1) / 2 = i := by omega
    rw [sum_add_distrib, sum_const, pow_succ', sum_two]
    --> ⊢ #(range (2 * 2 ^ f)) • (p * O / 2 ^ (f + 1)) + ∑ i ∈ range (2 ^ f), (t ((2 * i + 0) % 2) ((2 * i + 0) / 2) + t ((2 * i + 1) % 2) ((2 * i + 1) / 2)) = p * (v 0 + v 1 + O)
    simp [sum_add_distrib, this, h2]; field_simp; /-> ⊢ p * (2 * 2 ^ f * O + 2 ^ (f + 1) * (v 0 + v 1)) = p * 2 ^ (f + 1) * (v 0 + v 1 + O) -/ ring

end Ins

end
end

section -- L.Main


noncomputable section
namespace Ins
open Finset Real Numerics Chance

def ap {α : Type} (f : ℕ → ℕ → ℕ → ℕ → ℕ → ℕ → ℕ → ℕ → ℕ → ℕ → ℕ → ℕ → ℕ → ℕ → ℕ → ℕ → ℕ → ℕ → ℕ → ℕ → ℕ → ℕ → ℕ → ℕ → ℕ → ℕ → ℕ → ℕ → ℕ → ℕ → ℕ → ℕ → ℕ → ℕ → ℕ → ℕ → ℕ → ℕ → ℕ → ℕ → ℕ → ℕ → ℕ → ℕ → ℕ → ℕ → ℕ → ℕ → ℕ → ℕ → ℕ → ℕ → α) (N : Cnt) : α :=
  f (N 0 false false) (N 0 false true) (N 0 true false) (N 0 true true) (N 1 false false) (N 1 false true) (N 1 true false) (N 1 true true) (N 2 false false) (N 2 false true) (N 2 true false) (N 2 true true) (N 3 false false) (N 3 false true) (N 3 true false) (N 3 true true) (N 4 false false) (N 4 false true) (N 4 true false) (N 4 true true) (N 5 false false) (N 5 false true) (N 5 true false) (N 5 true true) (N 6 false false) (N 6 false true) (N 6 true false) (N 6 true true) (N 7 false false) (N 7 false true) (N 7 true false) (N 7 true true) (N 8 false false) (N 8 false true) (N 8 true false) (N 8 true true) (N 9 false false) (N 9 false true) (N 9 true false) (N 9 true true) (N 10 false false) (N 10 false true) (N 10 true false) (N 10 true true) (N 11 false false) (N 11 false true) (N 11 true false) (N 11 true true) (N 12 false false) (N 12 false true) (N 12 true false) (N 12 true true)

def kid (n s c w : ℕ) (N : Cnt) (b : ℕ) (e : Draw) (m r : ℕ) (p : ℝ) : ℝ :=
  if n = 0 then 0
  else if kind s (N 0 false false + N 0 false true) = 1 then
    ap (go (n - 1) e m r (p * wr c b) (V (55 * s + b)) (nx c b) (2 * w + (w + b) % 2)) (shiftN N)
  else ap (go (n - 1) e m r (p * we) (V (55 * s + b)) c w) (emitN 12 w (w + 1 + b) N)

lemma go_eq (n s c w : ℕ) (N : Cnt) : (fun d m r p => ap (go n d m r p s c w) N) =
    body (kid n s c w N) (if kind s (N 0 false false + N 0 false true) = 1 then 0 else ap inc N)
    (ap (hint 0 (ap kmin N) s c w) N) (ap (hint 1 (ap kmin N) s c w) N) (ap (here (ap kmin N) s) N + 1) (unit (ap kmin N)) := by
  ext d m r p
  --> d : Draw;  m r : ℕ;  p : ℝ
  --> ⊢ ap (go n d m r p s c w) N = body (kid n s c w N) … (ap (hint 0 (ap kmin N) s c w) N) (ap (hint 1 (ap kmin N) s c w) N) (ap (here (ap kmin N) s) N + 1) (unit (ap kmin N)) d m r p
  rw [ap, go]
  rfl

def accs (N : Cnt) : ℕ → ℝ
  | 0 => 0
  | k + 1 => acc k (N (k + 1) false false) (N (k + 1) false true) (N k true false) (N k true true) (accs N k)

lemma en_eq (a b : ℕ) : en a b = ent a b := by
  have (a : ℕ) : xlt a = -negMulLog a := by unfold xlt; /-> ⊢ (if a = 0 then 0 else ↑a * log ↑a) = -(↑a).negMulLog -/ split <;> simp [negMulLog, *]
  unfold en; split
  --> h✝ : a = 0 ∨ b = 0  ⊢ 0 = ent ↑a ↑b
  · rcases ‹_ ∨ _› with h | h <;> simp [h]
  --> h✝ : ¬(a = 0 ∨ b = 0)  ⊢ xlt (a + b) - xlt a - xlt b = ent ↑a ↑b
  · simp [this, ent]; /-> ⊢ -(↑a + ↑b).negMulLog + (↑a).negMulLog + (↑b).negMulLog = (↑a).negMulLog + (↑b).negMulLog - (↑a + ↑b).negMulLog -/ ring

lemma accs_le (N : Cnt) (k : ℕ) : 0 ≤ accs N k ∧ accs N k ≤ incN k N := by
  induction k with
  --> ⊢ 0 ≤ accs N 0 ∧ accs N 0 ≤ incN 0 N
  | zero => simp [accs, incN]
  | succ k ih =>
    --> ih : 0 ≤ accs N k ∧ accs N k ≤ incN k N  ⊢ 0 ≤ accs N (k + 1) ∧ accs N (k + 1) ≤ incN (k + 1) N
    have := mul_nonneg (by positivity : (0 : ℝ) ≤ (4 / 49) ^ k / 14)
      (gain0 (N (k + 1) false false) (N (k + 1) false true) (N k true false) (N k true true))
    --> this : 0 ≤ (4 / 49) ^ k / 14 * gain (N (k + 1) false false) (N (k + 1) false true) (N k true false) (N k true true)
    rw [incN, sum_range_succ, ← incN]
    --> ⊢ 0 ≤ accs N (k + 1) ∧ accs N (k + 1) ≤ incN k N + (4 / 49) ^ k / 14 * gain (N (k + 1) false false) (N (k + 1) false true) (N k true false) (N k true true)
    simp only [accs, acc, en_eq, wt, gain, Nat.cast_add] at this ⊢
    --> this : 0 ≤ (4 / 49) ^ k / 14 * (ent (↑(N (k + 1) false false) + ↑(N k true false)) (↑(N (k + 1) false true) + ↑(N k true true)) - ent ↑(N (k + 1) false false) ↑(N (k + 1) false true) - ent ↑(N k true false) ↑(N k true true))
    --> ⊢ (long)
    split <;> constructor <;> linarith

lemma go_spec (n s c w : ℕ) (N : Cnt) : ∃ v, Spec (fun d m r p => ap (go n d m r p s c w) N) v ∧ Good src 12 (n + 1) c w N v := by
  induction n using Nat.strong_induction_on generalizing s c w N with | _ n ih
  --> ih : ∀ m < n, ∀ (s c w : ℕ) (N : Cnt), ∃ v, Spec (fun d m_1 r p => ap (go m d m_1 r p s c w) N) v ∧ Good src 12 (m + 1) c w N v
  have (s c w : ℕ) (N : Cnt) : ∃ v, Spec (fun d m r p => if n = 0 then 0 else ap (go (n - 1) d m r p s c w) N) v ∧
      Good src 12 n c w N v := by
    rcases n with _ | n
    --> ih : ∀ m < 0, ∀ (s c w : ℕ) (N : Cnt), ∃ v, Spec (fun d m_1 r p => ap (go m d m_1 r p s c w) N) v ∧ Good src 12 (m + 1) c w N v
    --> ⊢ ∃ v, Spec (fun d m r p => if 0 = 0 then 0 else ap (go (0 - 1) d m r p s c w) N) v ∧ Good src 12 0 c w N v
    · exact ⟨0, Spec.zero, Good.zero⟩
    --> ih : ∀ m < n + 1, …
    --> ⊢ ∃ v, Spec (fun d m r p => if n + 1 = 0 then 0 else ap (go (n + 1 - 1) d m r p s c w) N) v ∧ Good src 12 (n + 1) c w N v
    · exact ih n (by omega) s c w N
  choose v h1 h2 using this
  --> v : ℕ → ℕ → ℕ → Cnt → ℝ
  --> h1 : ∀ (s c w : ℕ) (N : Cnt), Spec (fun d m r p => if n = 0 then 0 else ap (go (n - 1) d m r p s c w) N) (v s c w N)
  --> h2 : ∀ (s c w : ℕ) (N : Cnt), Good src 12 n c w N (v s c w N)
  rw [go_eq]
  --> ⊢ ∃ v, Spec (body (kid n s c w N) (if kind s (N 0 false false + N 0 false true) = 1 then 0 else ap inc N) (ap (hint 0 (ap kmin N) s c w) N) (ap (hint 1 (ap kmin N) s c w) N) (ap (here (ap kmin N) s) N + 1) (unit (ap kmin N))) v ∧ Good src 12 (n + 1) c w N v
  unfold kid
  by_cases h : kind s (N 0 false false + N 0 false true) = 1 <;> simp only [h, if_true, if_false]
  --> h : kind s (N 0 false false + N 0 false true) = 1
  --> ⊢ ∃ v, Spec (body (fun b e m r p => if n = 0 then 0 else ap (go (n - 1) e m r (p * wr c b) (V (55 * s + b)) (nx c b) (2 * w + (w + b) % 2)) (shiftN N)) 0 (ap (hint 0 (ap kmin N) s c w) N) (ap (hint 1 (ap kmin N) s c w) N) (ap (here (ap kmin N) s) N + 1) (unit (ap kmin N))) v ∧ Good src 12 (n + 1) c w N v
  · refine ⟨_, Spec.body _ _ _ _ _ _ (fun b => (h1 _ _ _ _).scale (c := wr c b) (by unfold wr pr; /-> b : ℕ  ⊢ 0 ≤ 49 / 4 * (↑(T (2 * c + b)) / ↑(T (2 * c) + T (2 * c + 1))) -/ positivity))
      le_rfl le_rfl (Nat.succ_pos _), ?_⟩
    --> ⊢ Good src 12 (n + 1) c w N (wr c 0 * v (V (55 * s + 0)) (nx c 0) (2 * w + (w + 0) % 2) (shiftN N) + wr c 1 * v (V (55 * s + 1)) (nx c 1) (2 * w + (w + 1) % 2) (shiftN N) + 0)
    rw [add_zero]
    --> ⊢ Good src 12 (n + 1) c w N (… + …)
    exact Good.read (h2 _ _ _ _) (h2 _ _ _ _)
  --> h : ¬kind s (N 0 false false + N 0 false true) = 1
  --> ⊢ ∃ v, Spec (body (fun b e m r p => if n = 0 then 0 else ap (go (n - 1) e m r (p * we) (V (55 * s + b)) c w) (emitN 12 w (w + 1 + b) N)) (ap inc N) (ap (hint 0 (ap kmin N) s c w) N) (ap (hint 1 (ap kmin N) s c w) N) (ap (here (ap kmin N) s) N + 1) (unit (ap kmin N))) v ∧ Good src 12 (n + 1) c w N v
  · exact ⟨_, Spec.body _ (accs N 12) _ _ _ _ (fun b => (h1 _ _ _ _).scale (c := we) (by unfold we; /-> b : ℕ  ⊢ 0 ≤ 1 / 14 -/ positivity))
      (accs_le N 12).1 (accs_le N 12).2 (Nat.succ_pos _), Good.emit (h2 _ _ _ _) (h2 _ _ _ _)⟩

lemma ap_root (f : ℕ → ℕ → ℕ → ℕ → ℕ → ℕ → ℕ → ℕ → ℕ → ℕ → ℕ → ℕ → ℕ → ℕ → ℕ → ℕ → ℕ → ℕ → ℕ → ℕ → ℕ → ℕ → ℕ → ℕ → ℕ → ℕ → ℕ → ℕ → ℕ → ℕ → ℕ → ℕ → ℕ → ℕ → ℕ → ℕ → ℕ → ℕ → ℕ → ℕ → ℕ → ℕ → ℕ → ℕ → ℕ → ℕ → ℕ → ℕ → ℕ → ℕ → ℕ → ℕ → ℝ) :
    ap f rootN = f … (52 numbers)  := id rfl

lemma Spec.test {G : Draw → ℕ → ℕ → ℝ → ℝ} {v F l : ℝ} (h : Spec G v) (hl : 0 < l) (f : ℕ) {P : Draw → Prop}
    (hP : 1 / 10 ^ 9 < law.real {d | P d})
    (h1 : ∀ d, P d → F ≤ 7 / 8 * (∑ r ∈ range (2 ^ f), G (part d r) (f + 1) r l - log (10 ^ 9 : ℕ)) / l) : F ≤ 7 / 8 * v := by
  obtain ⟨t, h3, h4⟩ := h.top f l hl.le
  --> t : ℕ → ℝ;  h3 : ∀ (r : ℕ), EL (fun d => rexp (G d (f + 1) r l)) (rexp (t r))
  --> h4 : ∑ r ∈ range (2 ^ f), t r = l * v
  have := (EL.prod (s := range (2 ^ f)) h3 fun _ _ => (exp_pos _).le).markov (s := {d | P d})
    (exp_pos (8 / 7 * F * l + log (10 ^ 9 : ℕ))).le fun d hd => by
      --> d : Draw;  hd : d ∈ {d | P d}
      --> ⊢ rexp (8 / 7 * F * l + log ↑(10 ^ 9)) ≤ ∏ i ∈ range (2 ^ f), rexp (G (part d i) (f + 1) i l)
      have := (le_div_iff₀ hl).1 (h1 d hd)
      --> this : F * l ≤ 7 / 8 * (∑ r ∈ range (2 ^ f), G (part d r) (f + 1) r l - log ↑(10 ^ 9))
      rw [← exp_sum, exp_le_exp]
      --> ⊢ 8 / 7 * F * l + log ↑(10 ^ 9) ≤ ∑ x ∈ range (2 ^ f), G (part d x) (f + 1) x l
      linarith
  --> this : rexp (8 / 7 * F * l + log ↑(10 ^ 9)) * law.real {d | P d} ≤ ∏ i ∈ range (2 ^ f), rexp (t i)
  grw [← hP] at this
  --> this : rexp (8 / 7 * F * l + log ↑(10 ^ 9)) * (1 / 10 ^ 9) < ∏ i ∈ range (2 ^ f), rexp (t i)
  rw [← exp_sum, h4, exp_add, exp_log (by norm_num), mul_assoc] at this
  --> this : rexp (8 / 7 * F * l) * (↑(10 ^ 9) * (1 / 10 ^ 9)) < rexp (l * v)
  norm_num at this
  --> this : 8 / 7 * F * l < l * v
  nlinarith

lemma F_le (h : Facts) : ∃ N, ∀ n, N ≤ n → F ≤ src.st fun c => src.av n c fun x => amb (integ false x) := by
  obtain ⟨v, h1, h2⟩ := go_spec fuel 1 1 0 rootN
  --> v : ℝ;  h1 : Spec (fun d m r p => ap (go fuel d m r p 1 1 0) rootN) v
  --> h2 : Good src 12 (fuel + 1) 1 0 rootN v
  refine ⟨_, fun n hn => le_trans ?_ ((h2.root hn).trans (src_av h _ _).ge)⟩
  --> n : ℕ;  hn : fuel + 1 ≤ n  ⊢ F ≤ 7 / 8 * v
  refine h1.test (l := lam) (by unfold lam; norm_num) forced h.2.2.2.2.1 fun d hd => ?_
  --> d : Draw;  hd : Passes d
  --> ⊢ F ≤ 7 / 8 * (∑ r ∈ range (2 ^ forced), ap (go fuel (part d r) (forced + 1) r lam 1 1 0) rootN - log ↑(10 ^ 9)) / lam
  simp -dsimp only [ap_root]
  --> ⊢ F ≤ 7 / 8 * (∑ x ∈ range (2 ^ forced), go fuel (part d x) (forced + 1) x lam … (55 numbers)  - log ↑(10 ^ 9)) / lam
  exact hd.1

theorem lower (h : Facts) : (HY + F - (25 / 8 * log 2 - 7 / 8 * log 7)) / log 2 ≤ value := by
  obtain ⟨N, hN⟩ := F_le h
  --> N : ℕ;  hN : ∀ (n : ℕ), N ≤ n → F ≤ src.st fun c => src.av n c fun x => amb (integ false x)
  refine le_trans ?_ (Src.rate_le (src_stat h) (J + 5) hN)
  --> ⊢ … ≤ (((src.st fun c => Src.br (J + 5 + 1) (src.B c)) + 1 / 8 * src.st fun c => Src.br (J + 5) (src.B c)) - (HS - F)) / log 2
  gcongr ?_ / _
  --> ⊢ HY + F - (25 / 8 * log 2 - 7 / 8 * log 7) ≤ … - (HS - F)
  linarith [E_le J, E_le (J + 1), h.2.2.2.1.1, HS_eq]

end Ins

theorem main : Facts → Lower (0.6017947780680) :=
  fun h => h.2.2.2.1.2.trans (Ins.lower h)

end
end
```

## Numerical facts for the upper bound

These assertions were checked in ball arithmetic. The proof assumes them, as the proposition `Facts` about exact real numbers, with their definitions in the namespace `Numerics`. A body of `...` stands for an array in the certificate.

```python
from chance import *
bits = 64

def vK() -> Nat: ...
K = vK()
def vNC() -> Nat: ...
NC = vNC()
def vNQ() -> Nat: ...
NQ = vNQ()
def vNGQ() -> Nat: ...
NGQ = vNGQ()
def vNX() -> Nat: ...
NX = vNX()
def vNN() -> Nat: ...
NN = vNN()
def vNY() -> Nat: ...
NY = vNY()
def vNS() -> Nat: ...
NS = vNS()
def vNCell() -> Nat: ...
NCell = vNCell()
def vNCoin() -> Nat: ...
NCoin = vNCoin()
def vNP() -> Nat: ...
NP = vNP()
def vNA() -> Nat: ...
NA = vNA()
def vNZ() -> Nat: ...
NZ = vNZ()
def vNM() -> Nat: ...
NM = vNM()
def vNG() -> Nat: ...
NG = vNG()
def vNU() -> Nat: ...
NU = vNU()
def vNCost() -> Nat: ...
NCost = vNCost()
def vN0() -> Nat: ...
N0 = vN0()
def vNO() -> Nat: ...
NO = vNO()
def vNE() -> Nat: ...
NE = vNE()
def vNK() -> Nat: ...
NK = vNK()
def vNR() -> Nat: ...
NR = vNR()
def vNV() -> Nat: ...
NV = vNV()
def vCL() -> Real: ...
CL = vCL()
def veta1() -> Real: ...
eta1 = veta1()
def vk0() -> Real: ...
k0 = vk0()
def vsig() -> Real: ...
sig = vsig()
def vthr() -> Real: ...
thr = vthr()
def vmu() -> Real: ...
mu = vmu()
def veps() -> Real: ...
eps = veps()
def vwmin() -> Real: ...
wmin = vwmin()

# Fixed point numbers: x stands for x - 9223367638808264704. A result above 18446735277616529408 signals a failure.
def mix(w: Nat, a: Nat, b: Nat) -> Nat:
    return a // 4294967296 * w + b // 4294967296 * (4294967296 - w) + (a % 4294967296 * w + b % 4294967296 * (4294967296 - w)) // 4294967296
def mix8(w: Nat, a: Nat, b: Nat) -> Nat:
    return a // 8 * w + b // 8 * (8 - w) + (a % 8 * w + b % 8 * (8 - w)) // 8
def sm(w: Nat, a: Nat) -> Nat:
    return mix(w, a, 18446735277616529408 - a)
def sg(s: Nat, a: Nat) -> Nat:
    return a if s == 0 else 18446735277616529408 - a
def plus(a: Nat, b: Nat) -> Nat:
    return a - (9223367638808264704 - b) + (b - 9223367638808264704)
def up(m: Nat, a: Nat) -> Nat:
    return 9223367638808264704 + m * (a - 9223367638808264704) - m * (9223367638808264704 - a)
def val(a: Nat) -> Real:
    return real(a) - 9223367638808264704
def wv(w: Nat) -> Real:
    return w / 2147483648 - 1
def carry(a: Nat, p0: Nat, p1: Nat, p2: Nat, s0: Nat, s1: Nat, s2: Nat) -> Nat:
    low = ((p0 + 144115188075855872 - 2147483648 * s0) // 2097152 + (p1 + 144115188075855872 - 2147483648 * s1)) // 512
    return (low // 4096 + p2 + 38280509859528704 - (2147483648 * s2 + 2097151 * a)) * 4096 + low % 4096
def join(a: Nat, b: Nat) -> Nat:
    return 18446735277616529409 if 18446735277616529408 < a or b < 4096 or a // 2 + b // 2 <= 4611683819404132352 else 2 * (a // 2 + b // 2 - 4611683819404132352) + (a % 2 + b % 2)
def dot(acc: Nat, w0: Nat, w1: Nat, w2: Nat, w3: Nat, x0: Nat, x1: Nat, x2: Nat, x3: Nat, x4: Nat, x5: Nat, x6: Nat, x7: Nat) -> Nat:
    return join(acc, carry(w0 % 4294967296 + w0 // 4294967296 + w1 % 4294967296 + w1 // 4294967296 + w2 % 4294967296 + w2 // 4294967296 + w3 % 4294967296 + w3 // 4294967296, w0 % 4294967296 * (x0 % 2097152) + w0 // 4294967296 * (x1 % 2097152) + w1 % 4294967296 * (x2 % 2097152) + w1 // 4294967296 * (x3 % 2097152) + w2 % 4294967296 * (x4 % 2097152) + w2 // 4294967296 * (x5 % 2097152) + w3 % 4294967296 * (x6 % 2097152) + w3 // 4294967296 * (x7 % 2097152), w0 % 4294967296 * (x0 // 2097152 % 2097152) + w0 // 4294967296 * (x1 // 2097152 % 2097152) + w1 % 4294967296 * (x2 // 2097152 % 2097152) + w1 // 4294967296 * (x3 // 2097152 % 2097152) + w2 % 4294967296 * (x4 // 2097152 % 2097152) + w2 // 4294967296 * (x5 // 2097152 % 2097152) + w3 % 4294967296 * (x6 // 2097152 % 2097152) + w3 // 4294967296 * (x7 // 2097152 % 2097152), w0 % 4294967296 * (x0 // 4398046511104) + w0 // 4294967296 * (x1 // 4398046511104) + w1 % 4294967296 * (x2 // 4398046511104) + w1 // 4294967296 * (x3 // 4398046511104) + w2 % 4294967296 * (x4 // 4398046511104) + w2 // 4294967296 * (x5 // 4398046511104) + w3 % 4294967296 * (x6 // 4398046511104) + w3 // 4294967296 * (x7 // 4398046511104), (x0 % 2097152) + (x1 % 2097152) + (x2 % 2097152) + (x3 % 2097152) + (x4 % 2097152) + (x5 % 2097152) + (x6 % 2097152) + (x7 % 2097152), (x0 // 2097152 % 2097152) + (x1 // 2097152 % 2097152) + (x2 // 2097152 % 2097152) + (x3 // 2097152 % 2097152) + (x4 // 2097152 % 2097152) + (x5 // 2097152 % 2097152) + (x6 // 2097152 % 2097152) + (x7 // 2097152 % 2097152), (x0 // 4398046511104) + (x1 // 4398046511104) + (x2 // 4398046511104) + (x3 // 4398046511104) + (x4 // 4398046511104) + (x5 // 4398046511104) + (x6 // 4398046511104) + (x7 // 4398046511104)))
def skip(acc: Nat, w0: Nat, w1: Nat, w2: Nat, w3: Nat, x0: Nat, x1: Nat, x2: Nat, x3: Nat, x4: Nat, x5: Nat, x6: Nat, x7: Nat) -> Nat:
    return acc if w0 == 9223372039002259456 and w1 == 9223372039002259456 and w2 == 9223372039002259456 and w3 == 9223372039002259456 else dot(acc, w0, w1, w2, w3, x0, x1, x2, x3, x4, x5, x6, x7)
def half(w: Nat, s: Nat) -> Nat:
    return w % 4294967296 if s == 0 else w // 4294967296
@table(64)
def pow2(i: Nat) -> Nat:
    return 2**i

# A window is K row symbols and NC chunks, numbered from its end. Chunk c turns gl(c) lanes into gl(c + 1), with random weights.
def ln(c: Nat) -> Nat: ...
def gl(c: Nat) -> Nat: ...
def sc(c: Nat, v: Nat) -> Nat: ...
def bd(c: Nat) -> Nat:
    return sum(ln(i) for i in range(c))
def wn(c: Nat) -> Nat:
    return gl(c) * 2**ln(c)
def wo(c: Nat) -> Nat:
    return sum(wn(i) for i in range(c))
H = bd(NC) + K
def th(t: Nat) -> Real: ...
def eta(t: Nat) -> Real: ...
def un(t: Nat) -> Nat: ...
def uv(t: Nat) -> Nat: ...
assert K == ln(NC + 1) + ln(NC) and N0 + 1 < H and H <= N0 + K + 1 and 0 < sig and 0 < CL and 0 < eta1 and 0 < mu and 0 <= wmin and 0 < eps and gl(NC) == 2 and 0 < thr and gl(0) == 1 and eta1 + (th(0) + eta(0) + (th(1) + eta(1))) == 1 and all(0 < th(t) and 0 < eta(t) and 0 < un(t) and 0 < uv(t) for t in range(3)) and all(0 < gl(c) for c in range(NC + 1))

# The score after c chunks is a sum of indicators of intervals. It bounds the expectation of the next score.
def lf(c: Nat) -> Real: ...
def LV(c: Nat, a: Nat, j: Nat) -> Real: ...
@table(NC + 1, 4, NM)
def lv(c: Nat, a: Nat, j: Nat) -> Real:
    return LV(c, a, j)
def MZ(i: Nat) -> Real: ...
@table(NG + 1)
def mz(i: Nat) -> Real:
    return MZ(i)
def mn(c: Nat) -> Nat: ...
def mq(a: Nat, c: Nat, k: Nat, i: Nat) -> Real: ...
def score(c: Nat, x: Real, y: Real, p: Real) -> Real:
    return lf(c) + sum(lv(c, 0, j) * (real(1) if lv(c, 1, j)**2 <= x and y <= lv(c, 2, j)**2 and (c < NC or p <= lv(c, 3, j)) else 0) for j in range(NM))
def hit(a: Real, b: Real, k: Nat, r: Nat) -> Real:
    return 0 if b < mz(r) else exp(-(max(a - mz(r + 1), 0) / mz(k + 1))) - (exp(-((b - mz(r)) / mz(k))) if 0 < mz(k) else 0)
def rate(x: Real, k: Nat) -> Real:
    return exp(x / mz(k)) if 0 < mz(k) else 0
def certify(c: Nat, k: Nat) -> Nat:
    @table(NM)
    def cap(j: Nat) -> Real:
        return 1 - exp(-((lv(c + 1, 3, j) + eps * (lv(c + 1, 2, j)**2 + eps + 1)) / mz(k))) if NC <= c + 1 and 0 < mz(k) else 1
    @table(2, NM)
    def left(s: Nat, j: Nat) -> Real:
        return s * max(lv(c + 1, 1, j) - eps, 0)**2
    @table(NM)
    def right(j: Nat) -> Real:
        return (lv(c + 1, 2, j) + eps)**2
    @table(2, NM)
    def fall(s: Nat, j: Nat) -> Real:
        return rate(-left(s, j), k + 1)
    @table(NM)
    def drop(j: Nat) -> Real:
        return rate(-right(j), k)
    @table(2, NG)
    def grow(i: Nat, r: Nat) -> Real:
        return rate(mz(r + i), k + i)
    @table(2, NG)
    def F(s: Nat, r: Nat) -> Real:
        return lf(c + 1) + sum(lv(c + 1, 0, j) * min(cap(j), 0 if right(j) < mz(r) else min(fall(s, j) * grow(1, r), 1) - drop(j) * grow(0, r)) for j in range(NM))
    def ok(i: Nat, a: Real, b: Real, e: Real, m: Real) -> Nat:
        return 1 if 0 <= e and all(F(min(mn(c) - i, 1), r) <= a + e * max(max(mz(r) - b, b - mz(r + 1)), 0)**2 for r in range(NG)) and lf(c + 1) <= a + e * max(mz(NG) - b, 0)**2 and a + e * (max(m - b, b - mz(i) + mz(k + 1))**2 + min(mz(k + 1), m) * m) <= (score(c, mz(i), mz(i + 1), 0) if i < mn(c) else lf(c)) else 0
    return 1 if all(i < k or ok(i, mq(0, c, k, i), mq(1, c, k, i), mq(2, c, k, i), mz(min(i + 1, mn(c))) - mz(k)) == 1 for i in range(mn(c) + 1)) else 0
rho = lf(0) + sum(lv(0, 0, j) * (real(1) if mu * sig < lv(0, 2, j)**2 else 0) for j in range(NM))
assert mz(0) == 0 and all(0 < mz(i + 1) for i in range(NG)) and all(0 <= lf(c) and all(0 <= lv(c, 0, j) and 0 <= lv(c, 1, j) and lv(c, 1, j) <= lv(c, 2, j) and (lv(c, 2, j) + eps)**2 < mz(NG) and 0 <= lv(c, 3, j) for j in range(NM)) for c in range(NC + 1)) and all(gl(c + 1) == 2 and 0 < mn(c) and mn(c) <= NG and all(wn(c) * (1 / 65536)**2 * mz(i) <= eps**2 for i in range(mn(c) + 1)) and all(certify(c, k) == 1 for k in range(mn(c))) for c in range(NC)) and show(rho)**NP / thr <= 1 / 10**9

# A column is a linear functional: qn known symbols qf, then the lane qi of qc chunks, of which the first began with the qp symbols qv.
def cls(q: Nat) -> Nat: ...
def CQ(k: Nat, a: Nat) -> Nat: ...
def qa(q: Nat, a: Nat) -> Nat:
    return CQ(cls(q), a)
def qc(q: Nat) -> Nat:
    return qa(q, 0)
def qp(q: Nat) -> Nat:
    return qa(q, 1)
def qn(q: Nat) -> Nat:
    return qa(q, 2)
def qi(q: Nat) -> Nat:
    return (q - qa(q, 3)) % gl(qc(q))
def qv(q: Nat) -> Nat:
    return (q - qa(q, 3)) // gl(qc(q)) % pow2(qp(q))
@table(NQ)
def qf(q: Nat) -> Nat:
    return (q - qa(q, 3)) // gl(qc(q)) // pow2(qp(q))
@table(NQ)
def dp(q: Nat) -> Nat:
    return bd(qc(q)) - qp(q) + qn(q)
# For the train (t = 0) and the decoder (t = 1), a column is of the kind 0: trivial, 1: read a symbol, 2: apply the weights.
def qk(t: Nat, q: Nat) -> Nat:
    return qa(q, 4 + t)
def qm(t: Nat, q: Nat) -> Nat:
    return qa(q, 6 + t)
def scl(t: Nat, q: Nat) -> Nat:
    return qa(q, 8 + t)
def qx(t: Nat, q: Nat, k: Nat) -> Nat:
    return qa(q, 10 + t) + (k if qk(t, q) == 2 else qi(q) + gl(qc(q)) * (qv(q) + pow2(qp(q)) * k if qn(q) == 0 else qf(q) // 2))
def ql(q: Nat) -> Nat:
    return ln(qc(q) - 1) - qp(q)
def qw(q: Nat) -> Nat:
    return gl(qc(q) - 1) * 2**ql(q)
def qs(q: Nat, b: Nat) -> Nat:
    return b if qn(q) == 0 else qf(q) % 2
def iscol(q: Nat, c: Nat, i: Nat, p: Nat, v: Nat, n: Nat, f: Nat) -> Nat:
    return 1 if q < NQ and qc(q) == c and qi(q) == i and qp(q) == p and qv(q) == v and qn(q) == n and qf(q) == f else 0
def child(t: Nat, q: Nat, k: Nat, d: Nat) -> Nat:
    return 1 if qx(t, q, k) < q and dp(q) == dp(qx(t, q, k)) + d and scl(t, q) == qm(t, q) * scl(t, qx(t, q, k)) else 0
assert all((qk(t, q) == 0 and qc(q) == 0 and qn(q) == 0 and scl(t, q) == 1) or (qk(t, q) == 1 and (t == 0 or qm(t, q) == 1) and (qn(q) != 0 or (qc(q) != 0 and ql(q) != 0 and qf(q) == 0)) and all(child(t, q, b, 1) == 1 and iscol(qx(t, q, b), qc(q), qi(q), qp(q) + (1 - qn(q)), qv(q) + 2**qp(q) * (b - qn(q)), qn(q) - 1, qf(q) // 2) == 1 for b in range(2))) or (qk(t, q) == 2 and qc(q) != 0 and qn(q) == 0 and qf(q) == 0 and 0 < qw(q) and all(child(t, q, k, 0) == 1 and iscol(qx(t, q, k), qc(q) - 1, k % gl(qc(q) - 1), 0, 0, ql(q), k // gl(qc(q) - 1)) == 1 for k in range(qw(q)))) for t in range(2) for q in range(NQ))

# Automata that read a word from its far end. The state s stands for the kc(s) sharp states from kl(s) on.
# The roots 0 and 1 give potentials that repair a few extreme words. The root 2 gives the reference chain for the output.
def kr(t: Nat) -> Nat: ...
def kl(s: Nat) -> Nat: ...
def kc(s: Nat) -> Nat: ...
def kx(s: Nat, b: Nat) -> Nat: ...
def kv(s: Nat) -> Real: ...
def kq(s: Nat) -> Nat: ...
def kb(s: Nat) -> Nat: ...
def kh(s: Nat, b: Nat) -> Real: ...
NT = kc(kr(2))
def pn(t: Nat, n: Nat, y: Nat) -> Nat:
    return kr(t) if n == 0 else kx(pn(t, n - 1, y // 2), y % 2)
def bern(w: Nat, b: Nat) -> Real:
    return w / 4294967296 if b == 0 else 1 - w / 4294967296
def pb(t: Nat) -> Nat: ...
assert all(kr(t) < NU and 0 < kc(kr(t)) and kx(kl(kr(t)), 0) == kl(kr(t)) and 2147483648 <= pb(t) and pb(t) < 4294967296 and all(kl(kr(t)) <= kl(kx(kr(t), b)) and kl(kx(kr(t), b)) + kc(kx(kr(t), b)) <= kl(kr(t)) + kc(kr(t)) for b in range(2)) for t in range(3)) and all(kx(s, b) < NU and all(kl(kx(s, b)) <= kx(kl(s) + i, b) and kx(kl(s) + i, b) < kl(kx(s, b)) + kc(kx(s, b)) and abs(kv(kl(s) + i)) <= 9 and (NT <= kl(s) + i or bern(kq(kl(s) + i), b) <= kh(s, b)) for i in range(kc(s))) for s in range(NU) for b in range(2)) and kl(kr(2)) == 0 and all(0 < kq(s) and kq(s) < 4294967296 and kb(s) < 2 and all(kb(kx(s, b)) == b for b in range(2)) for s in range(NT))
# Averages of cb(0, j) and of the entropy (j = NK + 1) under the chain, and the maximum and mean square of its density.
def cb(c: Nat, j: Nat, s: Nat) -> Real: ...
@table(NT, 2)
def qt(s: Nat, b: Nat) -> Real:
    return bern(kq(s), b)
@table(NK + 2, H + 1, NT)
def avg(j: Nat, n: Nat, s: Nat) -> Real:
    return sum(qt(s, b) * avg(j, n - 1, kx(s, b)) for b in range(2)) if n != 0 else cb(0, j, s) if j <= NK else sum(qt(s, b) * -log(qt(s, b)) for b in range(2))
@table(2, H + 1, NT)
def dmax(t: Nat, n: Nat, s: Nat) -> Real:
    return 1 if n == 0 else max(qt(s, 0) * dmax(t, n - 1, kx(s, 0)) / bern(pb(t), 0), qt(s, 1) * dmax(t, n - 1, kx(s, 1)) / bern(pb(t), 1))
@table(2, H + 1, NT)
def dchi(t: Nat, n: Nat, s: Nat) -> Real:
    return 1 if n == 0 else sum(qt(s, b)**2 * dchi(t, n - 1, kx(s, b)) / bern(pb(t), b) for b in range(2))
@table(2, H + 1, NV + 1, NT)
def davg(t: Nat, n: Nat, k: Nat, s: Nat) -> Real:
    return dmax(t, n, s) if k == 0 else sum(qt(s, b) * davg(t, n, k - 1, kx(s, b)) for b in range(2))
def CR(t: Nat, n: Nat) -> Real: ...
def CH(t: Nat, n: Nat) -> Real: ...
assert all(1 <= CR(t, n) and 1 <= CH(t, n) and all(davg(t, n, NV, s) <= CR(t, n) and dchi(t, n, s) <= CH(t, n) and 0 <= dchi(t, n, s) for s in range(NT)) for t in range(2) for n in range(H + 1))

# Covering a residual e on a word of row u by the outputs with fewer than k insertions.
def hi(n: Nat, y: Nat) -> Real:
    return 1 if n == 0 else kh(pn(2, n - 1, y // 2), y % 2) * hi(n - 1, y // 2)
def cnt(j: Nat) -> Real: ...
def om(u: Nat) -> Real: ...
def mg(u: Nat) -> Real: ...
# The row is cut into two more chunks. The index j is one more than the number of insertions.
def wt(c: Nat, v: Nat) -> Real:
    return real(sc(c, v))**2
def heap(n: Nat, x: Nat, w: Nat) -> Nat:
    return w if n == 0 else heap(n - 1, x // 2, x % 2 + 2 * w + 1)
def piece(c: Nat) -> Nat:
    @table(2**(ln(c) + 1), NK + 1, NT)
    def F(w: Nat, j: Nat, s: Nat) -> Real:
        d = (w - 1) % 2
        return cb(c + 1, j, s) if w == 0 else 0 if j == 0 else qt(s, d) * F((w - 1) // 2, j, kx(s, d)) + sum(qt(s, (d + b) % 2) * (qt(kx(s, (d + b) % 2), b) * F((w - 1) // 2, j - 1, kx(kx(s, (d + b) % 2), b))) for b in range(2))
    return 1 if all(wmin <= wt(c, v) and all(F(heap(ln(c), v, 0), j, s) <= wt(c, v) * cb(c, j, s) for j in range(NK + 1) for s in range(NT)) for v in range(2**ln(c))) else 0
assert all(piece(c) == 1 for c in range(NC + 2)) and all(all(cb(c, 0, s) == 0 for c in range(NC + 3)) and all(avg(j, NE, s) <= cnt(j) and cb(NC + 2, j, s) == (1 if j == 1 else 0) for j in range(NK + 1)) for s in range(NT))
@table(2**K, NK + 1)
def HW(u: Nat, k: Nat) -> Real:
    return wt(NC + 1, u % 2**ln(NC + 1)) * wt(NC, u // 2**ln(NC + 1)) * sum(cnt(k - i) for i in range(NK))
@table(H + 1, NK + 1)
def pk(n: Nat, k: Nat) -> Real:
    return 0 if k == 0 else 1 if n == 0 else 7 / 8 * pk(n - 1, k) + 1 / 8 * pk(n - 1, k - 1)
t1 = (NE + H + NK) / eta1
def lift(u: Nat, k: Nat, e: Real) -> Real:
    return log(1 + t1 * om(u) * e**2 / HW(u, k)) / t1
def grid(n: Nat, u: Nat, k: Nat, e: Real) -> Nat:
    f = mg(u) + lift(u, k, e) * pk(H, k)
    return 1 if sig < om(u) * wmin**NC * e**2 else 0 if n == 0 or NK < k or HW(u, k) <= 0 else grid(n - 1, u, k, f) if (1.0001 if k == 1 else 1.01) * e < f else grid(n - 1, u, k + 1, e)
assert all(0 < om(u) and 0 < mg(u) and grid(2000, u, 1, mg(u)) == 1 for u in range(2**K))

# Tensor trains: 0 is gamma, 3 is phi, 4 is kappa, 1 is their direct sum with a second, shifted kappa, and 2 is the transpose of phi.
# Level n has 8 nb coordinates and reads n symbols. Modes 0 and 1 are the matrices of the symbols, 2 and 3 their transposes,
# and 4 and 5 their even and odd parts.
def nb(t: Nat, n: Nat) -> Nat: ...
def NB(t: Nat) -> Nat: ...
def eo(p: Nat, n: Nat) -> Nat: ...
def et(p: Nat) -> Nat:
    return 3 if p == 0 else 0 if p == 1 else 4
def emb(p: Nat, n: Nat, i: Nat) -> Nat:
    return 0 if i == 0 else i + eo(p, n)
def co(t: Nat, n: Nat) -> Nat: ...
def CB(b: Nat, e: Nat) -> Nat: ...
def step(t: Nat, n: Nat, i: Nat) -> Nat: ...
# The entries are stored in runs, which have a step, a magnitude and a length, and are sorted by magnitude.
def RUN(a: Nat, u: Nat) -> Nat: ...
def CS(j: Nat) -> Nat: ...
@table(32 * NR)
def place(e: Nat) -> Nat:
    return 0 if e == 0 else place(e - 1) + (RUN(2, (e - 1) % NR) if RUN(1, (e - 1) % NR) == (e - 1) // NR else 0)
def raw(s: Nat, t: Nat, n: Nat, i: Nat, k: Nat) -> Nat:
    u = co(t, n) + i // nb(t, n) * 16 * nb(t, n - 1) + 2 * k + s
    e = place(RUN(1, u) * NR + u) + i % nb(t, n)
    z = CB(0, e) + 256 * CB(1, e) + 65536 * CB(2, e) + 16777216 * CB(3, e)
    a = (z + 1) // 2 * (step(t, n, i) * CS(RUN(0, u)) // 1024 + 1)
    return 2147483648 + a if z % 2 == 0 else 2147483648 - a
def core(s: Nat, t: Nat, n: Nat, i: Nat, k: Nat) -> Nat:
    return 2147483648 if i >= 8 * nb(t, n) or k >= 8 * nb(t, n - 1) else raw(s - 4, t, n, i, k) if s > 3 else raw(0, t, n, i, k) + raw(1, t, n, i, k) - 2147483648 if s % 2 == 0 else raw(0, t, n, i, k) + 2147483648 - raw(1, t, n, i, k)
def joint(s: Nat, t: Nat, n: Nat, i: Nat, k: Nat) -> Nat:
    p = 0 if t != 1 or i < eo(1, n) else 1 if i < eo(2, n) else 2 if i < eo(3, n) else 3
    return 2147483648 if (0 < k and k <= eo(p, n - 1)) or (0 < i and i <= eo(p, n)) else core(s, et(p) if t == 1 else t, n - p // 3, i - eo(p, n), k - eo(p, n - 1))
def PM(j: Nat, a: Nat) -> Nat: ...
def pm(e: Nat) -> Nat: ...
@table(256 * NO, 4)
def PK(e: Nat, j: Nat) -> Nat:
    m = pm(e // 256)
    s = PM(m, 0)
    t = PM(m, 1)
    n = PM(m, 2)
    i = (e - PM(m, 3)) // PM(m, 4)
    k = (e - PM(m, 3)) % PM(m, 4) * 8 + 2 * j
    return 0 if t == 1 and k >= 32 and (s < 2 or i > 0) and sum(1 if (eo(p, n - s // 2) <= i and k // 32 * 32 + 32 <= eo(p, n + s // 2 - 1)) or (i < eo(p, n - s // 2) and eo(p, n + s // 2 - 1) <= k // 32 * 32) else 0 for p in range(4)) > 0 else joint(s, t, n, k, i) + 4294967296 * joint(s, t, n, k + 1, i) if s // 2 == 1 else joint(s, t, n, i, k) + 4294967296 * joint(s, t, n, i, k + 1)
def po(e: Nat) -> Nat: ...
def row(s: Nat, t: Nat, n: Nat, i: Nat) -> Nat:
    w = po(30 * n + 6 * t + s)
    return w // 256 + w % 256 * i
def AN(s: Nat, t: Nat, n: Nat, i: Nat, k: Nat) -> Nat:
    r = row(s, t, n, i)
    return 2147483648 if PK(r + 4 * (k // 32), 0) == 0 else half(PK(r + k // 8, k % 8 // 2), k % 2)
def A(s: Nat, t: Nat, n: Nat, i: Nat, k: Nat) -> Real:
    return AN(s, t, n, i, k) / 1073741824 - 2
def ge(t: Nat, n: Nat) -> Nat: ...
def dist(a: Nat) -> Nat:
    return a - 2147483648 + (2147483648 - a)
assert all(0 < nb(t, n) and nb(t, n) <= NB(t) and nb(2, n) == nb(3, H - n) and all((t > 2 or n == 0 or nb(t, n - 1) * (1073741824 + sum(dist(AN(d, t, n, i, k)) for k in range(8 * nb(t, n - 1)))) + 1073741824 <= 1073741824 * ge(t, n)) and all((t > 1 or AN(2 + d, t, n, k, i) == AN(d, t, n, i, k)) and (t == 2 or i * n != 0 or AN(d, t, n, i, k) == (3221225472 if i + k == 0 else 2147483648)) and (t != 3 or ((n == 0 or AN(d, 2, H - n + 1, k, i) == AN(d, 3, n, i, k)) and AN(0, 3, n, i, k) + 2147483648 == AN(4, 3, n, i, k) + AN(5, 3, n, i, k) and AN(1, 3, n, i, k) + AN(5, 3, n, i, k) == AN(4, 3, n, i, k) + 2147483648)) for k in range(8 * nb(t, n - 1))) for d in range(2) for i in range(8 * nb(t, n))) for t in range(5) for n in range(H + 1))
def init(t: Nat, i: Nat) -> Nat: ...
assert all(8 * nb(et(p), n - p // 3) + eo(p, n) <= 8 * nb(1, n) and all(AN(d, 1, n, emb(p, n, i), k) == (AN(d, et(p), n - p // 3, i, k - eo(p, n - 1)) if emb(p, n - 1, k - eo(p, n - 1)) == k and k - eo(p, n - 1) < 8 * nb(et(p), n - p // 3 - 1) else 2147483648) for d in range(2) for i in range(8 * nb(et(p), n - p // 3)) for k in range(8 * nb(1, n - 1))) for p in range(4) for n in range(H + 1)) and all(AN(0, 4, H, 1, k) == AN(1, 4, H, 1, k) and A(0, 4, H, 1, k) == (1 if k == 1 else 0) for k in range(8 * nb(4, H - 1))) and all(val(init(0, i)) == uv(0) / 8 * (1 if i == 1 else 0) for i in range(8 * nb(0, H))) and all(val(init(1, i)) == uv(1) / 8 * sum((1 if p % 3 == 0 else -1) * (1 if i == emb(p, H, 1) else 0) for p in range(4)) for i in range(8 * nb(1, H)))

# The mean of the train t < 2 under the reference chain.
def d0(t: Nat) -> Real: ...
def mean(t: Nat) -> Nat:
    @table(NB(t) * (NT * (2 * H + 1)), 8)
    def V(e: Nat, j: Nat) -> Nat:
        def product(r: Nat, a: Nat, m: Nat) -> Nat:
            def sub(acc: Nat, k: Nat) -> Nat:
                x = r + k
                y = a + k
                return skip(acc, PK(x, 0), PK(x, 1), PK(x, 2), PK(x, 3), V(y, 0), V(y, 1), V(y, 2), V(y, 3), V(y, 4), V(y, 5), V(y, 6), V(y, 7)) if k < m and y < e else 18446735277616529409 if k < m else acc
            o = 9223367638808264704 // ((m + 3) // 4)
            return sum(o if PK(r + 4 * k, 0) == 0 else sub(sub(sub(sub(o, 4 * k), 4 * k + 1), 4 * k + 2), 4 * k + 3) for k in range((m + 3) // 4)) + 9223367638808264704 % ((m + 3) // 4)
        v = e // NB(t) // NT
        s = e // NB(t) % NT
        i = 8 * (e % NB(t)) + j
        def get(b: Nat) -> Nat:
            y = NB(t) * (NT * (v - 1) + kx(s, b)) + e % NB(t)
            return V(y, j) if y < e else 0
        return 9223367638808264704 if 8 * nb(t, H - (v + 1) // 2) <= i else init(t, i) if v == 0 else mix(kq(s), get(0), get(1)) if v % 2 == 0 else product(row(2 + kb(s), t, H - v // 2, i), NB(t) * (NT * (v - 1) + s), nb(t, H - v // 2))
    err = sum((nb(t, H - m) + 1) * (8 * nb(t, H - (m + 1)) * sqrt(CH(t, H - (m + 1)) * (576460752303423488 / un(t)))) for m in range(H))
    return 1 if all(V(e, j) <= 18446735277616529408 for e in range(NB(t) * (NT * (2 * H + 1))) for j in range(8)) and all((val(V(NB(t) * (NT * (2 * H) + s), 0)) + err) / uv(t) + (1 - t) * avg(NK + 1, H - 1, s) <= d0(t) for s in range(NT)) else 0

# Second order terms. The task g has a prefix tree for the train ts(g), and pays for the words of its class.
def ts(g: Nat) -> Nat: ...
def tc(t: Nat, u: Nat) -> Nat: ...
def nz(g: Nat) -> Nat: ...
def zi(g: Nat, v: Nat) -> Nat: ...
def claim(g: Nat) -> Real: ...
@table(NA, NZ + 1)
def zr(g: Nat, v: Nat) -> Nat:
    return 1 if v == 0 else zr(g, v - 1) + (2 if zi(g, v - 1) == 1 else 0)
def zfind(g: Nat, v: Nat, a: Nat, n: Nat) -> Nat:
    return a if n < 2 else zfind(g, v, a + n // 2 if zr(g, a + n // 2) <= v else a, n - n // 2)
@table(NA, 2 * NZ + 1)
def zb(g: Nat, w: Nat) -> Nat:
    return 3 * (w - 1) if w < 3 else 4 * ((w - 1) // 2 - zfind(g, (w - 1) // 2, 0, NZ)) - 2 + (w + 1) // 2 % 2
@table(NA, 2 * NZ + 1)
def zd(g: Nat, w: Nat) -> Nat:
    return 0 if w == 0 or 2 * nz(g) < w else zd(g, w - 1 - zb(g, w) // 2) + 1
@table(NA, 2 * NZ + 1)
def zw(g: Nat, w: Nat) -> Nat:
    return 0 if w == 0 or 2 * nz(g) < w else zw(g, w - 1 - zb(g, w) // 2) + pow2(zd(g, w) - 1) * (zb(g, w) % 2)
def zm(g: Nat, v: Nat) -> Nat:
    return zd(g, 2 * v + 1) - 1
def zu(g: Nat, v: Nat) -> Nat:
    return zw(g, 2 * v + 1) // 2
assert all(tc(t, u) < NA and ts(tc(t, u)) == t for t in range(3) for u in range(256)) and all(ts(g) < 3 and 0 <= claim(g) and zr(g, nz(g)) == nz(g) and zm(g, 0) == 0 and zu(g, 0) == 0 and all(zd(g, w) <= H for w in range(2 * nz(g) + 1)) and all(zu(g, v) < 2**zm(g, v) and (all(zm(g, zr(g, v) + b) == zm(g, v) + 1 and zu(g, zr(g, v) + b) == zu(g, v) + 2**zm(g, v) * b for b in range(2)) if zi(g, v) == 1 else (kc(pn(2, zm(g, v), zu(g, v))) == 1 and kc(pn(ts(g), zm(g, v), zu(g, v))) == 1 and all(zd(g, 2 * v + 1 + b) == zm(g, v) + 1 and zw(g, 2 * v + 1 + b) == b + 2 * zu(g, v) for b in range(2))) if zi(g, v) == 0 else ts(g) == 2 or (8 <= zm(g, v) and tc(ts(g), zu(g, v) % 256) != g)) for v in range(nz(g))) for g in range(NA))
@table(3, H + 1)
def pmin(t: Nat, n: Nat) -> Real:
    return bern(pb(t), 1)**n
@table(3, H + 1)
def rs(t: Nat, n: Nat) -> Real:
    return 8 * nb(t, n) * sqrt(576460752303423488 / un(t) / pmin(t, n))
@table(2, H + 1)
def ey(t: Nat, m: Nat) -> Real:
    return sum(nb(t, H - i) * rs(t, H - (i + 1)) for i in range(m))
def t2(t: Nat) -> Real:
    return (NV + (H - 1)) / eta(t)
def curve(x: Real) -> Real:
    return (exp(x) - 1 - x) / x**2
def price(t: Nat, n: Nat, c: Real, r: Real, a: Real, b: Real) -> Real:
    d = abs(c) + 1e-15
    s = a + (r + b / sqrt(pmin(t, n)) / (8 * th(t))) * b
    return CR(t, n) * b**2 / (8 * th(t)) + t2(t) * curve(t2(t) * (d + s / sqrt(pmin(t, n))) + 0.001) * (d + sqrt(CR(t, n)) * s)**2
def settle(t: Nat, m: Nat, u: Nat, x0: Nat, x1: Nat, va: Real, vb: Real) -> Real:
    s = kl(pn(t, m, u))
    w = kl(pn(2, m, u))
    f0 = val(x0) / uv(t) - (1 - t) * log(qt(w, 0)) - d0(t)
    f1 = val(x1) / uv(t) - (1 - t) * log(qt(w, 1)) - d0(t)
    e0 = qt(w, 0) * exp((f0 + kv(kx(s, 0)) - kv(s)) / th(t))
    e1 = qt(w, 1) * exp((f1 + kv(kx(s, 1)) - kv(s)) / th(t))
    r = abs(e0 / (e0 + e1) - qt(w, 0))
    n = H - (m + 1)
    def widen(v: Real) -> Real:
        return (v + (ey(t, m + 1) + rs(t, n))) / uv(t)
    return hi(m, u) * (price(t, n, th(t) * log(e0 + e1), r, widen(sqrt(va)), 2 * widen(sqrt(vb))) + r * (2 * widen(sqrt((CH(t, n) - 0.997) * vb))) + max(th(t) * log(e0 + e1) - (qt(w, 0) * f0 + qt(w, 1) * f1), 2 * th(t) * r**2))
def lam(k: Nat, n: Nat) -> Real: ...
# A triangular matrix with the same quadratic form and first row as a symmetric one.
def tri(h: Nat, i: Nat, x: Nat) -> Nat:
    return x if h == 0 or i == 0 or h == i else 9223367638808264704 if h < i else 2 * (x - 4611683819404132352)
def task(g: Nat, t: Nat) -> Nat:
    @table(NB(t) * (8 * NB(t) * (3 * H + 1)), 8)
    def G(e: Nat, j: Nat) -> Nat:
        def product(r: Nat, a: Nat, m: Nat) -> Nat:
            def sub(acc: Nat, k: Nat) -> Nat:
                x = r + k
                y = a + k
                return skip(acc, PK(x, 0), PK(x, 1), PK(x, 2), PK(x, 3), G(y, 0), G(y, 1), G(y, 2), G(y, 3), G(y, 4), G(y, 5), G(y, 6), G(y, 7)) if k < m and y < e else 18446735277616529409 if k < m else acc
            o = 9223367638808264704 // ((m + 3) // 4)
            return sum(o if PK(r + 4 * k, 0) == 0 else sub(sub(sub(sub(o, 4 * k), 4 * k + 1), 4 * k + 2), 4 * k + 3) for k in range((m + 3) // 4)) + 9223367638808264704 % ((m + 3) // 4)
        v = e // NB(t) // (8 * NB(t))
        h = e // NB(t) % (8 * NB(t))
        i = 8 * (e % NB(t)) + j
        n = (v + 2) // 3
        def get(y: Nat) -> Nat:
            return G(y, h % 8) if y < e else 0
        def term(d: Nat, a: Nat, s: Nat, b: Nat) -> Nat:
            return product(row(d, t, n, a), NB(t) * (8 * NB(t) * (3 * (n - 1) + s) + b), nb(t, n - 1))
        def both(a: Nat, b: Nat) -> Nat:
            return mix(pb(t), a, b) + (8 * nb(t, n) * ge(t, n) if h == i else 0) if a <= 18446735277616529408 and b <= 18446735277616529408 else 18446735277616529409
        return 9223367638808264704 if 8 * nb(t, n) <= h or 8 * nb(t, v // 3) <= i else 9223367638808264704 + (un(t) if h == t // 2 and i == t // 2 else 0) if v == 0 else term(v % 3 - 1, h, 0, i) if v % 3 != 0 else get(NB(t) * (8 * NB(t) * v + i) + h // 8) if i < h else both(term(0, i, 1, h), term(1, i, 2, h))
    def gram(n: Nat, h: Nat, i: Nat) -> Nat:
        return G(NB(t) * (8 * NB(t) * (3 * n) + h) + i // 8, i % 8)
    @table(NB(t) * (8 * NB(t) * (H + 1)), 4)
    def GP(e: Nat, j: Nat) -> Nat:
        y = e + e // (8 * NB(t)**2) * (16 * NB(t)**2)
        return (tri(e // NB(t) % (8 * NB(t)), e % NB(t) * 8 + 2 * j, G(y, 2 * j)) - 8646906886370623488) // 268435456 + (tri(e // NB(t) % (8 * NB(t)), e % NB(t) * 8 + (2 * j + 1), G(y, 2 * j + 1)) - 8646906886370623488) // 268435456 * 4294967296 if e // NB(t) % (8 * NB(t)) == 0 or e % NB(t) // 4 * 32 <= e // NB(t) % (8 * NB(t)) else 0
    def near(r: Nat, k: Nat, x: Nat) -> Nat:
        return 1 if 8646906886504841216 <= x and x <= 9799828391111688192 and (2147483648 if GP(r + 4 * (k // 32), 0) == 0 else half(GP(r + k // 8, k % 8 // 2), k % 2)) == (x - 8646906886370623488) // 268435456 else 0
    @table(NB(t) * (2 * nz(g) + 1), 8)
    def Z(e: Nat, j: Nat) -> Nat:
        def product(r: Nat, a: Nat, m: Nat) -> Nat:
            def sub(acc: Nat, k: Nat) -> Nat:
                x = r + k
                y = a + k
                return skip(acc, PK(x, 0), PK(x, 1), PK(x, 2), PK(x, 3), Z(y, 0), Z(y, 1), Z(y, 2), Z(y, 3), Z(y, 4), Z(y, 5), Z(y, 6), Z(y, 7)) if k < m and y < e else 18446735277616529409 if k < m else acc
            o = 9223367638808264704 // ((m + 3) // 4)
            return sum(o if PK(r + 4 * k, 0) == 0 else sub(sub(sub(sub(o, 4 * k), 4 * k + 1), 4 * k + 2), 4 * k + 3) for k in range((m + 3) // 4)) + 9223367638808264704 % ((m + 3) // 4)
        w = e // NB(t)
        i = 8 * (e % NB(t)) + j
        return 9223367638808264704 if t == 2 or 8 * nb(t, H - zd(g, w)) <= i else init(t, i) if w == 0 else product(row(2 + zb(g, w) % 2, t, H - (zd(g, w) - 1), i), NB(t) * (w - 1 - zb(g, w) // 2), nb(t, H - (zd(g, w) - 1)))
    def quad(n: Nat, v: Nat, w: Nat, s: Nat) -> Real:
        @table(nb(t, n), 8)
        def L(e: Nat, j: Nat) -> Nat:
            return 9223367638808264704 if e + j == 0 else mix(w, Z(NB(t) * (2 * v + 1 + 0) + e, j), sg(s, Z(NB(t) * (2 * v + 1 + 1) + e, j)))
        def product(r: Nat, a: Nat, m: Nat) -> Nat:
            def sub(acc: Nat, k: Nat) -> Nat:
                x = r + k
                y = a + k
                return skip(acc, GP(x, 0), GP(x, 1), GP(x, 2), GP(x, 3), L(y, 0), L(y, 1), L(y, 2), L(y, 3), L(y, 4), L(y, 5), L(y, 6), L(y, 7)) if k < m and 0 == 0 else 18446735277616529409 if k < m else acc
            o = 9223367638808264704 // ((m + 3) // 4)
            return sum(o if GP(r + 4 * k, 0) == 0 else sub(sub(sub(sub(o, 4 * k), 4 * k + 1), 4 * k + 2), 4 * k + 3) for k in range((m + 3) // 4)) + 9223367638808264704 % ((m + 3) // 4)
        @table(8 * nb(t, n))
        def GL(i: Nat) -> Nat:
            return product(NB(t) * (8 * NB(t) * n + i), 0, nb(t, n))
        l1 = sum(abs(val(L(i // 8, i % 8))) for i in range(8 * nb(t, n)))
        return abs((288230376151711744 * (sum(val(L(i // 8, i % 8)) * val(GL(i)) for i in range(8 * nb(t, n))) + nb(t, n) * l1) + 134217728 * l1**2) / un(t) + 1000 * ((288230376151711744 * (abs(val(GL(0))) + nb(t, n)) + 134217728 * l1) / un(t))**2) + 1 if all(GL(i) <= 18446735277616529408 for i in range(8 * nb(t, n))) else 0
    def leaf(v: Nat) -> Real:
        a = quad(H - (zm(g, v) + 1), v, kq(kl(pn(2, zm(g, v), zu(g, v)))), 0)
        b = quad(H - (zm(g, v) + 1), v, 2147483648, 1)
        return settle(t, zm(g, v), zu(g, v), Z(NB(t) * (2 * v + 1 + 0), 0), Z(NB(t) * (2 * v + 1 + 1), 0), a, b) if 0 < a and 0 < b else claim(g) + 1
    def peak(n: Nat, i: Nat) -> Real:
        return lam(0, n) if i == 0 else sqrt(val(gram(n, i, i)) / un(t) / pmin(t, n))
    return 1 if all(G(e, j) <= 18446735277616529408 for e in range(NB(t) * (8 * NB(t) * (3 * H + 1))) for j in range(8)) and all((t == 2 or val(gram(n, 0, 0)) <= 1.001 * un(t)) and all(near(NB(t) * (8 * NB(t) * n + h), i, tri(h, i, gram(n, h, i))) == 1 for h in range(8 * nb(t, n)) for i in range(8 * nb(t, n))) for n in range(H + 1)) and all(Z(e, j) <= 18446735277616529408 for e in range(NB(t) * (2 * nz(g) + 1)) for j in range(8)) and show(sum(leaf(v) if zi(g, v) == 0 else 0 for v in range(nz(g)))) <= claim(g) and (t != 2 or all(sum(peak(n, i) for i in range(8 * nb(t, n))) <= lam(1, H - n) and all((0 if n == 0 else sum(abs(A(d, t, n, 0, i)) * peak(n - 1, i) for i in range(8 * nb(t, n - 1)))) <= lam(0, n) for d in range(2)) for n in range(H + 1))) else 0
assert show((k0 + 3e-10 - (25 / 8 * log(2) - 7 / 8 * log(7)) + 9 / 8 * (sig + d0(0) + d0(1) + sum(claim(g) for g in range(NA)))) / log(2)) <= 0.601794959005

# The vector (6, n, q) is the column q applied to the image of the level n of phi under the channel, anchored at the level N0.
# To read a symbol, (s, n, q) is a half sum or difference, to which (2 + s, n, q) and (4 + s, n, q) apply the part s once and twice.
def twin(q: Nat) -> Nat:
    return q - gl(qc(q)) * (qf(q) % 2)
def xl(c: Nat, a: Nat) -> Nat: ...
def xi(c: Nat, a: Nat) -> Nat: ...
@table(NQ)
def xt(q: Nat) -> Nat:
    return 2 * cls(q) + qf(q) % 2
@table(NQ + 1)
def xo(q: Nat) -> Nat:
    return 0 if q == 0 else xo(q - 1) + xl(xt(q - 1), 7)
@table(NX)
def xq(e: Nat) -> Nat:
    return 0 if e == 0 else xq(e - 1) + (1 - (xo(xq(e - 1) + 1) + 1 - e))
def ad(k: Nat, n: Nat, q: Nat) -> Nat:
    a = xl(xt(q), 8 * n + k)
    return 0 if a == 0 else xo(q) + a
def zero(n: Nat, m: Nat) -> Nat:
    return 1 if n - N0 < m - N0 or 2 * (m - N0) < n - N0 else 0
def void(k: Nat, n: Nat, q: Nat) -> Nat:
    return zero(n, dp(q)) if k == 6 else zero(n - k // 2, dp(q) - 1)
def ref(k: Nat, n: Nat, q: Nat) -> Nat:
    return 0 if void(k, n, q) == 1 else NX if ad(k, n, q) == 0 else ad(k, n, q)
def src(k: Nat, n: Nat, q: Nat, r: Nat) -> Nat:
    return ref(k - 2, n - 1, q) if 1 < k and k < 6 else ref(2 + r, n, twin(q)) if k == 6 and qk(0, q) == 1 else ref(6, n, qx(0, q, r))
def nsrc(k: Nat, q: Nat) -> Nat:
    return 2 if k < 2 else 1 if k < 6 else qw(q) if qk(0, q) == 2 else 4 * qk(0, q)
def xk(e: Nat) -> Nat:
    return xi(xt(xq(e)), e - xo(xq(e))) % 8
def xn(e: Nat) -> Nat:
    return xi(xt(xq(e)), e - xo(xq(e))) // 8
def field(k: Nat, n: Nat, q: Nat, e: Nat, a: Nat) -> Nat:
    return (src(k, n, q, a) if a < nsrc(k, q) else 0) if a < 4 else (k if k < 6 else 6 + qk(0, q)) if a == 4 else e - ad(k, n, q) if a == 5 else (k - qn(q) if k < 2 else n if k < 6 else qs(q, 0)) if a == 6 else qm(0, q)
@table(NX, 8)
def XF(e: Nat, a: Nat) -> Nat:
    return field(xk(e), xn(e), xq(e), e, a)
assert all(twin(q) < NQ and dp(twin(q)) == dp(q) and qn(twin(q)) == qn(q) and all(qx(0, twin(q), b) == qx(0, q, b) for b in range(2)) and all(ad(k, n, q) == 0 or (ad(k, n, q) + nb(3, n) <= NX and all(xk(ad(k, n, q) + j) == k and xn(ad(k, n, q) + j) == n and xq(ad(k, n, q) + j) == q for j in range(nb(3, n))) and all(src(k, n, q, r) + (0 if 1 < k and k < 6 else nb(3, n)) <= ad(k, n, q) for r in range(nsrc(k, q)))) for n in range(H + 1) for k in range(7)) for q in range(NQ))

# The decoder. A cell of kind 0 takes an output symbol, one of kind 1 takes an input symbol first, and one of kind 2 stops.
# A cell is its kind (2 bits), its last input symbols (11 bits), its first level (7 bits), its number (22 bits) and its level.
def CD(b: Nat, c: Nat) -> Nat: ...
def cost(j: Nat, a: Nat) -> Nat: ...
def cf(g: Nat) -> Nat: ...
def base(g: Nat) -> Nat: ...
def size(g: Nat) -> Nat: ...
def bt(k: Nat) -> Nat: ...
def masks(j: Nat) -> Nat: ...
def phase(l: Nat) -> Nat: ...
def io(l: Nat) -> Nat: ...
def hazard(n: Nat) -> Nat: ...
def hz(n: Nat) -> Nat:
    return min(hazard(n), 4294967296)
def kind(c: Nat) -> Nat:
    return c % 4
def win(c: Nat) -> Nat:
    return c // 4 % 2048
def cid(c: Nat) -> Nat:
    return c // 1048576 % 4194304
def three(b: Nat, c: Nat) -> Nat:
    return CD(b, c) + 256 * CD(b + 1, c) + 65536 * CD(b + 2, c)
@table(NCell)
def about(c: Nat) -> Nat:
    return CD(0, c) + 4 * (CD(1, c) % 32) + 128 * CD(2, c) + 8192 * CD(3, c) + 1048576 * c
@table(NCell)
def act(c: Nat) -> Nat:
    return masks(three(6, c))
@table(NCell)
def jump(c: Nat) -> Nat:
    return 0 if c == 0 else jump(c - 1) + three(9, c) // 2 - CD(9, c) % 2 * three(9, c)
@table(8 * NCell)
def links(e: Nat) -> Nat:
    g = CD(1, e // 8)
    c = cf(g // 32 * 32 + (2 * g + e // 2 % 2) % 32 if CD(0, e // 8) == 1 else g) + three(12 + e % 4 * 3, e // 8)
    return about(jump(c) if e // 4 % 2 * CD(0, e // 8) == 1 else c)
def loss(c: Nat, a: Nat) -> Nat:
    return min(cost(min(CD(4, cid(c)) + 256 * CD(5, cid(c)), NCost), a), 4294967296)
def succ(c: Nat, d: Nat, y: Nat) -> Nat:
    return links(8 * cid(c) + io(c // 4398046511104) % 2 * 4 + d % 2 * 2 + y % 2) + (c // 4398046511104 + kind(c)) * 4398046511104
assert all(sum(exp(-(CL * (min(cost(j, a), 4294967296) / 4294967296) + 3e-10)) for a in range(2)) <= 1 for j in range(NCost + 1))
# A state is 64 cell + 4 lag + 2 next flag + first flag. The states are numbered within their group: 32 level + the last 5 symbols.
def nxg(g: Nat, d: Nat) -> Nat:
    return g // 32 * 32 + 32 + (2 * g + d) % 32
@table(65536)
def pc(x: Nat) -> Nat:
    return 0 if x == 0 else pc(x // 2) + x % 2
def count(x: Nat) -> Nat:
    return pc(x % 65536) + pc(x // 65536 % 65536) + pc(x // 4294967296)
@table(2048)
def sel(x: Nat) -> Nat:
    return 0 if x < 8 or x % 16 == 8 else sel(x // 16 * 8 + x % 8 - x // 8 % 2) + 1
def select(x: Nat, j: Nat) -> Nat:
    return 0 if x == 0 else sel(x % 256 * 8 + j) if j < pc(x % 256) else select(x // 256, j - pc(x % 256)) + 8
@table(io(H + 1) // 2 + NCell)
def of(e: Nat) -> Nat:
    x = 0 if e == 0 else of(e - 1)
    c = e - 1 - io(x % 64) // 2
    return 0 if e == 0 else x % 64 + 1 if c + 1 == cf(32 * phase(x % 64) + 32) else x % 64 if act(c + 1) == 1 and kind(about(c + 1)) == 2 else x + 64 * count(act(c)) if CD(3, c) <= x % 64 else x
def find(n: Nat, x: Nat, e: Nat, end: Nat, d: Nat) -> Nat:
    return e if n == 0 or d == 0 else find(n - 1, x, e + d, end, 2 * d) if e + d < end and of(e + d) // 64 <= x else find(n - 1, x, e, end, d // 2)
def locate(s: Nat, g: Nat, e: Nat, d: Nat) -> Nat:
    return find(200, s - 128 * base(g), e, io(g // 32) // 2 + cf(32 * phase(g // 32) + g % 32 + 1), d)
@table(8 * NS)
def hint(k: Nat) -> Nat:
    g = bt(k // 8)
    return locate(16 * k, g, io(g // 32) // 2 + cf(32 * phase(g // 32) + g % 32), 16384)
@table(128 * NS)
def lab(s: Nat) -> Nat:
    g = bt(s // 128)
    e = locate(s, g, hint(s // 16), 1)
    c = e - io(g // 32) // 2
    return 64 * (about(c) + g // 32 * 4398046511104) + select(act(c), s - 128 * base(g) - of(e) // 64)
def parity(k: Nat, a: Nat) -> Nat:
    return pc(a % pow2(k)) % 2
def beta(s: Nat) -> Nat:
    return loss(lab(s) // 64, lab(s) % 2)
def nwin(c: Nat, d: Nat) -> Nat:
    return win(c) if kind(c) == 0 else d + 2 * win(c)
def nhid(x: Nat) -> Nat:
    return x % 64 // 2 + 2 * kind(x // 64)
def emit(m: Nat, w: Nat, k: Nat) -> Nat:
    return k if m % 2 == 1 else parity(m // 2 - 1, w)
def after(m: Nat, k: Nat) -> Nat:
    return m - 1 if m % 2 == 1 else m - 2 + k
def agree(m: Nat, c: Nat, w: Nat) -> Nat:
    p = pow2(m // 2 - 1)
    return 1 if win(c) % p == w % p else 0
def target(x: Nat, d: Nat, k: Nat) -> Nat:
    w = nwin(x // 64, d)
    c = succ(x // 64, d, emit(nhid(x), w, k))
    m = 0 if kind(c) > 1 else after(nhid(x), k)
    p = pow2(x % 2 + 2 * m)
    a = act(cid(c))
    return 0 if nhid(x) == 0 or a // p % 2 == 0 or c // 4398046511104 < c // 8192 % 128 or agree(m, c, w) == 0 else of(io(c // 4398046511104) // 2 + cid(c)) // 64 + count(a % p)
@table(256 * NS)
def tr(e: Nat) -> Nat:
    x = lab(e // 2)
    def both() -> Nat:
        return target(x, e % 2, 0) + 4294967296 * target(x, e % 2, 1)
    return 2 if kind(x // 64) > 1 or kind(x // 64) < e % 2 or H < x // 281474976710656 else kind(x // 64) + x // 2 % 2 * 4 + 8 * ((e // 2 - 128 * base(bt(e // 256)) - 1) * 4294967297 - both() if kind(x // 64) == 0 else both() if x // 281474976710656 < H else 0)
# Where the successors of a cell lie. This only serves to load the cache.
@table(io(H + 1) // 2 + NCell, 2)
def ahead(e: Nat, d: Nat) -> Nat:
    l = of(e) % 64
    x = about(e - io(l) // 2) + l * 4398046511104
    def span(c: Nat) -> Nat:
        return of(io(c // 4398046511104) // 2 + cid(c)) // 64 * 128 + (count(act(cid(c))) - 1) * 2 + kind(x)
    return 0 if kind(x) > 1 or H <= l or l < x // 8192 % 128 else span(succ(x, d * kind(x), 0)) + 4294967296 * span(succ(x, d * kind(x), 1))
def odds(w: Nat) -> Nat:
    return 7 - 3 * (w // 4 % 2)
def edge(x: Nat, d: Nat, k: Nat, y: Nat) -> Nat:
    return 1 if y % 64 // 2 < nhid(x) and ((y // 64 == succ(x // 64, d, emit(nhid(x), nwin(x // 64, d), k)) and y % 2 == x % 2 and (kind(y // 64) > 1 or (y % 64 // 2 == after(nhid(x), k) and agree(y % 64 // 2, y // 64, nwin(x // 64, d)) == 1))) or (kind(y // 64) > 1 and loss(y // 64, y % 2) == 4294967296)) else 0
def state(g: Nat, i: Nat, s: Nat) -> Nat:
    x = lab(s)
    def edges(d: Nat, w: Nat, h: Nat, n: Nat) -> Nat:
        return 1 if w // 4 % 2 == nhid(x) % 2 and all(half(w // 8, k) < n and edge(x, d, k, lab(128 * base(h) + (i - 1 - half(w // 8, k) if kind(x // 64) == 0 else half(w // 8, k)))) == 1 for k in range(2)) else 0
    return 1 if tr(2 * s) % 4 == kind(x // 64) and (kind(x // 64) != 0 or edges(0, tr(2 * s), g, i) == 1) and (kind(x // 64) != 1 or all(edges(d, tr(2 * s + d), nxg(g, d), size(nxg(g, d))) == 1 and nxg(g, d) < 32 * H + 64 for d in range(2))) else 0
def root(a: Nat) -> Nat: ...
assert all(state(g, i, 128 * base(g) + i) == 1 for g in range(32 * H + 64) for i in range(size(g))) and all(root(a) < size(31) and lab(128 * base(31) + root(a)) == 64 * about(root(2)) + (4 + 3 * a) for a in range(2))

# A node applies the column nq to the states of the group ng. It occupies blocks of 128 entries, from no on.
def ND(a: Nat, n: Nat) -> Nat: ...
@table(4, NN)
def nd(a: Nat, n: Nat) -> Nat:
    return ((0 if n == 0 else nd(a, n - 1)) + ND(a, n)) % 1048576
def nq(n: Nat) -> Nat:
    return nd(2, n)
def ng(n: Nat) -> Nat:
    return nd(3, n)
@table(NN + 1)
def no(n: Nat) -> Nat:
    return 0 if n == 0 else no(n - 1) + (size(ng(n - 1)) + 127) // 128
def nfind(k: Nat, a: Nat, n: Nat) -> Nat:
    return a if n < 2 else nfind(k, a + n // 2 if no(a + n // 2) <= k else a, n - n // 2)
@table(NY)
def bn(k: Nat) -> Nat:
    return nfind(k, 0, NN)
def nn(n: Nat, k: Nat) -> Nat:
    return nd(0, n) + k * nd(1, n)
@table(NY)
def bq(k: Nat) -> Nat:
    q = nq(bn(k))
    return qw(q) % 256 + 256 * qm(1, q) + 65536 * q
def mode(q: Nat) -> Nat:
    return 3 if qk(1, q) == 1 and hz(dp(q)) == 0 else qk(1, q)
@table(NY)
def bw(k: Nat) -> Nat:
    n = bn(k)
    return mode(nq(n)) + 4 * qs(nq(n), 0) + 8 * qs(nq(n), 1) + 16 * (base(ng(n)) + k - no(n)) + 33554432 * (no(nn(n, 0)) + qk(1, nq(n)) // 2 * (k - no(n))) + 281474976710656 * (no(nn(n, 1)) - no(nn(n, 0)))
def bsym(k: Nat, b: Nat) -> Nat:
    return k // (4 * b + 4) % 2
def bsrc(k: Nat, b: Nat) -> Nat:
    return k // 33554432 % 8388608 + b * (k // 281474976710656)
def isblock(n: Nat, j: Nat, k: Nat, q: Nat) -> Nat:
    return 1 if q // 65536 == nq(n) and k // 16 % 2097152 == base(ng(n)) + j and k % 4 == mode(nq(n)) and (qk(1, nq(n)) != 1 or all(bsym(k, b) == qs(nq(n), b) and bsrc(k, b) == no(nn(n, b)) for b in range(2))) and (qk(1, nq(n)) != 2 or (q % 256 == qw(nq(n)) and q // 256 % 256 == qm(1, nq(n)) and all(bsrc(k, b) == no(nn(n, b)) + j for b in range(qw(nq(n)))))) else 0
def feeds(n: Nat, b: Nat, g: Nat) -> Nat:
    return 1 if nn(n, b) < NN and nq(nn(n, b)) == qx(1, nq(n), b) and ng(nn(n, b)) == g and 128 * no(nn(n, b)) + size(g) <= 128 * no(n) else 0
assert all(nq(n) < NQ and ng(n) < 32 * H + 64 and all(isblock(n, j, bw(no(n) + j), bq(no(n) + j)) == 1 for j in range((size(ng(n)) + 127) // 128)) and (qk(1, nq(n)) != 1 or all(feeds(n, b, nxg(ng(n), qs(nq(n), b))) == 1 for b in range(2))) and (qk(1, nq(n)) != 2 or all(feeds(n, b, ng(n)) == 1 for b in range(qw(nq(n))))) for n in range(NN))

# The residual of the row u in the lane i is read from the node rn, and from the columns rq that skip l symbols.
def ro(l: Nat) -> Nat: ...
def rq(i: Nat, u: Nat, l: Nat) -> Nat:
    return ro(l) + i + gl(NC) * (u // pow2(l))
def rn(i: Nat, u: Nat) -> Nat:
    return NN + rq(i, u, 0) - NQ
assert all(rn(i, u) < NN and ng(rn(i, u)) == 31 and nq(rn(i, u)) == rq(i, u, 0) and all(iscol(rq(i, u, l), NC, i, 0, 0, K - l, u // 2**l) == 1 and 0 < scl(0, rq(i, u, l)) and 0 < scl(1, rq(i, u, l)) and all(ref(6, H - b, rq(i, u, l)) < NX for b in range(2)) for l in range(H - N0)) for i in range(gl(NC)) for u in range(2**K))
@table(8 * nb(3, H - 1))
def first(k: Nat) -> Real:
    return A(4, 3, H, 1, k)
# A Gaussian, rounded to (2 heads - NCoin) / 65536.
@table(NCoin + 2)
def cum(k: Nat) -> Real:
    return (1 + erf((-(NCoin + 1) / 65536 + k * (1 / 32768)) / sqrt(2))) / 2
def bisect(x: Real, a: Nat, n: Nat) -> Nat:
    return a if n < 2 else bisect(x, a + n // 2 if cum(a + n // 2) < x else a, n - n // 2)
def unif(dr: Draw, k: Nat, i: Nat) -> Real:
    return uniform(part(part(dr, k), i), 0)
def heads(dr: Draw, k: Nat, i: Nat) -> Nat:
    return bisect(unif(dr, k, i), 0, NCoin + 1)
NW = wo(NC)
def probe(dr: Draw) -> Real:
    @table(NW, 2)
    def hd(k: Nat, i: Nat) -> Nat:
        return heads(dr, k, i)
    mult = 511 // sum(min(1, sum(sc(c, j // gl(c)) * ((2 * hd(wo(c) + j, i) - NCoin) + (NCoin - 2 * hd(wo(c) + j, i))) - 4194304 * k for c in range(NC) for j in range(wn(c)) for i in range(2))) for k in range(511))
    def WT(c: Nat, i: Nat, v: Nat, j: Nat) -> Nat:
        return min(2147483648 + mult * sc(c, v) * (2 * hd(wo(c) + (gl(c) * v + j), i)) - mult * sc(c, v) * NCoin, 4294967296)
    @table(NGQ, 128)
    def GW(q: Nat, k: Nat) -> Nat:
        return WT(qc(q) - 1, qi(q), qv(q) + 2**qp(q) * (k // gl(qc(q) - 1)), k % gl(qc(q) - 1)) if k < qw(q) else 0
    @table(NQ)
    def M(q: Nat) -> Nat:
        def get(k: Nat) -> Nat:
            return M(qx(1, q, k)) if qx(1, q, k) < q else 0
        return 18446735277616529408 if qk(1, q) == 0 else mix8(4, get(0), get(1)) if qk(1, q) == 1 else up(qm(1, q), sum(sm(GW(q, k), get(k)) // qw(q) for k in range(qw(q))))
    @table(NQ)
    def EY(q: Nat) -> Real:
        def get(k: Nat) -> Real:
            return EY(qx(1, q, k)) if qx(1, q, k) < q else 0
        return 0 if qk(1, q) == 0 else (get(0) + get(1)) / 2 + 4 if qk(1, q) == 1 else qm(1, q) * (sum(abs(wv(GW(q, k))) * (get(k) + 33) + 1 for k in range(qw(q))) / qw(q) + qw(q))
    @table(NQ, H + 1)
    def ER(q: Nat, n: Nat) -> Real:
        def get(k: Nat, m: Nat) -> Real:
            return ER(qx(0, q, k), m) if qx(0, q, k) < q else 0
        def ez(m: Nat) -> Real:
            return (get(0, m - 1) + get(1, m - 1)) / 2 + 2 * lam(1, m - 1) + 2 * (nb(3, m - 1) * lam(1, m))
        return 0 if zero(n, dp(q)) == 1 or qk(0, q) == 0 else qm(0, q) * ((7 / 8 * ez(n) + 1 / 8 * (ez(n - 1) + 2 * (nb(3, n - 1) * lam(1, n))) if qk(0, q) == 1 else sum(abs(wv(GW(q, k))) * get(k, n) for k in range(qw(q))) / qw(q)) + 2 * lam(1, n))
    @table(NX, 8)
    def X(e: Nat, j: Nat) -> Nat:
        def product(r: Nat, a: Nat, m: Nat) -> Nat:
            def sub(acc: Nat, k: Nat) -> Nat:
                x = r + k
                y = a + k
                return skip(acc, PK(x, 0), PK(x, 1), PK(x, 2), PK(x, 3), X(y, 0), X(y, 1), X(y, 2), X(y, 3), X(y, 4), X(y, 5), X(y, 6), X(y, 7)) if k < m and y < e else 18446735277616529409 if k < m else acc
            o = 9223367638808264704 // ((m + 3) // 4)
            return sum(o if PK(r + 4 * k, 0) == 0 else sub(sub(sub(sub(o, 4 * k), 4 * k + 1), 4 * k + 2), 4 * k + 3) for k in range((m + 3) // 4)) + 9223367638808264704 % ((m + 3) // 4)
        op = XF(e, 4)
        h = XF(e, 5)
        def get(a: Nat) -> Nat:
            return 9223367638808264704 if a == 0 else X(a + h, j) if a + h < e else 0
        def gather(q: Nat, c: Nat) -> Nat:
            @table(c)
            def T(k: Nat) -> Nat:
                return sm(GW(q, k), get(src(6, xn(e), q, k)))
            return sum(T(k) // c for k in range(c)) + sum(T(k) % c for k in range(c)) // c
        return mix8(4, get(XF(e, 0)), sg(XF(e, 6), get(XF(e, 1)))) if op < 2 else product(row(4 + op % 2, 3, XF(e, 6), 8 * h + j), XF(e, 0), nb(3, XF(e, 6) - 1)) if op < 6 else (11529210648021958656 if 8 * h + j == 0 else 9223367638808264704) if op == 6 else up(XF(e, 7), plus(mix8(7, get(XF(e, 0)), get(XF(e, 2))), sg(XF(e, 6), mix8(7, get(XF(e, 1)), get(XF(e, 3))))) if op == 7 else gather(xq(e), qw(xq(e))))
    @table(128 * NY)
    def Y(e: Nat) -> Nat:
        def get(j: Nat) -> Nat:
            return Y(j) if j < e else 0
        def two(o: Nat, x: Nat) -> Nat:
            return mix8(odds(x), get(128 * o + half(x // 8, 0)), get(128 * o + half(x // 8, 1)))
        k = bw(e // 128)
        s = 128 * (k // 16 % 2097152) + e % 128
        def gather(q: Nat) -> Nat:
            return up(q // 256 % 256, sum(sm(GW(q // 65536, b), get(128 * (bsrc(k, b)) + e % 128)) // (q % 256) for b in range(q % 256)))
        def read(w: Nat) -> Nat:
            a = two(bsrc(k, 0), w if bsym(k, 0) == 0 else tr(2 * s + bsym(k, 0)))
            return mix8(4, a, a if bsym(k, 1) == bsym(k, 0) and bsrc(k, 1) == bsrc(k, 0) else two(bsrc(k, 1), tr(2 * s + bsym(k, 1))))
        def stop() -> Nat:
            return sm(beta(s), M(bq(e // 128) // 65536))
        def risk(a: Nat) -> Nat:
            return a if k % 4 == 3 else mix(hz(dp(bq(e // 128) // 65536)), stop(), a)
        def move(w: Nat) -> Nat:
            return mix8(odds(w), get(e - 1 - half(w // 8, 0)), get(e - 1 - half(w // 8, 1))) if w % 4 == 0 else risk(read(w)) if w % 4 == 1 and k % 4 != 0 else stop()
        def warm(h: Nat, own: Nat) -> Nat:
            def touch(o: Nat, w: Nat) -> Nat:
                a = 128 * o + w // 128
                n = w // 2 % 64
                return get(a) // 4096 + get(a + n // 2) // 4096 + get(a + n) // 4096
            def pair(o: Nat, w: Nat) -> Nat:
                return touch(o, w % 4294967296) + touch(o, w // 4294967296)
            def cell(c: Nat) -> Nat:
                w = ahead(c, k // 4 % 2)
                return 0 if w == 0 else pair(own, w) if w % 2 == 0 else pair(bsrc(k, 0), w) + pair(bsrc(k, 1), ahead(c, k // 8 % 2))
            return sum(cell(h + 1 + j) for j in range(min(hint(s // 16 + 8) - h, 100)))
        unused = warm(hint(s // 16), no(bn(e // 128))) if e % 128 == 0 and k % 2 == 1 else 0
        return gather(bq(e // 128)) if k % 4 == 2 else move(tr(2 * s))
    def vec(n: Nat, q: Nat, i: Nat) -> Real:
        return val(9223367638808264704 if ref(6, n, q) == 0 else X(ref(6, n, q) + i // 8, i % 8))
    @table(NQ)
    def HT(q: Nat) -> Real:
        return (vec(H, q, 1) + sum(first(k) * vec(H - 1, q, k) for k in range(8 * nb(3, H - 1))) / 8) / scl(0, q)
    @table(NQ)
    def HE(q: Nat) -> Real:
        return (ER(q, H) + ER(q, H - 1) / 8) / scl(0, q)
    @table(2**K)
    def amp(u: Nat) -> Real:
        return sqrt(mu) * sqrt(om(u)) / prod(mult / 32768 / wn(c) for c in range(NC))
    @table(2, 2**K)
    def res(i: Nat, u: Nat) -> Real:
        q = rq(i, u, 0)
        return amp(u) * ((CL / 16 * (7 * val(Y(128 * no(rn(i, u)) + root(0))) + val(Y(128 * no(rn(i, u)) + root(1)))) + (CL / 2 + mg(u) - k0) * val(M(q))) / scl(1, q) / 9223367638808264704 - sum(HT(rq(i, u, l)) for l in range(H - N0)) / 8 / 2305843009213693952)
    @table(2, 2**K)
    def slack(i: Nat, u: Nat) -> Real:
        q = rq(i, u, 0)
        return abs(amp(u)) * ((CL / 2 * (EY(q) + 5) + abs(CL / 2 + mg(u) - k0) * EY(q)) / scl(1, q) / 9223367638808264704 + sum(HE(rq(i, u, l)) for l in range(H - N0)) / 8 / 2305843009213693952)
    def power(s: Real) -> Real:
        return sum(max(abs(res(i, u)) + s * slack(i, u), 0)**2 for i in range(2) for u in range(2**K)) / real(2)**NC
    def pseudo() -> Real:
        return (sqrt(sum(res(0, u)**2 - res(1, u)**2 for u in range(2**K))**2 + sum(2 * res(0, u) * res(1, u) for u in range(2**K))**2) + sum((2 * sqrt(res(0, u)**2 + res(1, u)**2) + sqrt(slack(0, u)**2 + slack(1, u)**2)) * sqrt(slack(0, u)**2 + slack(1, u)**2) for u in range(2**K))) / real(2)**NC
    return (score(NC, show(power(-1)), show(power(1)), show(pseudo())) if 0 < mult and all(0 < WT(c, i, v, j) and WT(c, i, v, j) < 4294967296 for c in range(NC) for i in range(gl(c + 1)) for v in range(2**ln(c)) for j in range(gl(c))) and all(0 < M(q) and M(q) <= 18446735277616529408 for q in range(NQ)) and all(0 < X(e, j) and X(e, j) <= 18446735277616529408 for e in range(NX) for j in range(8)) and all(qk(1, nq(n)) != 2 or all(0 < Y(128 * no(n) + i) and Y(128 * no(n) + i) <= 18446735277616529408 for i in range(size(ng(n)))) for n in range(NN)) else lf(NC)) if all(hd(k, i) < NCoin + 1 and cum(hd(k, i)) < unif(dr, k, i) and unif(dr, k, i) <= cum(hd(k, i) + 1) for k in range(NW) for i in range(2)) else 0

# The long deterministic checks share a loop with the probes, so that all cores are busy.
def job(g: Nat) -> Real:
    return real(1) if (mean(g) if g < 2 else task(g - 2, ts(g - 2))) == 1 else 0
assert thr <= show(prod((job(i) if i < 4 else probe(part(draw, i)) if i < 4 + NP else job(i - NP)) for i in range(NP + max(NA + 2, 4))))
```

The certificate's arrays, by value or by size: nb: 5 × 37; co: 5 × 37; step: 5 × 37 × 800; CS: 81; RUN: 3 × 302848; vNR = 302848; CB: 4 × 13213056; NB = [20, 152, 79, 79, 27]; eo: 4 × 37; ge: 3 × 37; init: 2 × 32; d0 = [0.6914898150719148, 1.8393797285701936e-11]; CR: 2 × 37; CH: 2 × 37; lam: 2 × 37; un = [384307168202282304, 96076792050570576, 192153584101141152]; uv = [1152921504606846976, 576460752303423488, 1]; pb = [2289238016, 2289238016, 2147483648]; th = [0.6850000005215406, 0.027000000700354576, 1.0]; eta = [0.06000000052154064, 0.10300000011920929, 1.0]; ts = [1, 2, 0, 0, 0, 0, 0]; tc: 3 × 256; nz = [8347, 1, 55205, 38545, 39015, 40305, 39797]; zi: 7 × 55205; claim: 7; vNV = 5; vNA = 7; vNZ = 55205; vNU = 11801; kr = [7313, 11800, 1403]; kl: 11801; kc: 11801; kx: 11801 × 2; kv: 11801; kq: 1380; kb: 1380; kh: 2759 × 2; vK = 12; vNC = 3; vNCoin = 524287; vNP = 40; vNM = 96; vNG = 385; veps = 0.002685546875; vN0 = 24; vNE = 9; vNK = 4; vCL = 22.0032850741713; veta1 = 0.12499999813735485; vk0 = 0.102619961525339; vsig = 1.575978777033793e-08; vthr = 0.00015230203569646626; vmu = 513405464.4052389; vwmin = 53361.0; ln = [11, 7, 6, 6, 6]; gl = [1, 2, 2, 2]; sc: 5 × 2048; lf = [0.478153713747118, 0.116455079125, 0.020674140565150503, 0.00042645758068565384]; LV: 4 × 4 × 96; MZ: 387; mn = [338, 385, 385]; mq: 3 × 3 × 385 × 386; cb: 6 × 5 × 1380; cnt = [0.0, 1.8414119005631134e-35, 6.603457065179282e-34, 1.1600718649394991e-32, 1.3209472006065954e-31]; om: 4096; mg: 4096; vNQ = 17981; vNGQ = 1599; vNO = 61504; vNX = 481636; PM: 592 × 5; pm: 61504; po: 1110; CQ: 45 × 12; cls: 17981; xl: 90 × 296; xi: 90 × 4379; ro = [9789, 5693, 3645, 2621, 2109, 1853, 1725, 1661, 1629, 1613, 1605, 1601, 1599]; CD: 24 × 1899875; masks: 87482; ….

The calls to `show` printed:

```text
[0.4781537137471180143322158 +/- 7.38e-27]
[0.6017949590028134830262466 +/- 4.13e-18]
[0.2019628733882704998357218 +/- 2.30e-10]
[0.7579216738927581615116805 +/- 1.95e-10]
[0.7127735889524563227845171 +/- 9.14e-11]
[0.6733193635802578127678639 +/- 1.12e-9]
[1.008521212950127701464369 +/- 1.07e-9]
[0.9197172708634338927869908 +/- 4.36e-10]
[0.2249678471370421288988341 +/- 1.46e-9]
[0.9512403220112030553193977 +/- 1.21e-9]
[0.8685131904515409245791727 +/- 4.90e-10]
0
[0.3362380374204985402568184 +/- 6.27e-10]
[1.060874528005093890060430 +/- 5.04e-10]
[0.9836976446712021944669690 +/- 2.67e-10]
[0.5752078154648936855232455 +/- 1.30e-9]
[1.457739741284731694388917 +/- 1.20e-9]
[1.250268130208874805577024 +/- 3.84e-10]
[0.08962814900235850456124490 +/- 3.59e-10]
[0.7595345266442459856970869 +/- 3.01e-10]
…
[0.7364019041469078945402402 +/- 1.88e-9]
[0.6861498249982623941645860 +/- 7.40e-10]
[0.2533344368341022824985508 +/- 5.47e-9]
[1.267600198614778575110715 +/- 5.61e-9]
[1.171759456597661876934950 +/- 2.86e-9]
[0.2178581193763583543450066 +/- 8.30e-10]
[0.8309471670790039151094190 +/- 7.80e-10]
[0.7737601268112998352663098 +/- 3.30e-10]
[0.3096265024585668867551213 +/- 5.15e-9]
[0.9489182087472843184130372 +/- 4.58e-9]
[0.8528728655063306751627980 +/- 2.14e-9]
[2.982010348717708372126501e-9 +/- 1.06e-20]
[0.06054599839576549497258541 +/- 4.66e-10]
[0.4827367591176371088240813 +/- 4.37e-10]
[0.4452415212909226646892467 +/- 1.83e-10]
[1.661220538834293850204322e-9 +/- 9.71e-20]
[1.977379789368204367150394e-9 +/- 2.85e-19]
[2.190749382446531689813389e-9 +/- 6.62e-19]
[3.115464318320787784455206e-9 +/- 4.14e-19]
[0.01023898651106341544873683 +/- 3.12e-20]
```

Some assertions are random. `Passes d` says that those hold for a draw `d` of independent uniform numbers, whose law is `Chance.law`. Of them, `Facts` says only that they hold with probability above 10⁻⁹.

## Proof for the upper bound

What is the same as in the lower bound's proof, or nearly so, is left out.

```lean
-- Left out here: 94 repetitive declarations (EL, nonneg, mono, …, le_value).
section
noncomputable section
namespace Ins
open Finset Real Chance

lemma sum_r2 {M : Type} [AddCommMonoid M] (f : ℕ → M) : ∑ i ∈ range 2, f i = f 0 + f 1 := by simp [sum_range_succ]

lemma all_r2 (P : ℕ → Prop) : (∀ i < 2, P i) ↔ P 0 ∧ P 1 := by simp only [Nat.forall_lt_succ_right]; /-> ⊢ ((∀ m < 0, P m) ∧ P 0) ∧ P 1 ↔ P 0 ∧ P 1 -/ simp

section
variable {M : Type} [AddCommMonoid M]

lemma sum_blocks (a b : ℕ) (f : ℕ → M) : ∑ x ∈ range (a * b), f x = ∑ z ∈ range b, ∑ v ∈ range a, f (a * z + v) := by
  induction b with
  | zero => simp
  | succ b ih => rw [mul_add_one, sum_range_add, ih, sum_range_succ]

lemma sum_pow_add (m n : ℕ) (f : ℕ → M) :
    ∑ x ∈ range (2 ^ (m + n)), f x = ∑ v ∈ range (2 ^ n), ∑ z ∈ range (2 ^ m), f (v + 2 ^ n * z) := by
  rw [pow_add, mul_comm, sum_blocks, sum_comm]; /-> ⊢ ∑ y ∈ range (2 ^ n), ∑ x ∈ range (2 ^ m), f (2 ^ n * x + y) = … -/ simp only [add_comm]

lemma sum_pow_succ (m : ℕ) (f : ℕ → M) :
    ∑ x ∈ range (2 ^ (m + 1)), f x = ∑ v ∈ range 2, ∑ z ∈ range (2 ^ m), f (v + 2 * z) := sum_pow_add m 1 f

lemma unpair {v a : ℕ} (h : v < a) (z : ℕ) : (a * z + v) / a = z ∧ (a * z + v) % a = v :=
  (Nat.div_mod_unique (by omega)).2 ⟨add_comm .., h⟩

lemma sum_eq {n : ℕ} {f g : ℕ → M} (h : ∀ i < n, f i = g i) : ∑ i ∈ range n, f i = ∑ i ∈ range n, g i :=
  sum_congr rfl fun i hi => h i (mem_range.1 hi)

lemma sum_divmod (a b : ℕ) (f : ℕ → ℕ → M) : ∑ z ∈ range b, ∑ v ∈ range a, f z v = ∑ x ∈ range (a * b), f (x / a) (x % a) := by
  rw [sum_blocks]; /-> ⊢ ∑ z ∈ range b, ∑ v ∈ range a, f z v = ∑ z ∈ range b, ∑ v ∈ range a, f ((a * z + v) / a) ((a * z + v) % a) -/ exact sum_eq fun _ _ => sum_eq fun _ h => by simp only [unpair h]

end

lemma sum_le {n : ℕ} {f g : ℕ → ℝ} (h : ∀ i < n, f i ≤ g i) : ∑ i ∈ range n, f i ≤ ∑ i ∈ range n, g i :=
  sum_le_sum fun i hi => h i (mem_range.1 hi)

lemma sum_near {n : ℕ} {f g e : ℕ → ℝ} (h : ∀ i < n, |f i - g i| ≤ e i) :
    |∑ i ∈ range n, f i - ∑ i ∈ range n, g i| ≤ ∑ i ∈ range n, e i := by
  grw [← sum_sub_distrib, abs_sum_le_sum_abs, sum_le h]

lemma mul_near {x y e : ℝ} (a : ℝ) (h : |x - y| ≤ e) : |a * x - a * y| ≤ |a| * e := by grw [← mul_sub, abs_mul, h]

lemma dot_near {n : ℕ} {f g : ℕ → ℝ} {e : ℝ} (a : ℕ → ℝ) (h : ∀ i < n, |f i - g i| ≤ e) :
    |∑ i ∈ range n, a i * f i - ∑ i ∈ range n, a i * g i| ≤ (∑ i ∈ range n, |a i|) * e :=
  sum_mul _ _ e ▸ sum_near fun i hi => mul_near _ (h i hi)

lemma near_trans {x y z e f : ℝ} (h : |x - y| ≤ e) (k : |y - z| ≤ f) : |x - z| ≤ f + e := by linarith [abs_sub_le x y z]

lemma is_one {p : Prop} {_ : Decidable p} : (if p then 1 else 0) = 1 ↔ p := by simp

macro "pick" t:term : term => `(by have h := $t; revert h; simp only [and_imp]; intros; apply_assumption <;> assumption)

lemma mod_succ (n z : ℕ) : z % 2 ^ (n + 1) = z % 2 + 2 * (z / 2 % 2 ^ n) := by rw [pow_succ', Nat.mod_mul]

lemma cat_mod {v a : ℕ} (h : v < a) (z : ℕ) : (v + a * z) % a = v := by simp [Nat.mod_eq_of_lt h]
lemma cat_div {v a : ℕ} (h : v < a) (z : ℕ) : (v + a * z) / a = z := by
  rw [Nat.add_mul_div_left _ _ (by omega), Nat.div_eq_of_lt h, zero_add]

def code : W → ℕ
  | [] => 0
  | a :: x => a.toNat + 2 * code x

inductive Pfx : ℕ → W → ℕ → Prop
  | zero (x z) : Pfx 0 x z
  | succ {n x z} (a : Bool) : Pfx n x z → Pfx (n + 1) (a :: x) (a.toNat + 2 * z)

lemma pfx_code {n : ℕ} {x : W} (h : n ≤ x.length) : Pfx n x (code x % 2 ^ n) := by
  induction n generalizing x with
  --> h : 0 ≤ List.length x  ⊢ Pfx 0 x (code x % 2 ^ 0)
  | zero => exact .zero _ _
  | succ n ih =>
    --> ih : ∀ {x : W}, n ≤ List.length x → Pfx n x (code x % 2 ^ n);  h : n + 1 ≤ List.length x
    --> ⊢ Pfx (n + 1) x (code x % 2 ^ (n + 1))
    rcases x with _ | ⟨a, x⟩
    --> h : n + 1 ≤ [].length  ⊢ Pfx (n + 1) [] (code [] % 2 ^ (n + 1))
    · simp at h
    --> a : Bool;  x : List Bool;  h : n + 1 ≤ (a :: x).length
    --> ⊢ Pfx (n + 1) (a :: x) (code (a :: x) % 2 ^ (n + 1))
    rw [mod_succ, code, cat_mod a.toNat_lt, cat_div a.toNat_lt]
    --> ⊢ Pfx (n + 1) (a :: x) (a.toNat + 2 * (code x % 2 ^ n))
    exact (ih (by simpa using h)).succ a

lemma Pfx.pred {n z : ℕ} {x : W} (h : Pfx n x z) : Pfx (n - 1) x z := by
  induction h with
  --> ⊢ Pfx (0 - 1) x✝ z✝
  | zero => exact .zero _ _
  --> a : Bool;  a✝ : Pfx n x✝ z✝;  ih : Pfx (n - 1) x✝ z✝  ⊢ Pfx (n + 1 - 1) (a :: x✝) (a.toNat + 2 * z✝)
  | @succ n _ _ a _ ih => cases n; /-> a✝ : Pfx 0 x✝ z✝;  ih : Pfx (0 - 1) x✝ z✝  ⊢ Pfx (0 + 1 - 1) (a :: x✝) (a.toNat + 2 * z✝) -/ exacts [.zero _ _, ih.succ a]

def Av (n : ℕ) (f : W → ℝ) : ℝ := (∑ w ∈ words n, f w) / 2 ^ n

lemma Av_mean (n : ℕ) : Mean (Av n) :=
  ⟨by simp [Av, sum_add_distrib, add_div], by simp [Av, ← mul_sum, mul_div_assoc], by simp [Av, words],
    fun h => by unfold Av; gcongr; /-> w : W;  a✝ : w ∈ words n  ⊢ f✝ w ≤ g✝ w -/ exact h _⟩

lemma Av_add (m n : ℕ) (f : W → W → ℝ) :
    Av (m + n) (fun w => f (w.take m) (w.drop m)) = Av m fun u => Av n (f u) := by
  simp only [Av, sum_words_add, ← sum_div, div_div, pow_add, mul_comm]
  --> ⊢ (∑ u ∈ words m, ∑ v ∈ words n, f (List.take m (u ++ v)) (List.drop m (u ++ v))) / (2 ^ m * 2 ^ n) = (∑ i ∈ words m, ∑ w ∈ words n, f i w) / (2 ^ m * 2 ^ n)
  congr! 4 <;> simp_all

def coin (w : W) (j : ℕ) : ℝ := 2 * (w.getD j false).toNat - 1

lemma EL.coins (N : ℕ) {F : W → ℝ} {G : Draw → ℝ} (h0 : ∀ w, 0 ≤ F w)
    (h : ∀ d w, (∀ j < N, coin w j = 2 * randint (part d j) 0 2 - 1) → G d ≤ F w) : EL G (Av N F) := by
  refine (EL.sum (s := words N) fun w _ => (EL.prod (s := range N)
    (fun j => EL.point 0 (w.getD j false).toNat two_pos) fun _ _ => by positivity).mul (h0 w)).mono (fun d => ?_)
    (by simp [Av, ← sum_mul, div_eq_mul_inv])
  --> d : Draw
  --> ⊢ G d ≤ ∑ i ∈ words N, F i * ∏ i_1 ∈ range N, if randint (part d i_1) 0 2 = (List.getD i i_1 false).toNat then 1 else 0
  obtain ⟨w, h1, h2⟩ : ∃ w ∈ words N, ∀ j < N, randint (part d j) 0 2 = (w.getD j false).toNat :=
    ⟨(List.range N).map fun j => randint (part d j) 0 2 = 1, by simp, fun j hj => by
      --> j : ℕ;  hj : j < N
      --> ⊢ randint (part d j) 0 2 = ((List.map (fun j => decide (randint (part d j) 0 2 = 1)) (List.range N)).getD j false).toNat
      have := randint_lt (part d j) 0 two_pos
      --> this : randint (part d j) 0 2 < 2
      simp [hj]; /-> ⊢ randint (part d j) 0 2 = (decide (randint (part d j) 0 2 = 1)).toNat -/ interval_cases randint (part d j) 0 2 <;> rfl⟩
  refine le_trans ?_ (single_le_sum (fun w _ => mul_nonneg (h0 w) (by positivity)) h1)
  --> ⊢ G d ≤ F w * ∏ i ∈ range N, if randint (part d i) 0 2 = (List.getD w i false).toNat then 1 else 0
  rw [prod_eq_one fun j hj => if_pos (h2 j (mem_range.1 hj)), mul_one]
  --> ⊢ G d ≤ F w
  exact h d w fun j hj => by rw [h2 j hj, coin]

lemma laplace_step {ι : Type} (s : Finset ι) (S a : ι → ℝ) (μ : ℝ) :
    exp (-(μ * ∑ u ∈ s, (S u - a u) ^ 2) / 2) + exp (-(μ * ∑ u ∈ s, (S u + a u) ^ 2) / 2) ≤
    2 * exp (-(μ * ∑ u ∈ s, a u ^ 2) / 2) * exp (-(μ * (1 - μ * ∑ u ∈ s, a u ^ 2) * ∑ u ∈ s, S u ^ 2) / 2) := by
  have h := sum_mul_sq_le_sq_mul_sq s S a
  --> h : (∑ i ∈ s, S i * a i) ^ 2 ≤ (∑ i ∈ s, S i ^ 2) * ∑ i ∈ s, a i ^ 2
  simp only [add_sq, sub_sq, sum_add_distrib, sum_sub_distrib, mul_assoc (2 : ℝ), ← mul_sum]
  --> ⊢ rexp (-(μ * (∑ x ∈ s, S x ^ 2 - 2 * ∑ i ∈ s, S i * a i + ∑ x ∈ s, a x ^ 2)) / 2) + rexp (-(μ * (∑ x ∈ s, S x ^ 2 + 2 * ∑ i ∈ s, S i * a i + ∑ x ∈ s, a x ^ 2)) / 2) ≤ 2 * (rexp (-(μ * ∑ u ∈ s, a u ^ 2) / 2) * …)
  generalize ∑ u ∈ s, S u ^ 2 = x, ∑ u ∈ s, a u ^ 2 = y, ∑ u ∈ s, S u * a u = z at *
  --> x y z : ℝ;  h : z ^ 2 ≤ x * y
  --> ⊢ rexp (-(μ * (x - 2 * z + y)) / 2) + rexp (-(μ * (x + 2 * z + y)) / 2) ≤ 2 * (rexp (-(μ * y) / 2) * rexp (-(μ * (1 - μ * y) * x) / 2))
  trans 2 * (exp (-μ * (x + y) / 2) * cosh (μ * z))
  --> ⊢ … ≤ 2 * (rexp (-μ * (x + y) / 2) * cosh (μ * z))
  · rw [cosh_eq, ← mul_div_assoc, mul_add (exp _), ← exp_add, ← exp_add]; /-> ⊢ … ≤ 2 * ((rexp (-μ * (x + y) / 2 + μ * z) + rexp (-μ * (x + y) / 2 + -(μ * z))) / 2) -/ exact le_of_eq (by ring_nf)
  --> ⊢ 2 * (rexp (-μ * (x + y) / 2) * cosh (μ * z)) ≤ 2 * (rexp (-(μ * y) / 2) * rexp (-(μ * (1 - μ * y) * x) / 2))
  grw [cosh_le_exp_half_sq, mul_pow, h, ← exp_add, ← exp_add]
  --> ⊢ 2 * rexp (-μ * (x + y) / 2 + μ ^ 2 * (x * y) / 2) ≤ 2 * rexp (-(μ * y) / 2 + -(μ * (1 - μ * y) * x) / 2)
  exact le_of_eq (by ring_nf)

lemma laplace {ι : Type} (s : Finset ι) (N : ℕ) (a : ℕ → ι → ℝ) {μ θ : ℝ} (hμ : 0 ≤ μ) (hθ : 0 < θ)
    (h : ∀ j < N, μ * ∑ u ∈ s, a j u ^ 2 ≤ 1 - θ) :
    Av N (fun w => exp (-(μ * ∑ u ∈ s, (∑ j ∈ range N, coin w j * a j u) ^ 2) / 2)) ≤
    exp (-log (1 + μ * (∑ j ∈ range N, ∑ u ∈ s, a j u ^ 2) / θ) * θ / 2) := by
  induction N generalizing a μ with
  --> h : ∀ j < 0, μ * ∑ u ∈ s, a j u ^ 2 ≤ 1 - θ
  --> ⊢ (Av 0 fun w => rexp (-(μ * ∑ u ∈ s, (∑ j ∈ range 0, coin w j * a j u) ^ 2) / 2)) ≤ rexp (-log (1 + (μ * ∑ j ∈ range 0, ∑ u ∈ s, a j u ^ 2) / θ) * θ / 2)
  | zero => simp [Av]
  | succ N ih =>
    --> ih : ∀ (a : ℕ → ι → ℝ) {μ : ℝ}, 0 ≤ μ → (∀ j < N, μ * ∑ u ∈ s, a j u ^ 2 ≤ 1 - θ) → (Av N fun w => rexp (-(μ * ∑ u ∈ s, (∑ j ∈ range N, coin w j * a j u) ^ 2) / 2)) ≤ rexp (-log (1 + (μ * ∑ j ∈ range N, ∑ u ∈ s, a j u ^ 2) / θ) * θ / 2)
    --> h : ∀ j < N + 1, μ * ∑ u ∈ s, a j u ^ 2 ≤ 1 - θ
    --> ⊢ (Av (N + 1) fun w => rexp (-(μ * ∑ u ∈ s, (∑ j ∈ range (N + 1), coin w j * a j u) ^ 2) / 2)) ≤ rexp (-log (1 + (μ * ∑ j ∈ range (N + 1), ∑ u ∈ s, a j u ^ 2) / θ) * θ / 2)
    have h0 := h 0 (by omega)
    --> h0 : μ * ∑ u ∈ s, a 0 u ^ 2 ≤ 1 - θ
    have z0 : 0 ≤ μ * ∑ u ∈ s, a 0 u ^ 2 := by positivity
    have z1 : 0 ≤ 1 - μ * ∑ u ∈ s, a 0 u ^ 2 := by linarith
    have := ih (fun j => a (j + 1)) (mul_nonneg hμ z1) fun j hj => le_trans (by gcongr; nlinarith) (h (j + 1) (by omega))
    --> this : (Av N fun w => rexp (-(μ * (1 - μ * ∑ u ∈ s, a 0 u ^ 2) * ∑ u ∈ s, (∑ j ∈ range N, coin w j * a (j + 1) u) ^ 2) / 2)) ≤ rexp (-log (1 + (μ * (1 - μ * ∑ u ∈ s, a 0 u ^ 2) * ∑ j ∈ range N, ∑ u ∈ s, a (j + 1) u ^ 2) / θ) * θ / 2)
    have e (b : Bool) (w : W) (j : ℕ) : coin (b :: w) (j + 1) = coin w j ∧ coin (false :: w) 0 = -1 ∧ coin (true :: w) 0 = 1 := by
      norm_num [coin]
    rw [Av, div_le_iff₀ (by positivity)] at this ⊢
    --> this : ∑ w ∈ words N, … ≤ … * 2 ^ N  ⊢ ∑ w ∈ words (N + 1), … ≤ … * 2 ^ (N + 1)
    simp only [sum_words_cons, sum_range_succ' _ N, e, fun w => (e true w 0).2, one_mul, neg_one_mul, ← sub_eq_add_neg]
    --> ⊢ ∑ x ∈ words N, rexp (-(μ * ∑ x_1 ∈ s, (∑ x_2 ∈ range N, coin x x_2 * a (x_2 + 1) x_1 - a 0 x_1) ^ 2) / 2) + ∑ x ∈ words N, rexp (-(μ * ∑ x_1 ∈ s, (∑ x_2 ∈ range N, coin x x_2 * a (x_2 + 1) x_1 + a 0 x_1) ^ 2) / 2) ≤ rexp (-log (1 + μ * (∑ k ∈ range N, ∑ u ∈ s, a (k + 1) u ^ 2 + ∑ u ∈ s, a 0 u ^ 2) / θ) * θ / 2) * 2 ^ (N + 1)
    grw [← sum_add_distrib, sum_le_sum fun w _ => laplace_step s _ _ μ, ← mul_sum, this, mul_add, mul_right_comm μ]
    --> ⊢ 2 * rexp (-(μ * ∑ u ∈ s, a 0 u ^ 2) / 2) * (rexp (-log (1 + (μ * ∑ j ∈ range N, ∑ u ∈ s, a (j + 1) u ^ 2) * (1 - μ * ∑ u ∈ s, a 0 u ^ 2) / θ) * θ / 2) * 2 ^ N) ≤ rexp (-log (1 + (μ * … + μ * ∑ u ∈ s, a 0 u ^ 2) / θ) * θ / 2) * 2 ^ (N + 1)
    have v0 : 0 ≤ μ * ∑ j ∈ range N, ∑ u ∈ s, a (j + 1) u ^ 2 := by positivity
    generalize μ * ∑ j ∈ range N, ∑ u ∈ s, a (j + 1) u ^ 2 = v, μ * ∑ u ∈ s, a 0 u ^ 2 = z at *
    --> v z : ℝ;  h0 : z ≤ 1 - θ;  z0 : 0 ≤ z;  z1 : 0 ≤ 1 - z
    --> this : ∑ w ∈ words N, rexp (-(μ * (1 - z) * …) / 2) ≤ rexp (-log (1 + (μ * (1 - z) * …) / θ) * θ / 2) * 2 ^ N
    --> v0 : 0 ≤ v
    --> ⊢ 2 * rexp (-z / 2) * (rexp (-log (1 + v * (1 - z) / θ) * θ / 2) * 2 ^ N) ≤ rexp (-log (1 + (v + z) / θ) * θ / 2) * 2 ^ (N + 1)
    have k : log (1 + (v + z) / θ) ≤ z / θ + log (1 + v * (1 - z) / θ) := by
      grw [log_le_iff_le_exp (by positivity), exp_add, exp_log (by positivity), ← add_one_le_exp]
      --> ⊢ 1 + (v + z) / θ ≤ (z / θ + 1) * (1 + v * (1 - z) / θ)
      field_simp; /-> ⊢ θ * (θ + (v + z)) ≤ (z + θ) * (θ + v * (1 - z)) -/ nlinarith [mul_nonneg v0 z0]
    grw [k, neg_add, add_mul, add_div, exp_add, neg_mul (z / θ), div_mul_cancel₀ _ hθ.ne']
    --> ⊢ … ≤ rexp (-z / 2) * rexp (-log (1 + v * (1 - z) / θ) * θ / 2) * 2 ^ (N + 1)
    exact le_of_eq (by ring)

open ProbabilityTheory in
lemma hoeffding_two {a b : ℝ} (ha : 0 < a) (hb : 0 < b) (x y : ℝ) :
    a * exp x + b * exp y ≤ exp (log (a + b) + (a * x + b * y) / (a + b) + (x - y) ^ 2 / 8) := by
  have h := (hasSubgaussianMGF_of_mem_Icc (μ := bernoulliMeasure true false ⟨a / (a + b), by positivity, by bound⟩)
    (X := fun c => c.toNat) (a := 0) (b := 1) .of_discrete (.of_forall (by simp))).mgf_le (x - y)
  --> h : mgf (fun ω => ↑ω.toNat - ∫ (x : Bool), ↑x.toNat ∂Ber(true, false, ⟨a / (a + b), ⋯⟩)) Ber(true, false, ⟨a / (a + b), ⋯⟩) (x - y) ≤ rexp (↑((‖1 - 0‖₊ / 2) ^ 2) * (x - y) ^ 2 / 2)
  norm_num [mgf, integral_bernoulliMeasure] at h
  --> h : a / (a + b) * rexp ((x - y) * (1 - a / (a + b))) + (1 - a / (a + b)) * rexp (-((x - y) * (a / (a + b)))) ≤ rexp (1 / 4 * (x - y) ^ 2 / 2)
  grw [exp_add, show (x - y) ^ 2 / 8 = 1 / 4 * (x - y) ^ 2 / 2 by ring, ← h, exp_add, exp_log (by positivity), mul_add]
  --> ⊢ a * rexp x + b * rexp y ≤ (a + b) * rexp ((a * x + b * y) / (a + b)) * (a / (a + b) * rexp ((x - y) * (1 - a / (a + b)))) + (a + b) * rexp ((a * x + b * y) / (a + b)) * ((1 - a / (a + b)) * rexp (-((x - y) * (a / (a + b)))))
  simp only [mul_mul_mul_comm (a + b), ← exp_add]
  --> ⊢ a * rexp x + b * rexp y ≤ (a + b) * (a / (a + b)) * rexp ((a * x + b * y) / (a + b) + (x - y) * (1 - a / (a + b))) + (a + b) * (1 - a / (a + b)) * rexp ((a * x + b * y) / (a + b) + -((x - y) * (a / (a + b))))
  apply le_of_eq; /-> ⊢ a * rexp x + b * rexp y = … -/ congr 2 <;> (try congr 1) <;> field_simp <;> ring

lemma exp_curve {x S : ℝ} (h : |x| ≤ S) (hS : 0 < S) : exp x - 1 - x ≤ (exp S - 1 - S) / S ^ 2 * x ^ 2 := by
  have (x : ℝ) : HasSum (fun n => x ^ (n + 2) / (n + 2).factorial) (exp x - 1 - x) := by
    simpa [sum_r2, exp_eq_exp_ℝ, sub_sub] using (hasSum_nat_add_iff' 2).2 (NormedSpace.expSeries_div_hasSum_exp x)
  refine hasSum_le (fun n => ?_) (this x) (((this S).div_const _).mul_right _)
  --> n : ℕ  ⊢ x ^ (n + 2) / ↑(n + 2).factorial ≤ S ^ (n + 2) / ↑(n + 2).factorial / S ^ 2 * x ^ 2
  grw [pow_add, le_abs_self (x ^ n), abs_pow, h]
  --> ⊢ S ^ n * x ^ 2 / ↑(n + 2).factorial ≤ S ^ (n + 2) / ↑(n + 2).factorial / S ^ 2 * x ^ 2
  exact le_of_eq (by field)

def totc (f : ℕ → ℝ) : W → ℝ := tot fun y => f (code y)

lemma PB_of_sub {f κ : ℕ → ℝ} {l : ℝ} (h0 : ∀ y, 0 ≤ κ y)
    (h : ∀ z, ∑ b ∈ range 2, exp (f (b + 2 * z) + κ (b + 2 * z) - κ z - l) ≤ 1) : PB (fun y => totc f (dif y)) l := by
  have (m : ℕ) : ∑ y ∈ words m, exp (totc f y - l * (m + 1) + κ (code y)) ≤ exp (-l + κ 0) := by
    induction m with
    --> ⊢ ∑ y ∈ words 0, rexp (totc f y - l * (↑0 + 1) + κ (code y)) ≤ rexp (-l + κ 0)
    | zero => simp [totc, tot, code]
    | succ m ih =>
      --> ih : ∑ y ∈ words m, rexp (totc f y - l * (↑m + 1) + κ (code y)) ≤ rexp (-l + κ 0)
      --> ⊢ ∑ y ∈ words (m + 1), rexp (totc f y - l * (↑(m + 1) + 1) + κ (code y)) ≤ rexp (-l + κ 0)
      rw [sum_words_cons, ← sum_add_distrib]
      --> ⊢ ∑ x ∈ words m, (rexp (totc f (false :: x) - l * (↑(m + 1) + 1) + κ (code (false :: x))) + rexp (totc f (true :: x) - l * (↑(m + 1) + 1) + κ (code (true :: x)))) ≤ rexp (-l + κ 0)
      refine (sum_le_sum fun y _ => le_of_eq_of_le ?_ (mul_le_of_le_one_left (exp_nonneg _) (h (code y)))).trans ih
      --> y : W;  x✝ : y ∈ words m
      --> ⊢ rexp (totc f (false :: y) - l * (↑(m + 1) + 1) + κ (code (false :: y))) + rexp (totc f (true :: y) - l * (↑(m + 1) + 1) + κ (code (true :: y))) = (∑ b ∈ range 2, rexp (f (b + 2 * code y) + κ (b + 2 * code y) - κ (code y) - l)) * rexp (totc f y - l * (↑m + 1) + κ (code y))
      simp [sum_r2, add_mul, ← exp_add, totc, tot, code]; ring_nf
  refine ⟨max 1 (2 * exp (-l + κ 0)), ?_⟩
  --> ⊢ ∀ (m : ℕ), ∑ y ∈ words m, rexp ((fun y => totc f (dif y)) y - l * ↑m) ≤ max 1 (2 * rexp (-l + κ 0))
  rintro (_ | m)
  --> ⊢ ∑ y ∈ words 0, rexp ((fun y => totc f (dif y)) y - l * ↑0) ≤ max 1 (2 * rexp (-l + κ 0))
  · simp [totc, tot, dif]
  --> m : ℕ
  --> ⊢ ∑ y ∈ words (m + 1), rexp ((fun y => totc f (dif y)) y - l * ↑(m + 1)) ≤ max 1 (2 * rexp (-l + κ 0))
  simp only [sum_words_cons, dif, sum_words_diff _ m fun y => exp (totc f y - l * (m + 1 : ℕ))]
  --> ⊢ ∑ w ∈ words m, rexp (totc f w - l * ↑(m + 1)) + ∑ w ∈ words m, rexp (totc f w - l * ↑(m + 1)) ≤ max 1 (2 * rexp (-l + κ 0))
  grw [← le_max_right, ← this m, ← two_mul]
  --> ⊢ 2 * … ≤ 2 * ∑ y ∈ words m, rexp (totc f y - l * (↑m + 1) + κ (code y))
  gcongr with y
  --> y : W;  a✝ : y ∈ words m  ⊢ totc f y - l * ↑(m + 1) ≤ totc f y - l * (↑m + 1) + κ (code y)
  simpa using h0 _

end Ins

end
end

section -- U.Gauss


/-! Quadratic forms in complex Gaussians. -/
noncomputable section
namespace Ins
open Finset Real MeasureTheory ProbabilityTheory

abbrev G1 := gaussianReal 0 1
abbrev G2 := stdGaussian ℂ
abbrev GN (n : ℕ) := Measure.pi fun _ : Fin n => G2

def en (g : ℂ) : ℝ := ‖g‖ ^ 2 / 2

@[fun_prop] lemma en_cont : Continuous en := by unfold en; /-> ⊢ Continuous fun g => ‖g‖ ^ 2 / 2 -/ fun_prop

lemma en_nonneg (g : ℂ) : 0 ≤ en g := by unfold en; /-> ⊢ 0 ≤ ‖g‖ ^ 2 / 2 -/ positivity

lemma G2_eq : G2 = (G1.prod G1).map Complex.measurableEquivRealProd.symm := by
  rw [G2, stdGaussian_eq_map_pi_orthonormalBasis Complex.orthonormalBasisOneI, ← (measurePreserving_finTwoArrow G1).map_eq,
    Measure.map_map (by fun_prop) (by fun_prop)]
  --> ⊢ Measure.map (fun x => ∑ i, x i • Complex.orthonormalBasisOneI i) (Measure.pi fun x => gaussianReal 0 1) = Measure.map (⇑… ∘ ⇑MeasurableEquiv.finTwoArrow) (Measure.pi fun x => G1)
  congr; ext x; /-> x : Fin 2 → ℝ  ⊢ ∑ i, x i • Complex.orthonormalBasisOneI i = (⇑Complex.measurableEquivRealProd.symm ∘ ⇑MeasurableEquiv.finTwoArrow) x -/ simp [Complex.ext_iff]

lemma G2_radial (f : ℝ → ℝ) : ∫ g, f (en g) ∂G2 = ∫ t in Set.Ioi 0, exp (-t) * f t := by
  rw [G2_eq, integral_map_equiv, G1, gaussianReal_of_var_ne_zero _ one_ne_zero, prod_withDensity (by fun_prop) (by fun_prop),
    integral_withDensity_eq_integral_toReal_smul (by fun_prop) (.of_forall (by simp [gaussianPDF, ENNReal.mul_lt_top])),
    ← Measure.volume_eq_prod, ← integral_comp_polarCoord_symm]
  --> ⊢ ∫ (p : ℝ × ℝ) in polarCoord.target, p.1 • (gaussianPDF 0 1 (↑polarCoord.symm p).1 * gaussianPDF 0 1 (↑polarCoord.symm p).2).toReal • f (en (Complex.measurableEquivRealProd.symm (↑polarCoord.symm p))) = …
  trans ∫ p in Set.Ioi 0 ×ˢ Set.Ioo (-π) π, (2 * p.1 * (exp (-(2⁻¹ * p.1 ^ 2)) * f (2⁻¹ * p.1 ^ 2))) * (4 * π)⁻¹ ∂(volume.prod volume)
  --> ⊢ … = ∫ (p : ℝ × ℝ) in Set.Ioi 0 ×ˢ Set.Ioo (-π) π, 2 * p.1 * (rexp (-(2⁻¹ * p.1 ^ 2)) * f (2⁻¹ * p.1 ^ 2)) * (4 * π)⁻¹ ∂ℙ.prod ℙ
  · congr; ext ⟨r, t⟩
    --> r t : ℝ
    --> ⊢ (r, t).1 • (gaussianPDF 0 1 (↑polarCoord.symm (r, t)).1 * gaussianPDF 0 1 (↑polarCoord.symm (r, t)).2).toReal • f (en (… (↑polarCoord.symm (r, t)))) = 2 * (r, t).1 * (rexp (-(2⁻¹ * (r, t).1 ^ 2)) * f (2⁻¹ * (r, t).1 ^ 2)) * (4 * π)⁻¹
    have : (r * sin t) ^ 2 = r ^ 2 - (r * cos t) ^ 2 := by rw [mul_pow, sin_sq]; /-> ⊢ r ^ 2 * (1 - cos t ^ 2) = r ^ 2 - (r * cos t) ^ 2 -/ ring
    simp only [ENNReal.toReal_mul, toReal_gaussianPDF, gaussianPDFReal]
    --> ⊢ r • ((√(2 * π * ↑1))⁻¹ * rexp (-((↑polarCoord.symm (r, t)).1 - 0) ^ 2 / (2 * ↑1)) * ((√(2 * π * ↑1))⁻¹ * rexp (-((↑polarCoord.symm (r, t)).2 - 0) ^ 2 / (2 * ↑1)))) • … = 2 * r * (rexp (-(2⁻¹ * r ^ 2)) * f (2⁻¹ * r ^ 2)) * (4 * π)⁻¹
    rw [mul_mul_mul_comm, ← mul_inv, mul_self_sqrt (by positivity), ← exp_add]
    --> ⊢ r • ((2 * π * ↑1)⁻¹ * rexp (… / (2 * ↑1) + … / (2 * ↑1))) • … = …
    simp [en, Complex.sq_norm, ← sq, this]; /-> ⊢ r * (π⁻¹ * 2⁻¹ * rexp (-(r * cos t) ^ 2 / 2 + ((r * cos t) ^ 2 - r ^ 2) / 2) * f (r ^ 2 / 2)) = … * (π⁻¹ * 4⁻¹) -/ ring_nf
  --> ⊢ ∫ (p : ℝ × ℝ) in Set.Ioi 0 ×ˢ Set.Ioo (-π) π, 2 * p.1 * (rexp (-(2⁻¹ * p.1 ^ 2)) * f (2⁻¹ * p.1 ^ 2)) * (4 * π)⁻¹ ∂ℙ.prod ℙ = …
  have := integral_comp_rpow_Ioi_of_pos (g := fun x => exp (-(2⁻¹ * x)) * f (2⁻¹ * x)) two_pos
  --> this : ∫ (x : ℝ) in Set.Ioi 0, (2 * x ^ (2 - 1)) • (rexp (-(2⁻¹ * x ^ 2)) * f (2⁻¹ * x ^ 2)) = ∫ (y : ℝ) in Set.Ioi 0, rexp (-(2⁻¹ * y)) * f (2⁻¹ * y)
  rw [integral_comp_mul_left_Ioi (fun t => exp (-t) * f t) _ (by positivity)] at this
  --> this : … = 2⁻¹⁻¹ • ∫ (x : ℝ) in Set.Ioi (2⁻¹ * 0), rexp (-x) * f x
  rw [setIntegral_prod_mul (fun r => 2 * r * (exp (-(2⁻¹ * r ^ 2)) * f (2⁻¹ * r ^ 2))) fun _ => (4 * π)⁻¹]
  --> ⊢ (∫ (x : ℝ) in Set.Ioi 0, 2 * x * (rexp (-(2⁻¹ * x ^ 2)) * f (2⁻¹ * x ^ 2)) ∂ℙ) * ∫ (y : ℝ) in Set.Ioo (-π) π, (4 * π)⁻¹ = …
  norm_num [pi_pos.le] at this ⊢
  --> this : ∫ (x : ℝ) in Set.Ioi 0, 2 * x * (rexp (-(1 / 2 * x ^ 2)) * f (1 / 2 * x ^ 2)) = 2 * ∫ (x : ℝ) in Set.Ioi 0, rexp (-x) * f x
  --> ⊢ (∫ (x : ℝ) in Set.Ioi 0, 2 * x * (rexp (-(1 / 2 * x ^ 2)) * f (1 / 2 * x ^ 2)) ∂ℙ) * ((π + π) * (π⁻¹ * (1 / 4))) = …
  rw [this]; /-> ⊢ (2 * ∫ (x : ℝ) in Set.Ioi 0, rexp (-x) * f x) * ((π + π) * (π⁻¹ * (1 / 4))) = … -/ field

lemma G2_pow (k : ℕ) : ∫ g, en g ^ k ∂G2 = k.factorial := by
  rw [G2_radial (· ^ k), ← Gamma_nat_eq_factorial, Gamma_eq_integral (by positivity)]; /-> ⊢ ∫ (t : ℝ) in Set.Ioi 0, rexp (-t) * t ^ k = ∫ (x : ℝ) in Set.Ioi 0, rexp (-x) * x ^ (↑k + 1 - 1) -/ simp

def chk (p : Prop) [Decidable p] : ℝ := if p then 1 else 0

lemma chk_mono {p q : Prop} {_ : Decidable p} {_ : Decidable q} (h : p → q) : chk p ≤ chk q := by grind [chk]

lemma G2_tail {a : ℝ} (h : 0 ≤ a) : ∫ g, chk (a < en g) ∂G2 = exp (-a) ∧ ∫ g, chk (a ≤ en g) ∂G2 = exp (-a) := by
  rw [G2_radial (chk <| a < ·), G2_radial (chk <| a ≤ ·), ← integral_exp_neg_Ioi, ← Set.inter_eq_right.2 (Set.Ioi_subset_Ioi h),
    ← setIntegral_indicator measurableSet_Ioi]
  --> ⊢ ∫ (t : ℝ) in Set.Ioi 0, rexp (-t) * chk (a < t) = ∫ (x : ℝ) in Set.Ioi 0, (Set.Ioi a).indicator (fun x => rexp (-x)) x ∧ ∫ (t : ℝ) in Set.Ioi 0, rexp (-t) * chk (a ≤ t) = ∫ (x : ℝ) in Set.Ioi 0, (Set.Ioi a).indicator (fun x => rexp (-x)) x
  constructor <;> exact integral_congr_ae ((Measure.ae_ne _ a).mono fun x hx => by simp [chk, Set.indicator, hx.symm.le_iff_lt])

variable {α : Type} [MeasurableSpace α]

def Tame (V : α → ℝ) : Prop := Measurable V ∧ ∃ C, ∀ x, |V x| ≤ C

lemma tame_chk (p : α → Prop) [DecidablePred p] (h : Measurable p) : Tame fun x => chk (p x) :=
  ⟨.ite h.setOf measurable_const measurable_const, 1, by grind [chk]⟩

variable {V : ℝ × ℂ → ℝ} {n : ℕ} {ι : Type}

lemma Tame.int {V : α → ℝ} (h : Tame V) [MeasurableSpace ι] {μ : Measure ι} [IsFiniteMeasure μ] (f : ι → α) (hf : Measurable f := by fun_prop) :
    Integrable (fun x => V (f x)) μ :=
  h.2.elim fun C k => .of_bound (h.1.comp hf).aestronglyMeasurable C (.of_forall fun _ => k _)

lemma G2_window {p : ℝ → Prop} [DecidablePred p] (hp : Measurable p) {a b : ℝ} (ha : 0 ≤ a) (q : Prop) [Decidable q] (hb : q → 0 ≤ b)
    (h : ∀ t, 0 ≤ t → chk (p t) + chk (q ∧ b < t) ≤ chk (a ≤ t)) : ∫ g, chk (p (en g)) ∂G2 ≤ exp (-a) - if q then exp (-b) else 0 := by
  have i := (tame_chk p hp).int (μ := G2) en
  --> i : Integrable (fun x => chk (p (en x))) G2
  have j := (tame_chk (q ∧ b < ·) (by fun_prop)).int (μ := G2) en
  --> j : Integrable (fun x => chk (q ∧ b < en x)) G2
  have := integral_mono (i.add j) ((tame_chk (a ≤ ·) (by fun_prop)).int en) fun g => h _ (en_nonneg g)
  --> this : ∫ (x : ℂ), ((fun x => chk (p (en x))) + fun x => chk (q ∧ b < en x)) x ∂G2 ≤ ∫ (x : ℂ), chk (a ≤ en x) ∂G2
  rw [integral_add' i j, (G2_tail ha).2] at this
  --> this : ∫ (a : ℂ), chk (p (en a)) ∂G2 + ∫ (a : ℂ), chk (q ∧ b < en a) ∂G2 ≤ rexp (-a)
  grw [← this]
  --> ⊢ ∫ (g : ℂ), chk (p (en g)) ∂G2 ≤ ∫ (a : ℂ), chk (p (en a)) ∂G2 + ∫ (a : ℂ), chk (q ∧ b < en a) ∂G2 - if q then rexp (-b) else 0
  by_cases k : q
  --> k : q
  · simp [k, G2_tail (hb k)]
  --> k : ¬q
  · simp [k, chk]

lemma G2_sq (f : ℂ → ℝ) (hf : Tame f) : ∫ g, f (g ^ 2 / 2) ∂G2 = ∫ w, exp (-‖w‖) / (2 * π * ‖w‖) * f w := by
  have k (s : Set ℂ) (m : MeasurableSet s) (h : ∀ g ≠ 0, -g ∈ s ↔ g ∉ s) :
      ∫ g in s, f (g ^ 2 / 2) ∂G2 = (∫ w, exp (-‖w‖) / (2 * π * ‖w‖) * f w) / 2 := by
    rw [← integral_div, ← setIntegral_eq_integral_of_forall_compl_eq_zero (μ := volume) (s := (· ^ 2 / 2) '' s),
      integral_image_eq_integral_abs_det_fderiv_smul _ m fun g _ => ((hasDerivAt_pow 2 g).div_const 2).complexToReal_fderiv.hasFDerivWithinAt]
    --> ⊢ ∫ (g : ℂ) in s, f (g ^ 2 / 2) ∂G2 = ∫ (x : ℂ) in s, |((↑2 * x ^ (2 - 1) / 2) • 1).det| • (rexp (-‖x ^ 2 / 2‖) / (2 * π * ‖x ^ 2 / 2‖) * f (x ^ 2 / 2) / 2) ∂ℙ
    · rw [G2_eq, setIntegral_map_equiv, G1, gaussianReal_of_var_ne_zero _ one_ne_zero, prod_withDensity (by fun_prop) (by fun_prop),
        setIntegral_withDensity_eq_setIntegral_toReal_smul' _ (by fun_prop) (.of_forall (by simp [gaussianPDF, ENNReal.mul_lt_top])),
        ← Complex.volume_preserving_equiv_real_prod.symm.map_eq, setIntegral_map_equiv]
      refine integral_congr_ae (ae_restrict_of_ae ((Measure.ae_ne _ 0).mono fun ⟨x, y⟩ h => ?_))
      --> x✝ : ℝ × ℝ;  x y : ℝ;  h : (x, y) ≠ 0
      --> ⊢ (fun x => (gaussianPDF 0 1 x.1 * gaussianPDF 0 1 x.2).toReal • f (Complex.measurableEquivRealProd.symm x ^ 2 / 2)) (x, y) = (fun x => |((↑2 * Complex.measurableEquivRealProd.symm x ^ (2 - 1) / 2) • 1).det| • (rexp (-‖Complex.measurableEquivRealProd.symm x ^ 2 / 2‖) / (2 * π * ‖Complex.measurableEquivRealProd.symm x ^ 2 / 2‖) * f (Complex.measurableEquivRealProd.symm x ^ 2 / 2) / 2)) (x, y)
      have : x ^ 2 + y ^ 2 ≠ 0 := by simpa [add_eq_zero_iff_of_nonneg, sq_nonneg] using h
      simp only [ENNReal.toReal_mul, toReal_gaussianPDF, gaussianPDFReal, ← LinearMap.det_toMatrix Complex.basisOneI, Matrix.det_fin_two]
      rw [mul_mul_mul_comm, ← mul_inv, mul_self_sqrt (by positivity), ← exp_add]
      simp [LinearMap.toMatrix_apply, Complex.sq_norm, ← sq]
      --> ⊢ π⁻¹ * 2⁻¹ * rexp (-x ^ 2 / 2 + -y ^ 2 / 2) * f ({ re := x, im := y } ^ 2 / 2) = |x ^ 2 + y ^ 2| * (rexp (-((x ^ 2 + y ^ 2) / 2)) / (2 * π * ((x ^ 2 + y ^ 2) / 2)) * f ({ re := x, im := y } ^ 2 / 2) / 2)
      rw [abs_of_nonneg (by positivity)]; field_simp; /-> ⊢ rexp ((-x ^ 2 + -y ^ 2) / 2) * f ({ re := x, im := y } ^ 2 / 2) = f ({ re := x, im := y } ^ 2 / 2) * rexp (-((x ^ 2 + y ^ 2) / 2)) -/ ring_nf
    --> ⊢ Set.InjOn (fun x => x ^ 2 / 2) s
    · intro x hx y hy e
      --> x : ℂ;  hx : x ∈ s;  y : ℂ;  hy : y ∈ s;  e : (fun x => x ^ 2 / 2) x = (fun x => x ^ 2 / 2) y
      --> ⊢ x = y
      simp [sq_eq_sq_iff_eq_or_eq_neg] at e; /-> e : x = y ∨ x = -y -/ grind
    --> ⊢ ∀ x ∉ (fun x => x ^ 2 / 2) '' s, rexp (-‖x‖) / (2 * π * ‖x‖) * f x / 2 = 0
    · intro w hw
      --> w : ℂ;  hw : w ∉ (fun x => x ^ 2 / 2) '' s  ⊢ rexp (-‖w‖) / (2 * π * ‖w‖) * f w / 2 = 0
      obtain ⟨g, e⟩ := IsAlgClosed.exists_pow_nat_eq (2 * w) two_pos
      --> g : ℂ;  e : g ^ 2 = 2 * w
      simp at hw
      --> hw : ∀ x ∈ s, ¬x ^ 2 / 2 = w
      have := hw g; have := hw (-g); have := h g
      --> this✝¹ : g ∈ s → ¬g ^ 2 / 2 = w;  this✝ : -g ∈ s → ¬(-g) ^ 2 / 2 = w;  this : g ≠ 0 → (-g ∈ s ↔ g ∉ s)
      simp [show w = 0 by grind]
  have m : MeasurableSet {g : ℂ | 0 < g.re ∨ g.re = 0 ∧ 0 < g.im} := Measurable.setOf (by fun_prop)
  rw [← integral_add_compl m (hf.int _), k _ m, k _ m.compl] <;> simp [Complex.ext_iff] <;> grind

lemma G2_disk (q : ℂ) {c : ℝ} (hc : 0 ≤ c) : ∫ g, chk (‖q - g ^ 2 / 2‖ ≤ c) ∂G2 ≤ 1 - exp (-c) := by
  have T (q : ℂ) := tame_chk (‖q - ·‖ ≤ c) (by fun_prop)
  --> T : ∀ (q : ℂ), Tame fun x => chk (‖q - x‖ ≤ c)
  have I (q : ℂ) : Integrable fun w => exp (-‖w‖) / (2 * π * ‖w‖) * chk (‖q - w‖ ≤ c) := (Integrable.of_integral_ne_zero (by simpa using (G2_sq 1 ⟨measurable_const, 1, by simp⟩).symm.trans_ne (c := 0) (by simp))).mul_bdd
    (T q).1.aestronglyMeasurable (.of_forall (T q).2.choose_spec)
  trans ∫ g, chk (‖0 - g ^ 2 / 2‖ ≤ c) ∂G2
  --> ⊢ ∫ (g : ℂ), chk (‖q - g ^ 2 / 2‖ ≤ c) ∂G2 ≤ ∫ (g : ℂ), chk (‖0 - g ^ 2 / 2‖ ≤ c) ∂G2
  · have := integral_mono_ae ((I q).add ((I q).comp_sub_left q)) ((I 0).add ((I 0).comp_sub_left q)) (by
      --> ⊢ ((fun w => rexp (-‖w‖) / (2 * π * ‖w‖) * chk (‖q - w‖ ≤ c)) + fun t => rexp (-‖q - t‖) / (2 * π * ‖q - t‖) * chk (‖q - (q - t)‖ ≤ c)) ≤ᵐ[ℙ] (fun w => rexp (-‖w‖) / (2 * π * ‖w‖) * chk (‖0 - w‖ ≤ c)) + fun t => rexp (-‖q - t‖) / (2 * π * ‖q - t‖) * chk (‖0 - (q - t)‖ ≤ c)
      filter_upwards [Measure.ae_ne _ 0, Measure.ae_ne _ q] with w h k
      --> w : ℂ;  h : w ≠ 0;  k : w ≠ q
      --> ⊢ ((fun w => rexp (-‖w‖) / (2 * π * ‖w‖) * chk (‖q - w‖ ≤ c)) + fun t => rexp (-‖q - t‖) / (2 * π * ‖q - t‖) * chk (‖q - (q - t)‖ ≤ c)) w ≤ ((fun w => rexp (-‖w‖) / (2 * π * ‖w‖) * chk (‖0 - w‖ ≤ c)) + fun t => rexp (-‖q - t‖) / (2 * π * ‖q - t‖) * chk (‖0 - (q - t)‖ ≤ c)) w
      have := norm_sub_pos_iff.2 k.symm
      --> this : 0 < ‖q - w‖
      by_cases a : ‖w‖ ≤ c <;> by_cases b : ‖q - w‖ ≤ c <;> simp [chk, a, b, norm_sub_rev w] <;> (try gcongr) <;> linarith)
    --> this : ∫ (x : ℂ), ((fun w => rexp (-‖w‖) / (2 * π * ‖w‖) * chk (‖q - w‖ ≤ c)) + fun t => rexp (-‖q - t‖) / (2 * π * ‖q - t‖) * chk (‖q - (q - t)‖ ≤ c)) x ≤ ∫ (x : ℂ), ((fun w => rexp (-‖w‖) / (2 * π * ‖w‖) * chk (‖0 - w‖ ≤ c)) + fun t => rexp (-‖q - t‖) / (2 * π * ‖q - t‖) * chk (‖0 - (q - t)‖ ≤ c)) x
    rw [integral_add' (I _) ((I _).comp_sub_left q), integral_add' (I _) ((I _).comp_sub_left q)] at this
    --> this : (∫ (a : ℂ), rexp (-‖a‖) / (2 * π * ‖a‖) * chk (‖q - a‖ ≤ c)) + ∫ (a : ℂ), rexp (-‖q - a‖) / (2 * π * ‖q - a‖) * chk (‖q - (q - a)‖ ≤ c) ≤ (∫ (a : ℂ), rexp (-‖a‖) / (2 * π * ‖a‖) * chk (‖0 - a‖ ≤ c)) + ∫ (a : ℂ), rexp (-‖q - a‖) / (2 * π * ‖q - a‖) * chk (‖0 - (q - a)‖ ≤ c)
    simp only [fun p => integral_sub_left_eq_self (fun w => exp (-‖w‖) / (2 * π * ‖w‖) * chk (‖p - w‖ ≤ c)) volume q] at this
    --> this : … + ∫ (a : ℂ), rexp (-‖a‖) / (2 * π * ‖a‖) * chk (‖q - a‖ ≤ c) ≤ … + ∫ (a : ℂ), rexp (-‖a‖) / (2 * π * ‖a‖) * chk (‖0 - a‖ ≤ c)
    linarith [G2_sq _ (T q), G2_sq _ (T 0)]
  --> ⊢ ∫ (g : ℂ), chk (‖0 - g ^ 2 / 2‖ ≤ c) ∂G2 ≤ 1 - rexp (-c)
  · refine le_of_eq_of_le (congrArg _ (funext fun g => ?_)) ((G2_window (p := (· ≤ c)) (by fun_prop) le_rfl True (fun _ => hc) (by grind [chk])).trans (by simp)); /-> g : ℂ  ⊢ chk (‖0 - g ^ 2 / 2‖ ≤ c) = chk (en g ≤ c) -/ exact le_antisymm (chk_mono (by simp [en])) (chk_mono (by simp [en]))

lemma rest_le (hV : Tame V) {l : Fin n → ℝ} (h0 : ∀ i, 0 ≤ l i) {a b c : ℝ} (h : ∀ r, 0 ≤ r → ∀ p, V (r, p) ≤ a + c * (r - b) ^ 2) :
    ∫ g, V (∑ i, l i * en (g i), ∑ i, l i * (g i ^ 2 / 2)) ∂GN n ≤ a + c * ((∑ i, l i - b) ^ 2 + ∑ i, l i ^ 2) := by
  have m : MemLp en 2 G2 := (memLp_two_iff_integrable_sq (by fun_prop)).2 (.of_integral_ne_zero (by simp [G2_pow]))
  have e : ∫ g, en g ∂G2 = 1 := by simpa using G2_pow 1
  have m1 (i) : MemLp (fun g => l i * en (g i)) 2 (GN n) := (m.const_mul _).comp_measurePreserving (measurePreserving_eval _ i)
  have m2 := memLp_finsetSum univ fun i _ => m1 i
  --> m2 : MemLp (fun a => ∑ i, l i * en (a i)) 2 (GN n)
  have m3 : MemLp (fun g => ∑ i, l i * en (g i) - b) 2 (GN n) := m2.sub (memLp_const b)
  have v := variance_sum_pi fun i => m.const_mul (l i)
  --> v : Var[∑ i, fun ω => l i * en (ω i); Measure.pi fun i => G2] = ∑ i, Var[fun x => l i * en x; G2]
  rw [Finset.sum_fn, ← variance_sub_const m2.1 b, variance_eq_sub m3, integral_sub (m2.integrable one_le_two) (by simp),
    integral_finsetSum _ fun i _ => (m1 i).integrable one_le_two] at v
  --> v : ∫ (x : Fin n → ℂ), ((fun g => ∑ i, l i * en (g i) - b) ^ 2) x ∂GN n - (∑ i, ∫ (a : Fin n → ℂ), l i * en (a i) ∂GN n - ∫ (a : Fin n → ℂ), b ∂GN n) ^ 2 = ∑ i, Var[fun x => l i * en x; G2]
  norm_num [variance_const_mul, variance_eq_sub m, G2_pow, e, integral_const_mul, fun i => integral_comp_eval (μ := fun _ : Fin n => G2) (i := i) m.1] at v
  --> v : ∫ (x : Fin n → ℂ), (∑ i, l i * en (x i) - b) ^ 2 ∂GN n - (∑ x, l x - b) ^ 2 = ∑ x, l x ^ 2
  refine (integral_mono (hV.int _) ((integrable_const a).add (m3.integrable_sq.const_mul c))
    fun g => h _ (sum_nonneg fun i _ => mul_nonneg (h0 i) (en_nonneg _)) _).trans ?_
  --> ⊢ ∫ (x : Fin n → ℂ), ((fun x => a) + fun x => c * (∑ i, l i * en (x i) - b) ^ 2) x ∂GN n ≤ …
  rw [integral_add' (by simp) (m3.integrable_sq.const_mul c), ← v]; /-> ⊢ ∫ (a_1 : Fin n → ℂ), a ∂GN n + ∫ (a : Fin n → ℂ), c * (∑ i, l i * en (a i) - b) ^ 2 ∂GN n ≤ a + c * ((∑ i, l i - b) ^ 2 + (∫ (x : Fin n → ℂ), (∑ i, l i * en (x i) - b) ^ 2 ∂GN n - (∑ x, l x - b) ^ 2)) -/ simp [integral_const_mul]

/-- A bound on the mean of `V` of any quadratic form of trace `z`, where `l` is the largest eigenvalue. -/
def Cert (V : ℝ × ℂ → ℝ) (z B : ℝ) : Prop := ∀ l m, 0 ≤ l → 0 ≤ m → l + m = z → ∃ a b c, 0 ≤ c ∧
  (∀ r, 0 ≤ r → ∀ p, ∫ g, V (l * en g + r, l * (g ^ 2 / 2) + p) ∂G2 ≤ a + c * (r - b) ^ 2) ∧ a + c * ((m - b) ^ 2 + min l m * m) ≤ B

lemma diag_le (hV : Tame V) (hn : 0 < n) {l : Fin n → ℝ} (h0 : ∀ i, 0 ≤ l i) {B : ℝ} (h : Cert V (∑ i, l i) B) :
    ∫ g, V (∑ i, l i * en (g i), ∑ i, l i * (g i ^ 2 / 2)) ∂GN n ≤ B := by
  obtain ⟨n, rfl⟩ := Nat.exists_add_one_eq.2 hn
  --> hn : 0 < n + 1;  l : Fin (n + 1) → ℝ;  h0 : ∀ (i : Fin (n + 1)), 0 ≤ l i
  --> ⊢ ∫ (g : Fin (n + 1) → ℂ), V (∑ i, l i * en (g i), ∑ i, ↑(l i) * (g i ^ 2 / 2)) ∂GN (n + 1) ≤ B
  obtain ⟨i, hi⟩ := Finite.exists_max l
  --> i : Fin (n + 1);  hi : ∀ (x : Fin (n + 1)), l x ≤ l i
  obtain ⟨a, b, c, hc, h1, h2⟩ := h _ _ (h0 i) (sum_nonneg fun _ _ => h0 _) (Fin.sum_univ_succAbove l i).symm
  --> a b c : ℝ;  hc : 0 ≤ c
  --> h1 : ∀ (r : ℝ), 0 ≤ r → ∀ (p : ℂ), ∫ (g : ℂ), V (l i * en g + r, ↑(l i) * (g ^ 2 / 2) + p) ∂G2 ≤ a + c * (r - b) ^ 2
  --> h2 : a + c * ((∑ i_1, l (i.succAbove i_1) - b) ^ 2 + min (l i) (∑ i_1, l (i.succAbove i_1)) * ∑ i_1, l (i.succAbove i_1)) ≤ B
  rw [← (measurePreserving_piFinSuccAbove (fun _ => G2) i).symm.integral_comp']
  --> ⊢ ∫ (x : ℂ × (Fin n → ℂ)), V (∑ i_1, l i_1 * en ((MeasurableEquiv.piFinSuccAbove (fun x => ℂ) i).symm x i_1), ∑ i_1, ↑(l i_1) * ((MeasurableEquiv.piFinSuccAbove (fun x => ℂ) i).symm x i_1 ^ 2 / 2)) ∂G2.prod (Measure.pi fun j => G2) ≤ B
  simp [Fin.sum_univ_succAbove _ i]
  --> ⊢ ∫ (x : ℂ × (Fin n → ℂ)), V (l i * en x.1 + ∑ x_1, l (i.succAbove x_1) * en (x.2 x_1), ↑(l i) * (x.1 ^ 2 / 2) + ∑ x_1, ↑(l (i.succAbove x_1)) * (x.2 x_1 ^ 2 / 2)) ∂G2.prod (Measure.pi fun j => G2) ≤ B
  rw [integral_prod_symm _ (hV.int _)]
  --> ⊢ (∫ (y : Fin n → ℂ), ∫ (x : ℂ), V (l i * en (x, y).1 + ∑ x_1, l (i.succAbove x_1) * en ((x, y).2 x_1), ↑(l i) * ((x, y).1 ^ 2 / 2) + ∑ x_1, ↑(l (i.succAbove x_1)) * ((x, y).2 x_1 ^ 2 / 2)) ∂G2 ∂Measure.pi fun j => G2) ≤ B
  obtain ⟨m, C, hC⟩ := hV
  --> m : Measurable V;  C : ℝ;  hC : ∀ (x : ℝ × ℂ), |V x| ≤ C
  refine (rest_le (V := fun x => ∫ g, V (l i * en g + x.1, l i * (g ^ 2 / 2) + x.2) ∂G2) ⟨(StronglyMeasurable.integral_prod_right (Measurable.stronglyMeasurable (by fun_prop))).measurable, _,
    fun _ => norm_integral_le_of_norm_le_const (G := ℝ) (.of_forall fun _ => hC _)⟩ (fun _ => h0 _) h1).trans ?_
  --> ⊢ a + c * ((∑ i_1, l (i.succAbove i_1) - b) ^ 2 + ∑ i_1, l (i.succAbove i_1) ^ 2) ≤ B
  grw [← h2, mul_sum]
  --> ⊢ … ≤ a + c * ((∑ i_1, l (i.succAbove i_1) - b) ^ 2 + ∑ i_1, min (l i) (∑ i_2, l (i.succAbove i_2)) * l (i.succAbove i_1))
  gcongr with j
  --> j : Fin n;  a✝ : j ∈ univ
  --> ⊢ l (i.succAbove j) ^ 2 ≤ min (l i) (∑ i_1, l (i.succAbove i_1)) * l (i.succAbove j)
  exact (sq _).trans_le (mul_le_mul_of_nonneg_right (le_min (hi _) (single_le_sum (fun j _ => h0 (i.succAbove j)) (mem_univ j))) (h0 _))

lemma GN_std : (GN n).map (MeasurableEquiv.toLp 2 _) = stdGaussian (PiLp 2 fun _ : Fin n => ℂ) := by
  refine Measure.ext_of_charFun (funext fun t => (charFun_pi t).trans ?_)
  --> t : WithLp 2 (Fin n → ℂ)  ⊢ ∏ i, charFun G2 (t.ofLp i) = charFun (stdGaussian (PiLp 2 fun x => ℂ)) t
  simp_rw [charFun_stdGaussian, ← Complex.exp_sum, ← Complex.ofReal_pow, PiLp.norm_sq_eq_of_L2]
  --> ⊢ Complex.exp (∑ x, -↑(‖t.ofLp x‖ ^ 2) / 2) = Complex.exp (-↑(∑ i, ‖t.ofLp i‖ ^ 2) / 2)
  simp [sum_div, neg_div]

def Zq (s : Finset ι) (a : Fin n → ι → ℝ) (g : Fin n → ℂ) : ℝ := ∑ u ∈ s, en (∑ v, g v * a v u)

lemma Zq_eq (s : Finset ι) (a : Fin n → ι → ℝ) (g : Fin n → ℂ) :
    Zq s a g = ∑ v, ∑ w, (∑ u ∈ s, a v u * a w u) * inner ℝ (g w) (g v) / 2 := by
  simp only [Zq, en, ← real_inner_self_eq_norm_sq, inner_sum, sum_inner, sum_div, sum_mul, sum_comm (s := s)]
  --> ⊢ ∑ x, ∑ y, ∑ x_1 ∈ s, inner ℝ (g y * ↑(a y x_1)) (g x * ↑(a x x_1)) / 2 = ∑ x, ∑ x_1, ∑ i ∈ s, a x i * a x_1 i * inner ℝ (g x_1) (g x) / 2
  congr! 3; simp; /-> x✝² : Fin n;  a✝² : x✝² ∈ univ;  x✝¹ : Fin n;  a✝¹ : x✝¹ ∈ univ;  x✝ : ι;  a✝ : x✝ ∈ s  ⊢ (g x✝²).re * a x✝² x✝ * ((g x✝¹).re * a x✝¹ x✝) + (g x✝²).im * a x✝² x✝ * ((g x✝¹).im * a x✝¹ x✝) = a x✝² x✝ * a x✝¹ x✝ * ((g x✝²).re * (g x✝¹).re + (g x✝²).im * (g x✝¹).im) -/ ring

def Pq (s : Finset ι) (a : Fin n → ι → ℝ) (g : Fin n → ℂ) : ℂ := ∑ u ∈ s, (∑ v, g v * a v u) ^ 2 / 2

lemma Pq_eq (s : Finset ι) (a : Fin n → ι → ℝ) (g) : Pq s a g = ∑ v, ∑ w, (∑ u ∈ s, a v u * a w u : ℝ) * (g w * g v) / 2 := by
  simp only [Pq, sq, Complex.ofReal_sum, mul_sum, sum_div, sum_mul, sum_comm (s := s)]
  --> ⊢ ∑ x, ∑ y, ∑ x_1 ∈ s, g y * ↑(a y x_1) * (g x * ↑(a x x_1)) / 2 = ∑ x, ∑ x_1, ∑ i ∈ s, ↑(a x i * a x_1 i) * (g x_1 * g x) / 2
  congr! 3; simp; /-> x✝² : Fin n;  a✝² : x✝² ∈ univ;  x✝¹ : Fin n;  a✝¹ : x✝¹ ∈ univ;  x✝ : ι;  a✝ : x✝ ∈ s  ⊢ g x✝¹ * ↑(a x✝¹ x✝) * (g x✝² * ↑(a x✝² x✝)) = ↑(a x✝² x✝) * ↑(a x✝¹ x✝) * (g x✝¹ * g x✝²) -/ ring

lemma sq_near (x y : ℂ) : ‖y ^ 2 - x ^ 2‖ ≤ (2 * ‖x‖ + ‖y - x‖) * ‖y - x‖ := by
  grw [sq_sub_sq, norm_mul, norm_add_le, norm_le_insert' y x]; /-> ⊢ (‖x‖ + ‖y - x‖ + ‖x‖) * ‖y - x‖ ≤ (2 * ‖x‖ + ‖y - x‖) * ‖y - x‖ -/ linarith

lemma Pq_near {s : Finset ι} {a : Fin n → ι → ℝ} {g x} {e : ℝ} (he : 0 < e) (h : Zq s a (g - x) ≤ e ^ 2) :
    ‖Pq s a g‖ ≤ ‖Pq s a x‖ + e * (Zq s a x + e + 1) := by
  have : e * ‖Pq s a g - Pq s a x‖ ≤ e ^ 2 * Zq s a x + (e + 1) * Zq s a (g - x) := by
    grw [Pq, Pq, ← sum_sub_distrib, norm_sum_le]
    --> ⊢ e * ∑ i ∈ s, ‖(∑ v, g v * ↑(a v i)) ^ 2 / 2 - (∑ v, x v * ↑(a v i)) ^ 2 / 2‖ ≤ …
    simp only [Zq, mul_sum, ← sum_add_distrib, ← sub_div]
    --> ⊢ ∑ i ∈ s, e * ‖((∑ v, g v * ↑(a v i)) ^ 2 - (∑ v, x v * ↑(a v i)) ^ 2) / 2‖ ≤ ∑ x_1 ∈ s, (e ^ 2 * en (∑ v, x v * ↑(a v x_1)) + (e + 1) * en (∑ v, (g - x) v * ↑(a v x_1)))
    refine sum_le_sum fun u _ => ?_
    --> u : ι;  x✝ : u ∈ s
    --> ⊢ e * ‖((∑ v, g v * ↑(a v u)) ^ 2 - (∑ v, x v * ↑(a v u)) ^ 2) / 2‖ ≤ e ^ 2 * en (∑ v, x v * ↑(a v u)) + (e + 1) * en (∑ v, (g - x) v * ↑(a v u))
    grw [norm_div, sq_near]; simp [en, sub_mul]
    --> ⊢ e * ((2 * ‖∑ v, x v * ↑(a v u)‖ + ‖∑ v, g v * ↑(a v u) - ∑ v, x v * ↑(a v u)‖) * ‖∑ v, g v * ↑(a v u) - ∑ v, x v * ↑(a v u)‖ / 2) ≤ e ^ 2 * (‖∑ v, x v * ↑(a v u)‖ ^ 2 / 2) + (e + 1) * (‖∑ x, g x * ↑(a x u) - ∑ x_1, x x_1 * ↑(a x_1 u)‖ ^ 2 / 2)
    linarith [sq_nonneg (e * ‖∑ v, x v * a v u‖ - ‖∑ v, g v * a v u - ∑ v, x v * a v u‖)]
  grw [h, ← norm_sub_norm_le] at this
  --> this : e * (‖Pq s a g‖ - ‖Pq s a x‖) ≤ e ^ 2 * Zq s a x + (e + 1) * e ^ 2
  exact le_of_mul_le_mul_left (by linarith) he

lemma Zq_le (hV : Tame V) (hn : 0 < n) (s : Finset ι) (a : Fin n → ι → ℝ) {B : ℝ} (h : Cert V (∑ v, ∑ u ∈ s, a v u ^ 2) B) :
    ∫ g, V (Zq s a g, Pq s a g) ∂GN n ≤ B := by
  have M := Matrix.posSemidef_sum s fun u _ => Matrix.posSemidef_vecMulVec_self_star (a · u)
  --> M : (∑ i ∈ s, Matrix.vecMulVec (fun x => a x i) (star fun x => a x i)).PosSemidef
  have h0 := M.eigenvalues_nonneg
  --> h0 : ∀ (i : Fin n), 0 ≤ ⋯.eigenvalues i
  have h1 := M.1.trace_eq_sum_eigenvalues
  --> h1 : (∑ i ∈ s, Matrix.vecMulVec (fun x => a x i) (star fun x => a x i)).trace = ∑ i, ↑(⋯.eigenvalues i)
  have h2 (v w) := congr($(M.1.spectral_theorem) v w)
  --> h2 : ∀ (v w : Fin n), (∑ i ∈ s, Matrix.vecMulVec (fun x => a x i) (star fun x => a x i)) v w = ((Unitary.conjStarAlgAut ℝ (Matrix (Fin n) (Fin n) ℝ)) ⋯.eigenvectorUnitary) (Matrix.diagonal (RCLike.ofReal ∘ ⋯.eigenvalues)) v w
  generalize M.1.eigenvalues = l, M.1.eigenvectorUnitary = U at *
  --> l : Fin n → ℝ;  U : ↥(Matrix.unitaryGroup (Fin n) ℝ);  h0 : ∀ (i : Fin n), 0 ≤ l i
  --> h1 : (∑ i ∈ s, Matrix.vecMulVec (fun x => a x i) (star fun x => a x i)).trace = ∑ i, ↑(l i)
  --> h2 : ∀ (v w : Fin n), … = (… U) (Matrix.diagonal (RCLike.ofReal ∘ l)) v w
  have h3 (v w) := congr($(U.2.2) v w)
  --> h3 : ∀ (v w : Fin n), (↑U * star ↑U) v w = 1 v w
  simp [Matrix.sum_apply, Matrix.mul_apply, Matrix.vecMulVec_apply, Matrix.diagonal_apply, Matrix.trace] at h1 h2 h3
  --> h1 : ∑ i, ∑ c ∈ s, a i c * a i c = ∑ x, l x
  --> h2 : ∀ (v w : Fin n), ∑ c ∈ s, a v c * a w c = ∑ x, ↑U v x * l x * ↑U w x
  --> h3 : ∀ (v w : Fin n), ∑ x, ↑U v x * ↑U w x = 1 v w
  let T : (PiLp 2 fun _ : Fin n => ℂ) →ₗᵢ[ℝ] PiLp 2 fun _ : Fin n => ℂ := ⟨⟨⟨fun g => .toLp 2 fun i => ∑ v, g v * U.1 v i,
    fun _ _ => by ext; simp [add_mul, sum_add_distrib]⟩, fun _ _ => by ext; simp [mul_sum, mul_assoc]⟩, fun g => by
      --> g : PiLp 2 fun x => ℂ
      --> ⊢ ‖{ toFun := fun g => WithLp.toLp 2 fun i => ∑ v, g.ofLp v * ↑(↑U v i), map_add' := ⋯, map_smul' := ⋯ } g‖ = ‖g‖
      have := Zq_eq univ U.1 g
      --> this : Zq univ (↑U) g.ofLp = ∑ v, ∑ w, (∑ u, ↑U v u * ↑U w u) * inner ℝ (g.ofLp w) (g.ofLp v) / 2
      simp [h3, Matrix.one_apply, ← sum_div, -Complex.inner] at this
      --> this : Zq univ (↑U) g.ofLp = (∑ i, ‖g.ofLp i‖ ^ 2) / 2
      simp [Zq, en, ← sum_div] at this
      --> this : ∑ i, ‖∑ v, g.ofLp v * ↑(↑U v i)‖ ^ 2 = ∑ i, ‖g.ofLp i‖ ^ 2
      simp [PiLp.norm_eq_of_L2, this]⟩
  let f (g : PiLp 2 fun _ : Fin n => ℂ) := V (∑ i, l i * en (g i), ∑ i, l i * (g i ^ 2 / 2))
  have := integral_map_equiv (μ := stdGaussian _) (T.toLinearIsometryEquiv rfl).toMeasurableEquiv f
  --> this : ∫ (y : PiLp 2 fun x => ℂ), f y ∂Measure.map (⇑(T.toLinearIsometryEquiv ⋯).toMeasurableEquiv) (stdGaussian (PiLp 2 fun x => ℂ)) = ∫ (x : PiLp 2 fun x => ℂ), f ((T.toLinearIsometryEquiv ⋯).toMeasurableEquiv x) ∂stdGaussian (PiLp 2 fun x => ℂ)
  rw [LinearIsometryEquiv.coe_toMeasurableEquiv, stdGaussian_map, ← GN_std, integral_map_equiv, integral_map_equiv] at this
  --> this : ∫ (x : Fin n → ℂ), f ((MeasurableEquiv.toLp 2 (Fin n → ℂ)) x) ∂GN n = ∫ (x : Fin n → ℂ), f ((T.toLinearIsometryEquiv ⋯) ((MeasurableEquiv.toLp 2 (Fin n → ℂ)) x)) ∂GN n
  refine le_of_eq_of_le (.trans (congrArg _ (funext fun g => congrArg V ?_)) this.symm) (diag_le hV hn h0 (by simpa [← h1, sq] using h))
  --> g : Fin n → ℂ
  --> ⊢ (Zq s a g, Pq s a g) = (∑ i, l i * en (((T.toLinearIsometryEquiv ⋯) ((MeasurableEquiv.toLp 2 (Fin n → ℂ)) g)).ofLp i), ∑ i, ↑(l i) * (((T.toLinearIsometryEquiv ⋯) ((MeasurableEquiv.toLp 2 (Fin n → ℂ)) g)).ofLp i ^ 2 / 2))
  trans (fun a => (Zq univ a g, Pq univ a g)) fun v i => U.1 v i * √(l i)
  --> ⊢ (Zq s a g, Pq s a g) = (fun a => (Zq univ a g, Pq univ a g)) fun v i => ↑U v i * √(l i)
  · simp only [Zq_eq, Pq_eq, h2, mul_mul_mul_comm _ (√_), mul_self_sqrt (h0 _), mul_right_comm _ (l _)]
  --> ⊢ ((fun a => (Zq univ a g, Pq univ a g)) fun v i => ↑U v i * √(l i)) = …
  · ext <;> simp only [Zq, Pq] <;> refine sum_congr rfl fun i _ => ?_ <;> simp [T, en, ← mul_assoc, ← sum_mul, mul_pow, h0, show (√(l i) : ℂ) ^ 2 = l i from mod_cast sq_sqrt (h0 i)] <;> ring

lemma Zq_near (s : Finset ι) (a : Fin n → ι → ℝ) {g x : Fin n → ℂ} :
    |√(Zq s a g) - √(Zq s a x)| ≤ √(Zq s a (g - x)) := by
  let T (g : Fin n → ℂ) : EuclideanSpace ℂ s := .toLp 2 fun u => (∑ v, g v * a v u) / √2
  have e (g) : √(Zq s a g) = ‖T g‖ := by simp [EuclideanSpace.norm_eq, T, Zq, en, div_pow, ← sum_attach s]
  grw [e, e, abs_norm_sub_norm_le, show T g - T x = T (g - x) by ext; simp [T, sub_mul, sub_div], ← e]

lemma Zq_small (s : Finset ι) (a : Fin n → ι → ℝ) {g x : Fin n → ℂ} {δ : ℝ} (h : ∀ v, en (g v - x v) ≤ δ) :
    Zq s a (g - x) ≤ n * δ * ∑ v, ∑ u ∈ s, a v u ^ 2 := by
  grw [sum_comm, mul_sum, Zq]
  --> ⊢ ∑ u ∈ s, en (∑ v, (g - x) v * ↑(a v u)) ≤ ∑ i ∈ s, ↑n * δ * ∑ x, a x i ^ 2
  gcongr with u
  --> u : ι;  a✝ : u ∈ s  ⊢ en (∑ v, (g - x) v * ↑(a v u)) ≤ ↑n * δ * ∑ x, a x u ^ 2
  have := sum_le_card_nsmul univ _ _ fun v _ => h v
  --> this : ∑ v, en (g v - x v) ≤ #univ • δ
  simp [en, ← sum_div] at this
  --> this : (∑ i, ‖g i - x i‖ ^ 2) / 2 ≤ ↑n * δ
  grw [← this, en, norm_sum_le]
  --> ⊢ (∑ i, ‖(g - x) i * ↑(a i u)‖) ^ 2 / 2 ≤ (∑ i, ‖g i - x i‖ ^ 2) / 2 * ∑ x, a x u ^ 2
  simp only [norm_mul]
  --> ⊢ (∑ x_1, ‖(g - x) x_1‖ * ‖↑(a x_1 u)‖) ^ 2 / 2 ≤ (∑ i, ‖g i - x i‖ ^ 2) / 2 * ∑ x, a x u ^ 2
  grw [sum_mul_sq_le_sq_mul_sq]; /-> ⊢ ((∑ i, ‖(g - x) i‖ ^ 2) * ∑ i, ‖↑(a i u)‖ ^ 2) / 2 ≤ (∑ i, ‖g i - x i‖ ^ 2) / 2 * ∑ x, a x u ^ 2 -/ simp [div_mul_eq_mul_div]

def box (a δ : ℝ) (k : ℕ) : Set ℝ := .Ioc (a + k * δ) (a + (k + 1 : ℕ) * δ)

lemma box_inj {a δ x : ℝ} {j k : ℕ} (h : x ∈ box a δ j) (l : x ∈ box a δ k) : j = k := by
  simp [box] at h l
  --> h : a + ↑j * δ < x ∧ x ≤ a + (↑j + 1) * δ;  l : a + ↑k * δ < x ∧ x ≤ a + (↑k + 1) * δ
  have : j < k + 1 ∧ k < j + 1 := by rify; /-> ⊢ ↑j < ↑k + 1 ∧ ↑k < ↑j + 1 -/ constructor <;> nlinarith
  omega

def Dis (M : ℕ) (p : ℕ → ℝ) (n : ℕ) (F : (Fin n → ℕ × ℕ) → ℝ) : ℝ :=
  ∑ k ∈ Fintype.piFinset fun _ => range M ×ˢ range M, (∏ v, p (k v).1 * p (k v).2) * F k

lemma Dis_le {a δ : ℝ} (M : ℕ) {F : (Fin n → ℕ × ℕ) → ℝ} {G : (Fin n → ℂ) → ℝ} (hG : Integrable G (GN n)) (h0 : ∀ g, 0 ≤ G g)
    (h : ∀ k g, (∀ v, g v ∈ box a δ (k v).1 ×ℂ box a δ (k v).2) → F k ≤ G g) : Dis M (G1.real <| box a δ ·) n F ≤ ∫ g, G g ∂GN n := by
  let B (k : Fin n → ℕ × ℕ) := Set.univ.pi fun v => box a δ (k v).1 ×ℂ box a δ (k v).2
  have m (k) : MeasurableSet (B k) := .univ_pi fun _ => .inter (Complex.measurable_re measurableSet_Ioc) (Complex.measurable_im measurableSet_Ioc)
  refine le_trans (sum_le_sum fun k _ => ?_) ((integral_biUnion_finset _ (fun k _ => m k) (fun j _ k _ e => Set.disjoint_left.2 fun g x y =>
    e (funext fun v => Prod.ext (box_inj (x v ⟨⟩).1 (y v ⟨⟩).1) (box_inj (x v ⟨⟩).2 (y v ⟨⟩).2))) fun _ _ => hG.integrableOn).ge.trans
    (setIntegral_le_integral hG (.of_forall h0)))
  --> k : Fin n → ℕ × ℕ;  x✝ : k ∈ Fintype.piFinset fun x => range M ×ˢ range M
  --> ⊢ (∏ v, (fun x => G1.real (box a δ x)) (k v).1 * (fun x => G1.real (box a δ x)) (k v).2) * F k ≤ ∫ (x : Fin n → ℂ) in B k, G x ∂GN n
  grw [← setIntegral_ge_of_const_le_real (m k) (by simp) (fun g hg => h k g (hg · ⟨⟩)) hG.integrableOn, mul_comm]
  --> ⊢ F k * ∏ v, … ≤ F k * (GN n).real (B k)
  have (s t : Set ℝ) : G2 (s ×ℂ t) = G1 s * G1 t := by rw [G2_eq, MeasurableEquiv.map_apply, ← Measure.prod_prod]; /-> ⊢ (G1.prod G1) (⇑Complex.measurableEquivRealProd.symm ⁻¹' (s ×ℂ t)) = (G1.prod G1) (s ×ˢ t) -/ rfl
  simp [Measure.real, B, this]

open Chance in
lemma EL.unif {a b : ℝ} (h : a ≤ b) : EL (fun d => chk (a < uniform d 0 ∧ uniform d 0 ≤ b)) (b - a) := by
  refine ⟨_, (tame_chk (fun u => a < u ∧ u ≤ b) (by fun_prop)).1.comp (law_uniform 0).1,
    fun _ => ite_nonneg zero_le_one le_rfl, fun _ => le_rfl, sub_nonneg.2 h, ?_⟩
  --> ⊢ ∫⁻ (d : Draw), ENNReal.ofReal (((fun x => chk (a < x ∧ x ≤ b)) ∘ fun x => uniform x 0) d) ∂law ≤ ENNReal.ofReal (b - a)
  grw [← volume_Ioc, ← Measure.restrict_apply_le (.Icc 0 1), ← (law_uniform 0).measure_preimage nullMeasurableSet_Ioc, ← lintegral_indicator_one_le]
  --> ⊢ … ≤ ∫⁻ (a_1 : Draw), ((fun x => uniform x 0) ⁻¹' Set.Ioc a b).indicator 1 a_1 ∂law
  exact lintegral_mono fun d => by simp [chk, Set.indicator]; /-> d : Draw  ⊢ ENNReal.ofReal (if a < uniform d 0 ∧ uniform d 0 ≤ b then 1 else 0) ≤ if a < uniform d 0 ∧ uniform d 0 ≤ b then 1 else 0 -/ split <;> simp

open Chance in
lemma EL.dis {M : ℕ} {c : ℕ → ℝ} (hc : ∀ k, c k ≤ c (k + 1)) {F : (Fin n → ℕ × ℕ) → ℝ} {G : Draw → ℝ} (h0 : ∀ k, 0 ≤ F k)
    (h : let P (d k) := k < M ∧ c k < uniform d 0 ∧ uniform d 0 ≤ c (k + 1)
      ∀ d, G d = 0 ∨ ∃ k, (∀ v : Fin n, P (part (part d v) 0) (k v).1 ∧ P (part (part d v) 1) (k v).2) ∧ G d ≤ F k) :
    EL G (Dis M (fun k => c (k + 1) - c k) n F) := by
  have p {p : Prop} {_ : Decidable p} : 0 ≤ chk p := ite_nonneg zero_le_one le_rfl
  refine (EL.sum (s := Fintype.piFinset fun _ => range M ×ˢ range M) fun k _ => (EL.prod (s := range n) (fun v =>
    let x := if h : v < n then k ⟨v, h⟩ else 0; (EL.unif (hc x.1)).two (.unif (hc x.2)) fun _ => p) fun _ _ => mul_nonneg p p).mul (h0 k)).mono
    (fun d => ?_) (by simp [Dis, prod_range, mul_comm (F _)])
  --> d : Draw  ⊢ (long)
  have q (k) {f : ℕ → ℝ} (h : ∀ i, 0 ≤ f i) := mul_nonneg (h0 k) (prod_nonneg (s := range n) fun i _ => h i)
  --> q : ∀ (k : Fin n → ℕ × ℕ) {f : ℕ → ℝ}, (∀ (i : ℕ), 0 ≤ f i) → 0 ≤ F k * ∏ i ∈ range n, f i  ⊢ (long)
  obtain h | ⟨k, h1, h2⟩ := h d
  --> h : G d = 0  ⊢ (long)
  · exact h ▸ sum_nonneg fun _ _ => q _ fun _ => mul_nonneg p p
  --> k : Fin n → ℕ × ℕ
  --> h1 : ∀ (v : Fin n), (fun d k => k < M ∧ c k < uniform d 0 ∧ uniform d 0 ≤ c (k + 1)) (part (part d ↑v) 0) (k v).1 ∧ (fun d k => k < M ∧ c k < uniform d 0 ∧ uniform d 0 ≤ c (k + 1)) (part (part d ↑v) 1) (k v).2
  --> h2 : G d ≤ F k  ⊢ (long)
  refine le_trans ?_ (single_le_sum (a := k) (fun _ _ => q _ fun _ => mul_nonneg p p) (by simp [h1]))
  --> ⊢ G d ≤ F k * ∏ i ∈ range n, chk (c (if h : i < n then k ⟨i, h⟩ else 0).1 < uniform (part (part d i) 0) 0 ∧ uniform (part (part d i) 0) 0 ≤ c ((if h : i < n then k ⟨i, h⟩ else 0).1 + 1)) * chk (c (if h : i < n then k ⟨i, h⟩ else 0).2 < uniform (part (part d i) 1) 0 ∧ uniform (part (part d i) 1) 0 ≤ c ((if h : i < n then k ⟨i, h⟩ else 0).2 + 1))
  simpa [prod_range, h1, chk]

end Ins

end
end

section -- U.Lap



/-! A random product probe is unlikely to be much smaller than the norm. -/
noncomputable section
namespace Ins
open Finset Real Numerics Chance MeasureTheory

class FF : Prop where
  out : Facts

macro "fact%" n:num : term => do
  let mut t ← `(FF.out)
  for _ in [1:n.getNat] do t ← `(And.right $t)
  `(And.left $t)

variable [FF]

lemma K_eq : K = ln (NC + 1) + ln NC := (fact% 1).1
lemma N0_lt : N0 + 1 < H := pick fact% 1
lemma sig_pos : 0 < sig := pick fact% 1
lemma CL_pos : 0 < CL := pick fact% 1
lemma eta1_pos : 0 < eta1 := pick fact% 1
lemma mu_pos : 0 < mu := pick fact% 1
lemma wmin_nonneg : 0 ≤ wmin := pick fact% 1
lemma gl_NC : gl NC = 2 := pick fact% 1
lemma eps_pos : 0 < eps := pick fact% 1
lemma par_pos : ∀ t < 3, 0 < th t ∧ 0 < eta t ∧ 0 < un t ∧ 0 < uv t := pick fact% 1
lemma gl_pos : ∀ c < NC + 1, 0 < gl c := pick fact% 1
lemma thr_pos : 0 < thr := pick fact% 1
lemma bd_succ (c : ℕ) : bd (c + 1) = bd c + ln c := sum_range_succ _ _
lemma wo_succ (c : ℕ) : wo (c + 1) = wo c + wn c := sum_range_succ _ _

lemma mz_nonneg : ∀ {i}, i ≤ NG → 0 ≤ mz i
  | 0, _ => (fact% 2).1.ge
  | i + 1, h => ((fact% 2).2.1 i h).le

lemma mz_cell {x : ℝ} (h0 : 0 ≤ x) {n : ℕ} (hn : 0 < n) (h : x ≤ mz n) : ∃ k < n, mz k ≤ x ∧ x ≤ mz (k + 1) := by
  induction n, hn using Nat.le_induction with
  --> h : x ≤ mz (Nat.succ 0)  ⊢ ∃ k < Nat.succ 0, mz k ≤ x ∧ x ≤ mz (k + 1)
  | base => exact ⟨0, one_pos, (fact% 2).1.trans_le h0, h⟩
  --> hmn✝ : Nat.succ 0 ≤ n;  ih : x ≤ mz n → ∃ k < n, mz k ≤ x ∧ x ≤ mz (k + 1);  h : x ≤ mz (n + 1)
  --> ⊢ ∃ k < n + 1, mz k ≤ x ∧ x ≤ mz (k + 1)
  | succ n _ ih => exact (le_total (mz n) x).elim (⟨n, by omega, ·, h⟩) fun k => (ih k).imp fun _ h => ⟨h.1.step, h.2⟩

lemma score_eq (c x y p) : score c x y p = lf c + ∑ j ∈ range NM, lv c 0 j * chk (lv c 1 j ^ 2 ≤ x ∧ y ≤ lv c 2 j ^ 2 ∧ (c < NC ∨ p ≤ lv c 3 j)) := by simp [score, chk]

lemma layer_le {c : ℕ} (hc : c < NC + 1) {f g : ℕ → ℝ}
    (h : ∀ j, 0 ≤ lv c 1 j ∧ lv c 1 j ≤ lv c 2 j ∧ (lv c 2 j + eps) ^ 2 < mz NG ∧ 0 ≤ lv c 3 j → f j ≤ g j) :
    lf c + ∑ j ∈ range NM, lv c 0 j * f j ≤ lf c + ∑ j ∈ range NM, lv c 0 j * g j :=
  add_le_add le_rfl (sum_le fun j hj => have k := ((fact% 2).2.2.1 c hc).2 j hj; mul_le_mul_of_nonneg_left (h j k.2) k.1)

lemma score_ge {c : ℕ} (hc : c < NC + 1) (x y p) : lf c ≤ score c x y p := by
  rw [score_eq]; /-> ⊢ lf c ≤ lf c + ∑ j ∈ range NM, lv c 0 j * chk (lv c 1 j ^ 2 ≤ x ∧ y ≤ lv c 2 j ^ 2 ∧ (c < NC ∨ p ≤ lv c 3 j)) -/ exact le_trans (by simp) (layer_le hc (f := 0) fun _ _ => ite_nonneg zero_le_one le_rfl)

lemma hit_eq {a b k r} (h : k < NG) : hit a b k r =
    if b < mz r then 0 else min (rate (-a) (k + 1) * rate (mz (r + 1)) (k + 1)) 1 - rate (-b) k * rate (mz r) k := by
  have := (fact% 2).2.1 k h
  --> this : 0 < mz (k + 1)
  simp only [hit, rate, this, if_true, ← max_div_div_right this.le, ← min_neg_neg, exp_monotone.map_min]
  --> ⊢ (if b < mz r then 0 else min (rexp (-((a - mz (r + 1)) / mz (k + 1)))) (rexp (-(0 / mz (k + 1)))) - if 0 < mz k then rexp (-((b - mz r) / mz k)) else 0) = if b < mz r then 0 else min (rexp (-a / mz (k + 1)) * rexp (mz (r + 1) / mz (k + 1))) 1 - (if 0 < mz k then rexp (-b / mz k) else 0) * if 0 < mz k then rexp (mz r / mz k) else 0
  split_ifs <;> simp [← exp_add] <;> ring_nf

lemma hit_le {a b l x : ℝ} {k r : ℕ} (h : a ≤ b) (hk : k < NG) (hl : mz k ≤ l ∧ l ≤ mz (k + 1)) (hx : mz r ≤ x ∧ x ≤ mz (r + 1)) :
    ∫ g, chk (a ≤ l * en g + x ∧ l * en g + x ≤ b) ∂G2 ≤ hit a b k r := by
  have l0 := (mz_nonneg hk.le).trans hl.1
  --> l0 : 0 ≤ l
  unfold hit; split
  --> h✝ : b < mz r  ⊢ ∫ (g : ℂ), chk (a ≤ l * en g + x ∧ l * en g + x ≤ b) ∂G2 ≤ 0
  · exact integral_nonpos fun g => (if_neg fun h => by linarith [h.2, mul_nonneg l0 (en_nonneg g)]).le
  --> h✝ : ¬b < mz r
  --> ⊢ … ≤ rexp (-(max (a - mz (r + 1)) 0 / mz (k + 1))) - if 0 < mz k then rexp (-((b - mz r) / mz k)) else 0
  have L0 := (fact% 2).2.1 k hk
  --> L0 : 0 < mz (k + 1)
  refine G2_window (p := fun t => a ≤ l * t + x ∧ l * t + x ≤ b) (by fun_prop) (by positivity) _ (fun _ => by bound) fun t ht => ?_
  --> t : ℝ;  ht : 0 ≤ t
  --> ⊢ chk (a ≤ l * t + x ∧ l * t + x ≤ b) + chk (0 < mz k ∧ (b - mz r) / mz k < t) ≤ chk (max (a - mz (r + 1)) 0 / mz (k + 1) ≤ t)
  have := mul_le_mul_of_nonneg_right hl.1 ht; have := mul_le_mul_of_nonneg_right hl.2 ht; have := mul_nonneg l0 ht
  --> this✝¹ : mz k * t ≤ l * t;  this✝ : l * t ≤ mz (k + 1) * t;  this : 0 ≤ l * t
  simp only [div_le_iff₀' L0, and_congr_right (div_lt_iff₀' (c := mz k)), max_le_iff]
  --> ⊢ chk (a ≤ l * t + x ∧ l * t + x ≤ b) + chk (0 < mz k ∧ b - mz r < mz k * t) ≤ chk (a - mz (r + 1) ≤ mz (k + 1) * t ∧ 0 ≤ mz (k + 1) * t)
  grind [chk]

abbrev Wide (c s j : ℕ) (x : ℝ × ℂ) : Prop := (s * max (lv c 1 j - eps) 0 ^ 2 ≤ x.1 ∧ x.1 ≤ (lv c 2 j + eps) ^ 2) ∧
  (c < NC ∨ ‖x.2‖ ≤ lv c 3 j + eps * (lv c 2 j ^ 2 + eps + 1))

lemma tame_wide (c s j) : Tame (chk <| Wide c s j ·) := tame_chk _ (by unfold Wide; /-> ⊢ Measurable fun x => (↑s * max (lv c 1 j - eps) 0 ^ 2 ≤ x.1 ∧ x.1 ≤ (lv c 2 j + eps) ^ 2) ∧ (c < NC ∨ ‖x.2‖ ≤ lv c 3 j + eps * (lv c 2 j ^ 2 + eps + 1)) -/ fun_prop)

def wider (c s : ℕ) (x : ℝ × ℂ) : ℝ := lf c + ∑ j ∈ range NM, lv c 0 j * chk (Wide c s j x)

lemma tame_wider (c s) : Tame (wider c s) := by
  refine ⟨.const_add (Finset.measurable_sum _ fun _ _ => (tame_wide ..).1.const_mul _) _, |lf c| + ∑ j ∈ range NM, |lv c 0 j|, fun x => ?_⟩
  --> x : ℝ × ℂ  ⊢ |wider c s x| ≤ |lf c| + ∑ j ∈ range NM, |lv c 0 j|
  grw [wider, abs_add_le, abs_sum_le_sum_abs]
  --> ⊢ |lf c| + ∑ i ∈ range NM, |lv c 0 i * chk (Wide c s i x)| ≤ |lf c| + ∑ j ∈ range NM, |lv c 0 j|
  exact add_le_add le_rfl (sum_le fun _ _ => by unfold chk; /-> x✝ : x✝¹ < NM  ⊢ |lv c 0 x✝¹ * if Wide c s x✝¹ x then 1 else 0| ≤ |lv c 0 x✝¹| -/ split <;> simp)

lemma cert {c i : ℕ} (hc : c < NC) (hi : i < mn c + 1) {z : ℝ} (z1 : mz i ≤ z) (z2 : z ≤ mz (min (i + 1) (mn c))) :
    Cert (wider (c + 1) (min (mn c - i) 1)) z (if i < mn c then score c (mz i) (mz (i + 1)) 0 else lf c) := by
  intro l m hl hm e
  --> l m : ℝ;  hl : 0 ≤ l;  hm : 0 ≤ m;  e : l + m = z
  --> ⊢ ∃ a b c_1, 0 ≤ c_1 ∧ (∀ (r : ℝ), 0 ≤ r → ∀ (p : ℂ), ∫ (g : ℂ), wider (c + 1) (min (mn c - i) 1) (l * en g + r, ↑l * (g ^ 2 / 2) + p) ∂G2 ≤ a + c_1 * (r - b) ^ 2) ∧ a + c_1 * ((m - b) ^ 2 + min l m * m) ≤ if i < mn c then score c (mz i) (mz (i + 1)) 0 else lf c
  obtain ⟨-, n0, n1, -, h⟩ := (fact% 2).2.2.2.1 c hc
  --> n0 : 0 < mn c;  n1 : mn c ≤ NG;  h : ∀ k < mn c, certify c k = 1
  obtain ⟨k, k0, k1⟩ := mz_cell hl (by omega) (z2.trans' (by linarith))
  --> k : ℕ;  k0 : k < min (i + 1) (mn c);  k1 : mz k ≤ l ∧ l ≤ mz (k + 1)
  obtain ⟨h0, h1, h2, h3⟩ := is_one.1 ((is_one.1 (h k (by omega)) i hi).resolve_left (by omega))
  --> h0 : 0 ≤ mq 2 c k i;  h2 : lf (c + 1) ≤ mq 0 c k i + mq 2 c k i * max (mz NG - mq 1 c k i) 0 ^ 2
  --> h3 : mq 0 c k i + mq 2 c k i * (max (mz (min (i + 1) (mn c)) - mz k - mq 1 c k i) (mq 1 c k i - mz i + mz (k + 1)) ^ 2 + min (mz (k + 1)) (mz (min (i + 1) (mn c)) - mz k) * (mz (min (i + 1) (mn c)) - mz k)) ≤ if i < mn c then score c (mz i) (mz (i + 1)) 0 else lf c
  refine ⟨mq 0 c k i, mq 1 c k i, _, h0, fun x hx p => ?_, ?_⟩
  --> x : ℝ;  hx : 0 ≤ x;  p : ℂ
  --> ⊢ ∫ (g : ℂ), wider (c + 1) (min (mn c - i) 1) (l * en g + x, ↑l * (g ^ 2 / 2) + p) ∂G2 ≤ mq 0 c k i + mq 2 c k i * (x - mq 1 c k i) ^ 2
  · have I (s j) := (tame_wide (c + 1) s j).int (μ := G2) fun g => (l * en g + x, l * (g ^ 2 / 2) + p)
    --> I : ∀ (s j : ℕ), Integrable (fun x_1 => chk (Wide (c + 1) s j (l * en x_1 + x, ↑l * (x_1 ^ 2 / 2) + p))) G2
    have J (a b : ℝ) := (tame_chk (fun x => a ≤ x ∧ x ≤ b) (by fun_prop)).int (μ := G2) (l * en · + x)
    --> J : ∀ (a b : ℝ), Integrable (fun x_1 => chk (a ≤ l * en x_1 + x ∧ l * en x_1 + x ≤ b)) G2
    unfold wider
    --> ⊢ ∫ (g : ℂ), lf (c + 1) + ∑ j ∈ range NM, lv (c + 1) 0 j * chk (Wide (c + 1) (min (mn c - i) 1) j …) ∂G2 ≤ …
    rw [integral_add (by simp) (integrable_finsetSum _ fun _ _ => (I ..).const_mul _), integral_finsetSum _ fun _ _ => (I ..).const_mul _]
    --> ⊢ ∫ (a : ℂ), lf (c + 1) ∂G2 + ∑ i_1 ∈ range NM, ∫ (a : ℂ), lv (c + 1) 0 i_1 * chk (Wide (c + 1) (min (mn c - i) 1) i_1 (l * en a + x, ↑l * (a ^ 2 / 2) + p)) ∂G2 ≤ …
    simp only [integral_const_mul, integral_const, probReal_univ, one_smul, ← sq_abs (x - _)]
    --> ⊢ lf (c + 1) + ∑ x_1 ∈ range NM, lv (c + 1) 0 x_1 * ∫ (a : ℂ), chk (Wide (c + 1) (min (mn c - i) 1) x_1 …) ∂G2 ≤ mq 0 c k i + mq 2 c k i * |x - mq 1 c k i| ^ 2
    rcases le_total x (mz NG) with g | g
    --> g : x ≤ mz NG
    · obtain ⟨r, r0, r1⟩ := mz_cell hx (by omega) g
      --> r : ℕ;  r0 : r < NG;  r1 : mz r ≤ x ∧ x ≤ mz (r + 1)
      refine (layer_le (by omega) fun j h => le_min ?_ ((integral_mono (I ..) (J ..) fun _ => chk_mono And.left).trans ((hit_le ?_ (by omega) k1 r1).trans_eq (hit_eq (by omega))))).trans ((h1 r r0).trans ?_)
      --> j : ℕ
      --> h : 0 ≤ lv (c + 1) 1 j ∧ lv (c + 1) 1 j ≤ lv (c + 1) 2 j ∧ (lv (c + 1) 2 j + eps) ^ 2 < mz NG ∧ 0 ≤ lv (c + 1) 3 j
      --> ⊢ ∫ (x_1 : ℂ), chk (Wide (c + 1) (min (mn c - i) 1) j (l * en x_1 + x, ↑l * (x_1 ^ 2 / 2) + p)) ∂G2 ≤ if NC ≤ c + 1 ∧ 0 < mz k then 1 - rexp (-((lv (c + 1) 3 j + eps * (lv (c + 1) 2 j ^ 2 + eps + 1)) / mz k)) else 1
      · beta_reduce; split_ifs with q
        --> q : NC ≤ c + 1 ∧ 0 < mz k
        --> ⊢ ∫ (x_1 : ℂ), chk (Wide (c + 1) (min (mn c - i) 1) j (l * en x_1 + x, ↑l * (x_1 ^ 2 / 2) + p)) ∂G2 ≤ 1 - rexp (-((lv (c + 1) 3 j + eps * (lv (c + 1) 2 j ^ 2 + eps + 1)) / mz k))
        · obtain ⟨-, -, -, h⟩ := h
          --> h : 0 ≤ lv (c + 1) 3 j
          have := eps_pos; have := q.2.trans_le k1.1
          --> this✝ : 0 < eps;  this : 0 < l
          refine (integral_mono (I ..) ((tame_chk (· ≤ (_ : ℝ)) (by fun_prop)).int _) fun g => chk_mono fun h => ?_).trans (G2_disk (-p / l) (div_nonneg (by positivity) q.2.le))
          --> g : ℂ;  h : Wide (c + 1) (min (mn c - i) 1) j (l * en g + x, ↑l * (g ^ 2 / 2) + p)
          --> ⊢ ‖-p / ↑l - g ^ 2 / 2‖ ≤ (lv (c + 1) 3 j + eps * (lv (c + 1) 2 j ^ 2 + eps + 1)) / mz k
          grw [le_div_iff₀ q.2, k1.1, ← h.2.resolve_left q.1.not_gt, show -p / l - g ^ 2 / 2 = -((l * (g ^ 2 / 2) + p) / l) by field [Complex.ofReal_ne_zero.2 this.ne']]
          --> ⊢ ‖-((↑l * (g ^ 2 / 2) + p) / ↑l)‖ * l ≤ ‖(l * en g + x, ↑l * (g ^ 2 / 2) + p).2‖
          simp [abs_of_pos this, this.ne']
        --> q : ¬(NC ≤ c + 1 ∧ 0 < mz k)
        --> ⊢ ∫ (x_1 : ℂ), chk (Wide (c + 1) (min (mn c - i) 1) j (l * en x_1 + x, ↑l * (x_1 ^ 2 / 2) + p)) ∂G2 ≤ 1
        · exact (integral_mono (I ..) (integrable_const 1) fun _ => ite_le_one le_rfl zero_le_one).trans (by simp)
      --> j : ℕ
      --> h : 0 ≤ lv (c + 1) 1 j ∧ lv (c + 1) 1 j ≤ lv (c + 1) 2 j ∧ (lv (c + 1) 2 j + eps) ^ 2 < mz NG ∧ 0 ≤ lv (c + 1) 3 j
      --> ⊢ ↑(min (mn c - i) 1) * max (lv (c + 1) 1 j - eps) 0 ^ 2 ≤ (lv (c + 1) 2 j + eps) ^ 2
      · grw [min_le_right, Nat.cast_one, one_mul]; gcongr; /-> ⊢ max (lv (c + 1) 1 j - eps) 0 ≤ lv (c + 1) 2 j + eps -/ apply max_le <;> linarith [eps_pos.le]
      --> ⊢ mq 0 c k i + mq 2 c k i * max (max (mz r - mq 1 c k i) (mq 1 c k i - mz (r + 1))) 0 ^ 2 ≤ …
      · gcongr; clear * - r1; /-> ⊢ max (max (mz r - mq 1 c k i) (mq 1 c k i - mz (r + 1))) 0 ≤ |x - mq 1 c k i| -/ grind
    --> g : mz NG ≤ x
    refine (layer_le (by omega) (g := 0) fun j h => integral_nonpos fun g => (if_neg fun k => ?_).le).trans ?_
    --> k0 : k✝ < min (i + 1) (mn c);  k1 : mz k✝ ≤ l ∧ l ≤ mz (k✝ + 1);  h0 : 0 ≤ mq 2 c k✝ i
    --> h2 : lf (c + 1) ≤ mq 0 c k✝ i + mq 2 c k✝ i * max (mz NG - mq 1 c k✝ i) 0 ^ 2
    --> h3 : mq 0 c k✝ i + mq 2 c k✝ i * (max (mz (min (i + 1) (mn c)) - mz k✝ - mq 1 c k✝ i) (mq 1 c k✝ i - mz i + mz (k✝ + 1)) ^ 2 + min (mz (k✝ + 1)) (mz (min (i + 1) (mn c)) - mz k✝) * (mz (min (i + 1) (mn c)) - mz k✝)) ≤ …
    --> j : ℕ
    --> h : 0 ≤ lv (c + 1) 1 j ∧ lv (c + 1) 1 j ≤ lv (c + 1) 2 j ∧ (lv (c + 1) 2 j + eps) ^ 2 < mz NG ∧ 0 ≤ lv (c + 1) 3 j
    --> g : ℂ;  k : Wide (c + 1) (min (mn c - i) 1) j (l * en g + x, ↑l * (g ^ 2 / 2) + p)  ⊢ False
    · linarith [k.1.2, mul_nonneg hl (en_nonneg g)]
    --> ⊢ lf (c + 1) + ∑ j ∈ range NM, lv (c + 1) 0 j * 0 j ≤ mq 0 c k i + mq 2 c k i * |x - mq 1 c k i| ^ 2
    · refine le_trans (by simp) (h2.trans ?_); gcongr; clear * - g; /-> ⊢ max (mz NG - mq 1 c k i) 0 ≤ |x - mq 1 c k i| -/ grind
  --> ⊢ mq 0 c k i + mq 2 c k i * ((m - mq 1 c k i) ^ 2 + min l m * m) ≤ …
  have : m ≤ mz (min (i + 1) (mn c)) - mz k := by linarith
  grw [← h3, ← sq_abs (m - _), show |m - mq 1 c k i| ≤ max (mz (min (i + 1) (mn c)) - mz k - mq 1 c k i) (mq 1 c k i - mz i + mz (k + 1)) by clear * - z1 e k1 this; grind,
    mul_le_mul (min_le_min k1.2 this) this hm (le_min (hl.trans k1.2) (hm.trans this))]

lemma cum_eq (k : ℕ) : cum (k + 1) - cum k = G1.real (box (-(NCoin + 1 : ℕ) / 65536) (1 / 32768) k) := by
  have (a b : ℝ) (h : a ≤ b) : (1 + erf (b / √2)) / 2 - (1 + erf (a / √2)) / 2 = G1.real (.Ioc a b) := by
    have e := intervalIntegral.integral_comp_div (a := a) (b := b) (fun t => exp (-t ^ 2)) (c := √2) (by simp)
    --> e : ∫ (x : ℝ) in a..b, rexp (-(x / √2) ^ 2) = √2 • ∫ (x : ℝ) in a / √2..b / √2, rexp (-x ^ 2)
    have I := Continuous.intervalIntegrable (μ := volume) (u := fun t : ℝ => exp (-t ^ 2)) (by fun_prop) 0
    --> I : ∀ (b : ℝ), IntervalIntegrable (fun t => rexp (-t ^ 2)) volume 0 b
    rw [← intervalIntegral.integral_interval_sub_left (I _) (I _)] at e
    --> e : … = √2 • ((∫ (x : ℝ) in 0..b / √2, rexp (-x ^ 2)) - ∫ (x : ℝ) in 0..a / √2, rexp (-x ^ 2))
    rw [Measure.real, ProbabilityTheory.gaussianReal_apply_eq_integral _ one_ne_zero, ProbabilityTheory.gaussianPDFReal_def,
      ENNReal.toReal_ofReal (by positivity), ← intervalIntegral.integral_of_le h]
    --> ⊢ … = ∫ (x : ℝ) in a..b, (√(2 * π * ↑1))⁻¹ * rexp (-(x - 0) ^ 2 / (2 * ↑1))
    simp [div_pow] at e
    --> e : ∫ (x : ℝ) in a..b, rexp (-(x ^ 2 / 2)) = √2 * …
    simp [erf, neg_div, e]; field_simp; simp; /-> ⊢ (2 * ∫ (t : ℝ) in 0..b / √2, rexp (-t ^ 2)) - 2 * ∫ (t : ℝ) in 0..a / √2, rexp (-t ^ 2) = 2 * ((∫ (t : ℝ) in 0..b / √2, rexp (-t ^ 2)) - ∫ (t : ℝ) in 0..a / √2, rexp (-t ^ 2)) -/ ring
  exact this _ _ (by simp)

def gval (k : ℕ) : ℝ := (2 * k - NCoin) / 65536
abbrev DD := Dis (NCoin + 1) fun k => cum (k + 1) - cum k

lemma stage {c : ℕ} (hc : c < NC) {ι : Type} (s : Finset ι) (a : Fin (wn c) → ι → ℝ) {z : ℝ} (hz : ∑ v, ∑ u ∈ s, a v u ^ 2 = z) :
    DD (wn c) (fun k => (fun x => score (c + 1) (Zq s a x) (Zq s a x) ‖Pq s a x‖) (fun v => ⟨gval (k v).1, gval (k v).2⟩)) ≤ score c z z 0 := by
  obtain ⟨-, n0, n1, n2, -⟩ := (fact% 2).2.2.2.1 c hc
  --> n0 : 0 < mn c;  n1 : mn c ≤ NG;  n2 : ∀ i < mn c + 1, ↑(wn c) * (1 / 65536) ^ 2 * mz i ≤ eps ^ 2
  have z0 : 0 ≤ z := by rw [← hz]; /-> ⊢ 0 ≤ ∑ v, ∑ u ∈ s, a v u ^ 2 -/ positivity
  obtain ⟨i, t, hi, t0, t1, t2, z1, z2⟩ : ∃ (i : ℕ) (t : ℝ), i < mn c + 1 ∧ 0 ≤ t ∧ t ≤ 1 ∧ (i < mn c → t = 1) ∧ mz i ≤ t * z ∧ t * z ≤ mz (min (i + 1) (mn c)) := by
    rcases le_total z (mz (mn c)) with h | h
    --> h : z ≤ mz (mn c)
    · obtain ⟨i, h⟩ := mz_cell z0 n0 h
      --> i : ℕ;  h : i < mn c ∧ mz i ≤ z ∧ z ≤ mz (i + 1)
      exact ⟨i, 1, by omega, by simp [h]⟩
    --> h : mz (mn c) ≤ z
    obtain ⟨t, ⟨t0, t1⟩, e⟩ := intermediate_value_Icc (f := (· * z)) zero_le_one (by fun_prop) ⟨by simpa using mz_nonneg n1, by simpa⟩
    --> t : ℝ;  e : (fun x => x * z) t = mz (mn c);  t0 : 0 ≤ t;  t1 : t ≤ 1
    exact ⟨mn c, t, by omega, t0, t1, by simp [← e]⟩
  have p (a : Fin (wn c) → ι → ℝ) (x) : 0 ≤ Zq s a x := sum_nonneg fun _ _ => en_nonneg _
  have hd : c + 1 < NC + 1 := by omega
  have e : ∑ v, ∑ u ∈ s, (√t * a v u) ^ 2 = t * z := by simp only [mul_pow, sq_sqrt t0, ← hz, mul_sum]
  simp only [DD, cum_eq]
  --> ⊢ (Dis (NCoin + 1) (fun k => G1.real (box (-↑(NCoin + 1) / 65536) (1 / 32768) k)) (wn c) fun k => score (c + 1) (Zq s a …) (Zq s a fun v => { re := gval (k v).1, im := gval (k v).2 }) ‖Pq s a fun v => { re := gval (k v).1, im := gval (k v).2 }‖) ≤ score c z z 0
  refine (Dis_le _ ((tame_wider _ _).int _ (by unfold Zq Pq; fun_prop)) (fun g => ?_) fun k g h => ?_).trans ((Zq_le (n := wn c) (tame_wider _ _)
    (mul_pos (gl_pos c hc.step) (by simp)) s (√t * a · ·) (cert hc hi (z1.trans e.ge) (e.trans_le z2))).trans ?_)
  --> g : Fin (wn c) → ℂ
  --> ⊢ 0 ≤ wider (c + 1) (min (mn c - i) 1) (Zq s (fun x1 x2 => √t * a x1 x2) g, Pq s (fun x1 x2 => √t * a x1 x2) g)
  · exact le_trans (by simpa using ((fact% 2).2.2.1 _ hd).1) (layer_le hd (f := 0) fun _ _ => ite_nonneg zero_le_one le_rfl)
  --> k : Fin (wn c) → ℕ × ℕ;  g : Fin (wn c) → ℂ
  --> h : ∀ (v : Fin (wn c)), g v ∈ box (-↑(NCoin + 1) / 65536) (1 / 32768) (k v).1 ×ℂ box (-↑(NCoin + 1) / 65536) (1 / 32768) (k v).2
  --> ⊢ … ≤ wider (c + 1) (min (mn c - i) 1) (Zq s (fun x1 x2 => √t * a x1 x2) g, Pq s (fun x1 x2 => √t * a x1 x2) g)
  · have N := Zq_small s (√t * a · ·) (g := g) (x := fun v => ⟨gval (k v).1, gval (k v).2⟩) (δ := (1 / 65536) ^ 2) fun v => by
      --> v : Fin (wn c)  ⊢ en (g v - { re := gval (k v).1, im := gval (k v).2 }) ≤ (1 / 65536) ^ 2
      have q {x k} (h : x ∈ box (-(NCoin + 1 : ℕ) / 65536) (1 / 32768) k) : (x - gval k) ^ 2 ≤ (1 / 65536) ^ 2 := by
        simp [box] at h; unfold gval; /-> h : (-1 + -↑NCoin) / 65536 + ↑k * 32768⁻¹ < x ∧ x ≤ (-1 + -↑NCoin) / 65536 + (↑k + 1) * 32768⁻¹  ⊢ (x - (2 * ↑k - ↑NCoin) / 65536) ^ 2 ≤ (1 / 65536) ^ 2 -/ apply sq_le_sq' <;> linarith
      rw [en, Complex.sq_norm, Complex.normSq_apply, Complex.sub_re, Complex.sub_im]; /-> ⊢ (((g v).re - ….re) * ((g v).re - { re := gval (k v).1, im := gval (k v).2 }.re) + ((g v).im - { re := gval (k v).1, im := gval (k v).2 }.im) * ((g v).im - { re := gval (k v).1, im := gval (k v).2 }.im)) / 2 ≤ (1 / 65536) ^ 2 -/ linarith [q (h v).1, q (h v).2]
    --> N : Zq s (fun x1 x2 => √t * a x1 x2) (g - fun v => { re := gval (k v).1, im := gval (k v).2 }) ≤ ↑(wn c) * (1 / 65536) ^ 2 * ∑ v, ∑ u ∈ s, (√t * a v u) ^ 2
    generalize (fun v => Complex.mk (gval (k v).1) _) = x at N ⊢
    --> x : Fin (wn c) → ℂ
    --> N : Zq s (fun x1 x2 => √t * a x1 x2) (g - x) ≤ ↑(wn c) * (1 / 65536) ^ 2 * ∑ v, ∑ u ∈ s, (√t * a v u) ^ 2
    --> ⊢ score (c + 1) (Zq s a x) (Zq s a x) ‖Pq s a x‖ ≤ …
    grw [e, z2, n2 _ (Nat.lt_succ_of_le (min_le_right ..))] at N
    --> N : Zq s (fun x1 x2 => √t * a x1 x2) (g - x) ≤ eps ^ 2
    have S : Zq s (√t * a · ·) x = t * Zq s a x ∧ Pq s (√t * a · ·) x = t * Pq s a x := by
      simp [Zq, Pq, en, mul_left_comm (x _), ← mul_sum, mul_pow, t0, mul_div_assoc, ← Complex.ofReal_pow]
    have P := Pq_near eps_pos N
    --> P : ‖Pq s (fun x1 x2 => √t * a x1 x2) g‖ ≤ ‖Pq s (fun x1 x2 => √t * a x1 x2) x‖ + eps * (Zq s (fun x1 x2 => √t * a x1 x2) x + eps + 1)
    replace N := (Zq_near ..).trans (sqrt_le_sqrt N)
    --> N : |√(Zq s (fun x1 x2 => √t * a x1 x2) g) - √(Zq s (fun x1 x2 => √t * a x1 x2) x)| ≤ √(eps ^ 2)
    rw [sqrt_sq eps_pos.le, S.1, abs_le] at N
    --> N : -eps ≤ … - √(t * Zq s a x) ∧ √(Zq s (fun x1 x2 => √t * a x1 x2) g) - √(t * Zq s a x) ≤ eps
    rw [score_eq]
    --> ⊢ lf (c + 1) + ∑ j ∈ range NM, lv (c + 1) 0 j * chk (lv (c + 1) 1 j ^ 2 ≤ Zq s a x ∧ Zq s a x ≤ lv (c + 1) 2 j ^ 2 ∧ (c + 1 < NC ∨ ‖Pq s a x‖ ≤ lv (c + 1) 3 j)) ≤ …
    refine layer_le hd fun j h => chk_mono fun ⟨h1, h2, h3⟩ => ⟨⟨?_, (sqrt_le_iff.1 ?_).2⟩, h3.imp id fun h3 => ?_⟩
    --> j : ℕ
    --> h : 0 ≤ lv (c + 1) 1 j ∧ lv (c + 1) 1 j ≤ lv (c + 1) 2 j ∧ (lv (c + 1) 2 j + eps) ^ 2 < mz NG ∧ 0 ≤ lv (c + 1) 3 j
    --> x✝ : lv (c + 1) 1 j ^ 2 ≤ Zq s a x ∧ Zq s a x ≤ lv (c + 1) 2 j ^ 2 ∧ (c + 1 < NC ∨ ‖Pq s a x‖ ≤ lv (c + 1) 3 j)
    --> h1 : lv (c + 1) 1 j ^ 2 ≤ Zq s a x;  h2 : Zq s a x ≤ lv (c + 1) 2 j ^ 2
    --> h3 : c + 1 < NC ∨ ‖Pq s a x‖ ≤ lv (c + 1) 3 j
    --> ⊢ ↑(min (mn c - i) 1) * max (lv (c + 1) 1 j - eps) 0 ^ 2 ≤ ….1
    · by_cases l : i < mn c
      --> l : i < mn c
      · grw [min_le_right, Nat.cast_one, one_mul]
        --> ⊢ max (lv (c + 1) 1 j - eps) 0 ^ 2 ≤ (Zq s (fun x1 x2 => √t * a x1 x2) g, Pq s (fun x1 x2 => √t * a x1 x2) g).1
        refine (le_sqrt (le_max_right ..) (p ..)).1 ?_
        --> ⊢ max (lv (c + 1) 1 j - eps) 0 ≤ √(Zq s (fun x1 x2 => √t * a x1 x2) g)
        rw [show t * _ = Zq s a x by simp [t2 l]] at N
        --> N : -eps ≤ … - √(Zq s a x) ∧ … - √(Zq s a x) ≤ eps
        exact max_le (by linarith [le_sqrt_of_sq_le h1]) (by simp)
      --> l : ¬i < mn c
      · simpa [show mn c - i = 0 by omega] using p ..
    --> j : ℕ
    --> h : 0 ≤ lv (c + 1) 1 j ∧ lv (c + 1) 1 j ≤ lv (c + 1) 2 j ∧ (lv (c + 1) 2 j + eps) ^ 2 < mz NG ∧ 0 ≤ lv (c + 1) 3 j
    --> x✝ : lv (c + 1) 1 j ^ 2 ≤ Zq s a x ∧ Zq s a x ≤ lv (c + 1) 2 j ^ 2 ∧ (c + 1 < NC ∨ ‖Pq s a x‖ ≤ lv (c + 1) 3 j)
    --> h1 : lv (c + 1) 1 j ^ 2 ≤ Zq s a x;  h2 : Zq s a x ≤ lv (c + 1) 2 j ^ 2
    --> h3 : c + 1 < NC ∨ ‖Pq s a x‖ ≤ lv (c + 1) 3 j
    --> ⊢ √(Zq s (fun x1 x2 => √t * a x1 x2) g, Pq s (fun x1 x2 => √t * a x1 x2) g).1 ≤ lv (c + 1) 2 j + eps
    · linarith [sqrt_le_iff.2 ⟨h.1.trans h.2.1, (mul_le_of_le_one_left (p _ _) t1).trans h2⟩]
    --> j : ℕ
    --> h : 0 ≤ lv (c + 1) 1 j ∧ lv (c + 1) 1 j ≤ lv (c + 1) 2 j ∧ (lv (c + 1) 2 j + eps) ^ 2 < mz NG ∧ 0 ≤ lv (c + 1) 3 j
    --> x✝ : lv (c + 1) 1 j ^ 2 ≤ Zq s a x ∧ Zq s a x ≤ lv (c + 1) 2 j ^ 2 ∧ (c + 1 < NC ∨ ‖Pq s a x‖ ≤ lv (c + 1) 3 j)
    --> h1 : lv (c + 1) 1 j ^ 2 ≤ Zq s a x;  h2 : Zq s a x ≤ lv (c + 1) 2 j ^ 2
    --> h3✝ : c + 1 < NC ∨ ‖Pq s a x‖ ≤ lv (c + 1) 3 j;  h3 : ‖Pq s a x‖ ≤ lv (c + 1) 3 j
    --> ⊢ ‖….2‖ ≤ lv (c + 1) 3 j + eps * (lv (c + 1) 2 j ^ 2 + eps + 1)
    · have := eps_pos
      --> this : 0 < eps
      grw [P, S.1, S.2, norm_mul, Complex.norm_of_nonneg t0, h2, t1, h3]; /-> ⊢ 1 * lv (c + 1) 3 j + eps * (1 * lv (c + 1) 2 j ^ 2 + eps + 1) ≤ … -/ simp
  --> ⊢ (if i < mn c then score c (mz i) (mz (i + 1)) 0 else lf c) ≤ score c z z 0
  split
  --> h✝ : i < mn c  ⊢ score c (mz i) (mz (i + 1)) 0 ≤ score c z z 0
  · simp [t2 ‹_›, ‹i < mn c›] at z1 z2
    --> z1 : mz i ≤ z;  z2 : z ≤ mz (i + 1)
    rw [score_eq, score_eq]; /-> ⊢ lf c + ∑ j ∈ range NM, lv c 0 j * chk (lv c 1 j ^ 2 ≤ mz i ∧ mz (i + 1) ≤ lv c 2 j ^ 2 ∧ (c < NC ∨ 0 ≤ lv c 3 j)) ≤ lf c + ∑ j ∈ range NM, lv c 0 j * chk (lv c 1 j ^ 2 ≤ z ∧ z ≤ lv c 2 j ^ 2 ∧ (c < NC ∨ 0 ≤ lv c 3 j)) -/ exact layer_le hc.step fun _ _ => chk_mono (.imp z1.trans' (.imp z2.trans id))
  --> h✝ : ¬i < mn c  ⊢ lf c ≤ score c z z 0
  · exact score_ge hc.step ..

def Pr (x : ℕ → ℕ → ℝ) : ℕ → ℕ → (ℕ → ℝ) → ℝ
  | 0, _, F => F 0
  | c + 1, i, F => ∑ k ∈ range (wn c), x (wo c + k) i * Pr x c (k % gl c) fun z => sc c (k / gl c) * F (k / gl c + 2 ^ ln c * z)

lemma Pr_congr {x y : ℕ → ℕ → ℝ} {c : ℕ} (h : ∀ k < wo c, x k = y k) : Pr x c = Pr y c := by
  induction c with
  --> h : ∀ k < wo 0, x k = y k  ⊢ Pr x 0 = Pr y 0
  | zero => rfl
  --> ih : (∀ k < wo c, x k = y k) → Pr x c = Pr y c;  h : ∀ k < wo (c + 1), x k = y k
  --> ⊢ Pr x (c + 1) = Pr y (c + 1)
  | succ c ih => rw [wo_succ] at h; /-> h : ∀ k < wo c + wn c, x k = y k -/ exact funext₂ fun _ _ => sum_eq fun k hk => by rw [h _ (by omega), ih fun _ _ => h _ (by omega)]

def wgt : ℕ → ℕ → ℝ
  | 0, _ => 1
  | c + 1, x => wt c (x % 2 ^ ln c) * wgt c (x / 2 ^ ln c)

def lane (k : ℕ × ℕ) (i : ℕ) : ℝ := gval (if i = 0 then k.1 else k.2)
def xi {n : ℕ} (k : Fin n → ℕ × ℕ) (v : ℕ) := lane (if h : v < n then k ⟨v, h⟩ else 0)

def Sco {ι : Type} (s : Finset ι) (F : ι → ℕ → ℝ) (c : ℕ) (x : ℕ → ℕ → ℝ) : ℝ :=
  (fun z => score c z z ‖(∑ u ∈ s, Complex.mk (Pr x c 0 (F u)) (Pr x c 1 (F u)) ^ 2) / 2 ^ c‖) ((∑ i ∈ range (gl c), ∑ u ∈ s, Pr x c i (F u) ^ 2) / 2 ^ c)

lemma DD_add {m n : ℕ} {F G} (h : ∀ x, DD n (fun y => F (Fin.append x y)) ≤ G x) : DD (m + n) F ≤ DD m G := by
  refine le_of_eq_of_le ?_ (sum_le_sum fun x _ => mul_le_mul_of_nonneg_left (h x) (by simp only [cum_eq]; /-> x : Fin m → ℕ × ℕ;  x✝ : x ∈ Fintype.piFinset fun x => range (NCoin + 1) ×ˢ range (NCoin + 1)  ⊢ 0 ≤ ∏ x_1, G1.real (box (-↑(NCoin + 1) / 65536) (1 / 32768) (x x_1).1) * G1.real (box (-↑(NCoin + 1) / 65536) (1 / 32768) (x x_1).2) -/ positivity))
  --> ⊢ DD (m + n) F = ∑ i ∈ Fintype.piFinset fun x => range (NCoin + 1) ×ˢ range (NCoin + 1), (∏ v, (fun k => cum (k + 1) - cum k) (i v).1 * (fun k => cum (k + 1) - cum k) (i v).2) * DD n fun y => F (Fin.append i y)
  simp only [Dis, mul_sum, ← sum_product']
  exact (sum_equiv (Fin.appendEquiv m n) (by simp [Fin.forall_fin_add]) (by simp [Fin.appendEquiv, Fin.prod_univ_add, mul_assoc])).symm

lemma Pr_le (c : ℕ) (hc : c ≤ NC) {ι : Type} (s : Finset ι) (F : ι → ℕ → ℝ) {V : ℝ}
    (hV : ∑ u ∈ s, ∑ z ∈ range (2 ^ bd c), wgt c z * F u z ^ 2 = V) : DD (wo c) (Sco s F c <| xi ·) ≤ score 0 V V 0 := by
  induction c generalizing ι with
  | zero =>
    --> hc : 0 ≤ NC;  hV : ∑ u ∈ s, ∑ z ∈ range (2 ^ bd 0), wgt 0 z * F u z ^ 2 = V
    --> ⊢ (DD (wo 0) fun x => Sco s F 0 (xi x)) ≤ score 0 V V 0
    rw [show wo 0 = 0 from rfl]; simp [Dis, Sco, Pr, ← hV, bd, wgt, show gl 0 = 1 from pick fact% 1, -add_le_add_iff_left, score_eq]
    --> ⊢ lf 0 + ∑ j ∈ range NM, lv 0 0 j * chk (lv 0 1 j ^ 2 ≤ ∑ u ∈ s, F u 0 ^ 2 ∧ ∑ u ∈ s, F u 0 ^ 2 ≤ lv 0 2 j ^ 2 ∧ (0 < NC ∨ ‖∑ u ∈ s, { re := F u 0, im := F u 0 } ^ 2‖ ≤ lv 0 3 j)) ≤ lf 0 + ∑ j ∈ range NM, lv 0 0 j * chk (lv 0 1 j ^ 2 ≤ ∑ u ∈ s, F u 0 ^ 2 ∧ ∑ u ∈ s, F u 0 ^ 2 ≤ lv 0 2 j ^ 2 ∧ (0 < NC ∨ 0 ≤ lv 0 3 j))
    exact layer_le (by omega) fun _ h => chk_mono (by simp +contextual [h])
  | succ c ih =>
    --> ih : c ≤ NC → ∀ {ι : Type} (s : Finset ι) (F : ι → ℕ → ℝ), ∑ u ∈ s, ∑ z ∈ range (2 ^ bd c), wgt c z * F u z ^ 2 = V → (DD (wo c) fun x => Sco s F c (xi x)) ≤ score 0 V V 0
    --> hc : c + 1 ≤ NC;  hV : ∑ u ∈ s, ∑ z ∈ range (2 ^ bd (c + 1)), wgt (c + 1) z * F u z ^ 2 = V
    --> ⊢ (DD (wo (c + 1)) fun x => Sco s F (c + 1) (xi x)) ≤ score 0 V V 0
    rw [wo_succ]
    --> ⊢ (DD (wo c + wn c) fun x => Sco s F (c + 1) (xi x)) ≤ score 0 V V 0
    refine (DD_add fun x => ?_).trans (ih (by omega) (range (2 ^ ln c) ×ˢ s) (fun p z => sc c p.1 * F p.2 (p.1 + 2 ^ ln c * z)) ?_)
    --> x : Fin (wo c) → ℕ × ℕ
    --> ⊢ (DD (wn c) fun y => Sco s F (c + 1) (xi (Fin.append x y))) ≤ Sco (range (2 ^ ln c) ×ˢ s) (fun p z => ↑(sc c p.1) * F p.2 (p.1 + 2 ^ ln c * z)) c (xi x)
    · rw [Sco]
      --> ⊢ … ≤ (fun z => score c z z ‖(∑ u ∈ range (2 ^ ln c) ×ˢ s, { re := Pr (xi x) c 0 fun z => ↑(sc c u.1) * F u.2 (u.1 + 2 ^ ln c * z), im := Pr (xi x) c 1 fun z => ↑(sc c u.1) * F u.2 (u.1 + 2 ^ ln c * z) } ^ 2) / 2 ^ c‖) ((∑ i ∈ range (gl c), ∑ u ∈ range (2 ^ ln c) ×ˢ s, (Pr (xi x) c i fun z => ↑(sc c u.1) * F u.2 (u.1 + 2 ^ ln c * z)) ^ 2) / 2 ^ c)
      rw [show ∀ p, (fun z => score c z z p) = fun z => score c z z 0 by simp [score, show c < NC from hc]]
      --> ⊢ … ≤ (fun z => score c z z 0) …
      refine le_of_eq_of_le (congrArg _ (funext fun y => congrArg₂ (fun x (p : ℂ) => score _ x x ‖p‖) ?_ ?_))
        (stage hc s (fun k u => Pr (xi x) c (k % gl c) (fun z => sc c (k / gl c) * F u (k / gl c + 2 ^ ln c * z)) / √(2 ^ c)) ?_)
      --> y : Fin (wn c) → ℕ × ℕ
      --> ⊢ (∑ i ∈ range (gl (c + 1)), ∑ u ∈ s, Pr (xi (Fin.append x y)) (c + 1) i (F u) ^ 2) / 2 ^ (c + 1) = Zq s (fun k u => (Pr (xi x) c (↑k % gl c) fun z => ↑(sc c (↑k / gl c)) * F u (↑k / gl c + 2 ^ ln c * z)) / √(2 ^ c)) fun v => { re := gval (y v).1, im := gval (y v).2 }
      iterate 2
        simp only [Pr, Pr_congr (x := xi (Fin.append x y)) (y := xi x) (c := c) fun k h => by simp [xi, Fin.append, Fin.addCases, h, Nat.lt_add_right]]
        simp only [((fact% 2).2.2.2.1 c hc).1, sum_comm (t := s), sum_div]
        refine sum_congr rfl fun u _ => ?_
        simp only [Complex.ofReal_div, ← mul_div_assoc, ← sum_div, en, norm_div, div_pow]
        simp [sum_range, xi, lane, Fin.append, Fin.addCases, Complex.sq_norm, Complex.normSq_apply, ← sq, ← Complex.ofReal_pow, div_div, pow_succ _ c]
      --> u : ι;  x✝ : u ∈ s  ⊢ (long)
      · simp [Complex.mk_eq_add_mul_I, add_mul, sum_add_distrib, sum_mul, mul_right_comm _ Complex.I]
      --> ⊢ ∑ v, ∑ u ∈ s, ((Pr (xi x) c (↑v % gl c) fun z => ↑(sc c (↑v / gl c)) * F u (↑v / gl c + 2 ^ ln c * z)) / √(2 ^ c)) ^ 2 = … / 2 ^ c
      · simp only [sum_product, sum_comm (s := range (gl c)) (t := range _), sum_divmod (gl c)]
        --> ⊢ … = (∑ x_1 ∈ range (gl c * 2 ^ ln c), ∑ x_2 ∈ s, (Pr (xi x) c (x_1 % gl c) fun z => ↑(sc c (x_1 / gl c)) * F x_2 (x_1 / gl c + 2 ^ ln c * z)) ^ 2) / 2 ^ c
        simp [div_pow, ← sum_div, sum_range]; /-> ⊢ ∑ i, ∑ i_1 ∈ s, (Pr (xi x) c (↑i % gl c) fun z => ↑(sc c (↑i / gl c)) * F i_1 (↑i / gl c + 2 ^ ln c * z)) ^ 2 = ∑ i, ∑ x_1 ∈ s, (Pr (xi x) c (↑i % gl c) fun z => ↑(sc c (↑i / gl c)) * F x_1 (↑i / gl c + 2 ^ ln c * z)) ^ 2 -/ rfl
    --> ⊢ ∑ u ∈ range (2 ^ ln c) ×ˢ s, ∑ z ∈ range (2 ^ bd c), wgt c z * (↑(sc c u.1) * F u.2 (u.1 + 2 ^ ln c * z)) ^ 2 = V
    rw [← hV, sum_product_right]
    --> ⊢ ∑ y ∈ s, ∑ x ∈ range (2 ^ ln c), ∑ z ∈ range (2 ^ bd c), wgt c z * (↑(sc c (x, y).1) * F (x, y).2 ((x, y).1 + 2 ^ ln c * z)) ^ 2 = ∑ u ∈ s, ∑ z ∈ range (2 ^ bd (c + 1)), wgt (c + 1) z * F u z ^ 2
    simp only [bd_succ, sum_pow_add]
    --> ⊢ ∑ x ∈ s, ∑ x_1 ∈ range (2 ^ ln c), ∑ x_2 ∈ range (2 ^ bd c), wgt c x_2 * (↑(sc c x_1) * F x (x_1 + 2 ^ ln c * x_2)) ^ 2 = ∑ x ∈ s, ∑ v ∈ range (2 ^ ln c), ∑ z ∈ range (2 ^ bd c), wgt (c + 1) (v + 2 ^ ln c * z) * F x (v + 2 ^ ln c * z) ^ 2
    congr! 3 with u _ v hv z _
    --> u : ι;  a✝¹ : u ∈ s;  v : ℕ;  hv : v ∈ range (2 ^ ln c);  z : ℕ;  a✝ : z ∈ range (2 ^ bd c)
    --> ⊢ wgt c z * (↑(sc c v) * F u (v + 2 ^ ln c * z)) ^ 2 = wgt (c + 1) (v + 2 ^ ln c * z) * F u (v + 2 ^ ln c * z) ^ 2
    rw [wgt, cat_mod (mem_range.1 hv), cat_div (mem_range.1 hv), wt]; /-> ⊢ wgt c z * (↑(sc c v) * F u (v + 2 ^ ln c * z)) ^ 2 = ↑(sc c v) ^ 2 * wgt c z * F u (v + 2 ^ ln c * z) ^ 2 -/ ring

lemma job_ok {g : ℕ} (hg : g < NA + 2) : (if g < 2 then mean g else task (g - 2) (ts (g - 2))) = 1 := by
  obtain ⟨d, h, -⟩ := nonempty_of_measureReal_ne_zero (lt_trans (by norm_num) (fact% 17)).ne'
  --> d : Draw
  --> h : thr ≤ ∏ i ∈ range (NP + max (NA + 2) 4), if i < 4 then job i else if i < 4 + NP then probe (part d i) else job (i - NP)
  have := prod_ne_zero_iff.1 (thr_pos.trans_le h).ne' (if g < 4 then g else g + NP) (by grind)
  --> this : (if (if g < 4 then g else g + NP) < 4 then job (if g < 4 then g else g + NP) else if (if g < 4 then g else g + NP) < 4 + NP then probe (part d (if g < 4 then g else g + NP)) else job ((if g < 4 then g else g + NP) - NP)) ≠ 0
  by_contra k; /-> k : ¬(if g < 2 then mean g else task (g - 2) (ts (g - 2))) = 1  ⊢ False -/ exact (show job g ≠ 0 by grind) (by rw [job, if_neg k])

def Drawn (d : Draw) : Prop := ∀ k < NW, ∀ i < 2, heads d k i < NCoin + 1 ∧ cum (heads d k i) < unif d k i ∧ unif d k i ≤ cum (heads d k i + 1)

/-- If a probe is at most the score of the random functional of `F`, the norm of `F` is small. -/
lemma norm_le {ι : Type} (s : Finset ι) (F : ι → ℕ → ℝ)
    (h : ∀ d, probe d = 0 ∨ Drawn d ∧ probe d ≤ Sco s F NC fun v => lane (heads d v 0, heads d v 1)) :
    ∑ u ∈ s, ∑ z ∈ range (2 ^ bd NC), wgt NC z * F u z ^ 2 ≤ mu * sig := by
  by_contra! hV
  --> hV : mu * sig < ∑ u ∈ s, ∑ z ∈ range (2 ^ bd NC), wgt NC z * F u z ^ 2  ⊢ False
  have n := NC.lt_add_one
  --> n : NC < NC + 1
  have f := ((fact% 2).2.2.1 _ n).1
  --> f : 0 ≤ lf NC
  have p (d) : 0 ≤ probe d := ite_nonneg (ite_nonneg (f.trans (score_ge n ..)) f) le_rfl
  have h1 : EL probe rho := by
    refine (EL.dis (c := cum) (fun k => sub_nonneg.1 (by simp [cum_eq, -sub_nonneg])) (fun _ => by exact f.trans (score_ge n ..)) fun d => (h d).imp id fun h =>
      ⟨fun v => (heads d v 0, heads d v 1), fun v => (all_r2 _).1 (h.1 v v.2), ?_⟩).mono (fun _ => le_rfl) ((Pr_le NC le_rfl s F rfl).trans ?_)
    --> d : Draw;  h : Drawn d ∧ probe d ≤ Sco s F NC fun v => lane (heads d v 0, heads d v 1)
    --> ⊢ probe d ≤ Sco s F NC (xi fun v => (heads d (↑v) 0, heads d (↑v) 1))
    · grw [h.2, Sco, Sco, Pr_congr]; /-> ⊢ ∀ k < wo NC, lane (heads d k 0, heads d k 1) = xi (fun v => (heads d (↑v) 0, heads d (↑v) 1)) k -/ simp +contextual [xi]
    --> ⊢ score 0 (∑ u ∈ s, ∑ z ∈ range (2 ^ bd NC), wgt NC z * F u z ^ 2) (∑ u ∈ s, ∑ z ∈ range (2 ^ bd NC), wgt NC z * F u z ^ 2) 0 ≤ rho
    · grw [score_eq, layer_le (by omega) fun _ _ => @chk_mono _ _ _ inferInstance (hV.trans_le ·.2.1)]; /-> ⊢ lf 0 + ∑ j ∈ range NM, lv 0 0 j * chk (mu * sig < lv 0 2 j ^ 2) ≤ rho -/ simp [rho, chk]
  have h2 := (EL.prod (s := Ico 4 (4 + NP)) (fun _ => h1) fun _ => p).markov (s := {d | Passes d}) thr_pos.le fun d hd => by
    --> d : Draw;  hd : d ∈ {d | Passes d}  ⊢ thr ≤ ∏ i ∈ Ico 4 (4 + NP), probe (part d i)
    have j (g) : 0 ≤ job g ∧ job g ≤ 1 := by unfold job; /-> ⊢ (0 ≤ if (if g < 2 then mean g else task (g - 2) (ts (g - 2))) = 1 then 1 else 0) ∧ (if (if g < 2 then mean g else task (g - 2) (ts (g - 2))) = 1 then 1 else 0) ≤ 1 -/ split_ifs <;> simp
    rw [← inter_eq_right.2 (show Ico 4 (4 + NP) ⊆ range (NP + max (NA + 2) 4) by grind), ← prod_ite_mem]
    --> ⊢ thr ≤ ∏ i ∈ range (NP + max (NA + 2) 4), if i ∈ Ico 4 (4 + NP) then probe (part d i) else 1
    refine hd.1.trans (prod_le_prod ?_ ?_) <;> clear * - j p <;> grind
  --> h2 : thr * law.real {d | Passes d} ≤ ∏ i ∈ Ico 4 (4 + NP), rho
  rw [prod_const, Nat.card_Ico, Nat.add_sub_cancel_left, ← le_div_iff₀' thr_pos] at h2
  --> h2 : law.real {d | Passes d} ≤ rho ^ NP / thr
  exact ((h2.trans (fact% 2).2.2.2.2).trans_eq (by norm_num)).not_gt (fact% 17)

end Ins

end
end

section -- U.Fix


/-! Fixed point arithmetic. -/
noncomputable section
namespace Ins
open Finset Real Numerics

notation "OFF" => 9223367638808264704
notation "TOP" => 18446735277616529408
notation "ONE" => 4294967296
notation "UNIT" => 2305843009213693952

def Ap (a : ℕ) (x e : ℝ) : Prop := a ≤ TOP ∧ |val a - x| ≤ e

lemma Ap.refl {a : ℕ} (h : a ≤ TOP) : Ap a (val a) 0 := ⟨h, by simp⟩

lemma Ap.mono {a : ℕ} {x y e f : ℝ} (h : Ap a x e) (h1 : x = y) (h2 : e ≤ f) : Ap a y f := ⟨h.1, h1 ▸ h.2.trans h2⟩

lemma Ap.comb {w a b c D : ℕ} {x y e f : ℝ} (ha : Ap a x e) (hb : Ap b y f) (hw : w ≤ D) (h : ∃ r < D, a * w + b * (D - w) = D * c + r) :
    Ap c (w / D * x + (1 - w / D) * y) (w / D * e + (1 - w / D) * f + 1) := by
  obtain ⟨r, h1, h2⟩ := h
  --> r : ℕ;  h1 : r < D;  h2 : a * w + b * (D - w) = D * c + r
  have : 0 < D := by omega
  simp only [Ap, abs_le, Numerics.val] at *
  --> ha : a ≤ 18446735277616529408 ∧ -e ≤ ↑a - 9223367638808264704 - x ∧ ↑a - 9223367638808264704 - x ≤ e
  --> hb : b ≤ 18446735277616529408 ∧ -f ≤ ↑b - 9223367638808264704 - y ∧ ↑b - 9223367638808264704 - y ≤ f
  --> ⊢ c ≤ 18446735277616529408 ∧ -… ≤ ↑c - 9223367638808264704 - (↑w / ↑D * x + (1 - ↑w / ↑D) * y) ∧ ↑c - 9223367638808264704 - (↑w / ↑D * x + (1 - ↑w / ↑D) * y) ≤ ↑w / ↑D * e + (1 - ↑w / ↑D) * f + 1
  obtain ⟨a1, a2, a3⟩ := ha
  --> a1 : a ≤ 18446735277616529408;  a2 : -e ≤ ↑a - 9223367638808264704 - x
  --> a3 : ↑a - 9223367638808264704 - x ≤ e
  obtain ⟨b1, b2, b3⟩ := hb
  --> b1 : b ≤ 18446735277616529408;  b2 : -f ≤ ↑b - 9223367638808264704 - y
  --> b3 : ↑b - 9223367638808264704 - y ≤ f
  rify [hw] at a1 b1 h1 h2 ⊢
  --> a1 : ↑a ≤ 18446735277616529408;  b1 : ↑b ≤ 18446735277616529408;  h1 : ↑r < ↑D
  --> h2 : ↑a * ↑w + ↑b * (↑D - ↑w) = ↑D * ↑c + ↑r  ⊢ ↑c ≤ 18446735277616529408 ∧ …
  rify at hw
  --> hw : ↑w ≤ ↑D
  have := r.cast_nonneg (α := ℝ); have := w.cast_nonneg (α := ℝ)
  --> this✝ : 0 ≤ ↑r;  this : 0 ≤ ↑w
  refine ⟨by nlinarith, ?_, ?_⟩ <;> field_simp <;> nlinarith

lemma Ap.mix {w a b : ℕ} {x y e : ℝ} (ha : Ap a x e) (hb : Ap b y e) (hw : w ≤ ONE) :
    Ap (mix w a b) (w / ONE * x + (1 - w / ONE) * y) (e + 1) := by
  refine (ha.comb hb hw ?_).mono rfl (by linarith)
  --> ⊢ ∃ r < 4294967296, a * w + b * (4294967296 - w) = 4294967296 * Numerics.mix w a b + r
  unfold Numerics.mix
  --> ⊢ ∃ r < 4294967296, a * w + b * (4294967296 - w) = 4294967296 * (a / 4294967296 * w + b / 4294967296 * (4294967296 - w) + (a % 4294967296 * w + b % 4294967296 * (4294967296 - w)) / 4294967296) + r
  nth_rw 1 [← a.div_add_mod ONE, ← b.div_add_mod ONE]
  --> ⊢ ∃ r < 4294967296, (4294967296 * (a / 4294967296) + a % 4294967296) * w + (4294967296 * (b / 4294967296) + b % 4294967296) * (4294967296 - w) = …
  simp only [add_mul, mul_assoc]
  --> ⊢ ∃ r < 4294967296, 4294967296 * (a / 4294967296 * w) + a % 4294967296 * w + (4294967296 * (b / 4294967296 * (4294967296 - w)) + b % 4294967296 * (4294967296 - w)) = …
  exact ⟨(a % ONE * w + b % ONE * (ONE - w)) % ONE, by omega⟩

lemma Ap.mix8 {w a b : ℕ} {x y e f : ℝ} (ha : Ap a x e) (hb : Ap b y f) (hw : w ≤ 8 := by omega) :
    Ap (mix8 w a b) (w / 8 * x + (1 - w / 8) * y) (w / 8 * e + (1 - w / 8) * f + 1) := by
  refine ha.comb hb hw ?_
  --> ⊢ ∃ r < 8, a * w + b * (8 - w) = 8 * Numerics.mix8 w a b + r
  unfold Numerics.mix8
  --> ⊢ ∃ r < 8, a * w + b * (8 - w) = 8 * (a / 8 * w + b / 8 * (8 - w) + (a % 8 * w + b % 8 * (8 - w)) / 8) + r
  nth_rw 1 [← a.div_add_mod 8, ← b.div_add_mod 8]
  --> ⊢ ∃ r < 8, (8 * (a / 8) + a % 8) * w + (8 * (b / 8) + b % 8) * (8 - w) = …
  simp only [add_mul, mul_assoc]
  --> ⊢ ∃ r < 8, 8 * (a / 8 * w) + a % 8 * w + (8 * (b / 8 * (8 - w)) + b % 8 * (8 - w)) = …
  exact ⟨(a % 8 * w + b % 8 * (8 - w)) % 8, by omega⟩

lemma Ap.sg {a s : ℕ} {x e : ℝ} (h : Ap a x e) (hs : s < 2) : Ap (sg s a) ((-1) ^ s * x) e := by
  interval_cases s
  --> hs : 0 < 2  ⊢ Ap (Numerics.sg 0 a) ((-1) ^ 0 * x) e
  · simpa [Numerics.sg]
  --> hs : 1 < 2  ⊢ Ap (Numerics.sg 1 a) ((-1) ^ 1 * x) e
  refine ⟨by simp [Numerics.sg], le_of_eq_of_le ?_ h.2⟩
  --> ⊢ |Numerics.val (Numerics.sg 1 a) - (-1) ^ 1 * x| = |Numerics.val a - x|
  rw [abs_sub_comm]; simp [Numerics.sg, Numerics.val, h.1]; /-> ⊢ |-x - (18446735277616529408 - ↑a - 9223367638808264704)| = |↑a - 9223367638808264704 - x| -/ ring_nf

lemma wv_le {w : ℕ} (h : w ≤ ONE) : |wv w| ≤ 1 := by
  rify at h; rw [wv, abs_le]; /-> h : ↑w ≤ 4294967296  ⊢ -1 ≤ ↑w / 2147483648 - 1 ∧ ↑w / 2147483648 - 1 ≤ 1 -/ constructor <;> linarith [w.cast_nonneg (α := ℝ)]

lemma Ap.sm {w a : ℕ} {x e : ℝ} (h : Ap a x e) (hw : w ≤ ONE) : Ap (sm w a) (wv w * x) (|wv w| * e + 1) := by
  have := (Ap.refl h.1).sg one_lt_two
  --> this : Ap (Numerics.sg 1 a) ((-1) ^ 1 * Numerics.val a) 0
  rw [Numerics.sg, if_neg one_ne_zero] at this
  --> this : Ap (18446735277616529408 - a) ((-1) ^ 1 * Numerics.val a) 0
  exact (((Ap.refl h.1).mix this hw).mono (by unfold wv; ring) (by simp)).imp_right (near_trans · (mul_near _ h.2))

lemma Ap.up {m a : ℕ} {x e : ℝ} (h : 0 < up m a ∧ up m a ≤ TOP) (k : |val a - x| ≤ e) : Ap (up m a) (m * x) (m * e) := by
  suffices val (Numerics.up m a) = m * val a from ⟨h.2, by simpa [this] using mul_near m k⟩
  have : Numerics.up m a + m * OFF = OFF + m * a := by simp only [Numerics.up, Nat.mul_sub] at h ⊢; /-> h : 0 < 9223367638808264704 + (m * a - m * 9223367638808264704) - (m * 9223367638808264704 - m * a) ∧ 9223367638808264704 + (m * a - m * 9223367638808264704) - (m * 9223367638808264704 - m * a) ≤ 18446735277616529408  ⊢ 9223367638808264704 + (m * a - m * 9223367638808264704) - (m * 9223367638808264704 - m * a) + m * 9223367638808264704 = 9223367638808264704 + m * a -/ omega
  rify at this
  --> this : ↑(Numerics.up m a) + ↑m * 9223367638808264704 = 9223367638808264704 + ↑m * ↑a
  unfold Numerics.val; /-> ⊢ ↑(Numerics.up m a) - 9223367638808264704 = ↑m * (↑a - 9223367638808264704) -/ linarith

lemma avg_near {c : ℕ} {T : ℕ → ℕ} {x e : ℕ → ℝ} (hc : 0 < c) (h : ∀ k < c, Ap (T k) (x k) (e k)) :
    |val (∑ k ∈ range c, T k / c) - (∑ k ∈ range c, x k) / c| ≤ (∑ k ∈ range c, e k) / c + c ∧
    |val (∑ k ∈ range c, T k / c + (∑ k ∈ range c, T k % c) / c) - (∑ k ∈ range c, x k) / c| ≤ (∑ k ∈ range c, e k) / c + 1 := by
  have h1 := abs_le.1 (sum_near fun k hk => (h k hk).2)
  --> h1 : -∑ i ∈ range c, e i ≤ ∑ i ∈ range c, Numerics.val (T i) - ∑ i ∈ range c, x i ∧ ∑ i ∈ range c, Numerics.val (T i) - ∑ i ∈ range c, x i ≤ ∑ i ∈ range c, e i
  have h2 := sum_eq (n := c) fun k _ => (T k).div_add_mod c
  --> h2 : ∑ i ∈ range c, (c * (T i / c) + T i % c) = ∑ i ∈ range c, T i
  have h3 := sum_le_card_nsmul (range c) _ _ fun k _ => ((T k).mod_lt hc).le
  --> h3 : ∑ k ∈ range c, T k % c ≤ #(range c) • c
  simp only [Numerics.val, sum_sub_distrib, ← Nat.cast_sum, ← h2, sum_add_distrib, ← mul_sum, sum_const, card_range, nsmul_eq_mul] at h1 h3 ⊢
  --> h1 : -∑ i ∈ range c, e i ≤ ↑(c * ∑ i ∈ range c, T i / c + ∑ x ∈ range c, T x % c) - ↑c * 9223367638808264704 - ∑ i ∈ range c, x i ∧ ↑(c * ∑ i ∈ range c, T i / c + ∑ x ∈ range c, T x % c) - ↑c * 9223367638808264704 - ∑ i ∈ range c, x i ≤ ∑ i ∈ range c, e i
  --> h3 : ∑ k ∈ range c, T k % c ≤ ↑c * c
  --> ⊢ |↑(∑ k ∈ range c, T k / c) - 9223367638808264704 - (∑ k ∈ range c, x k) / ↑c| ≤ (∑ k ∈ range c, e k) / ↑c + ↑c ∧ |↑… - 9223367638808264704 - (∑ k ∈ range c, x k) / ↑c| ≤ (∑ k ∈ range c, e k) / ↑c + 1
  generalize ∑ k ∈ range c, T k / c = a, ∑ k ∈ range c, T k % c = b at *
  --> a b : ℕ
  --> h1 : -∑ i ∈ range c, e i ≤ ↑(c * a + b) - ↑c * 9223367638808264704 - ∑ i ∈ range c, x i ∧ ↑(c * a + b) - ↑c * 9223367638808264704 - ∑ i ∈ range c, x i ≤ ∑ i ∈ range c, e i
  --> h3 : b ≤ ↑c * c
  --> ⊢ |↑a - 9223367638808264704 - (∑ k ∈ range c, x k) / ↑c| ≤ (∑ k ∈ range c, e k) / ↑c + ↑c ∧ |↑(a + b / c) - 9223367638808264704 - (∑ k ∈ range c, x k) / ↑c| ≤ (∑ k ∈ range c, e k) / ↑c + 1
  have h4 := b.div_add_mod c; have h5 := b.mod_lt hc
  --> h4 : c * (b / c) + b % c = b;  h5 : b % c < c
  generalize b / c = q, b % c = r at *
  --> q r : ℕ;  h4 : c * q + r = b;  h5 : r < c
  --> ⊢ … ∧ |↑(a + q) - 9223367638808264704 - (∑ k ∈ range c, x k) / ↑c| ≤ (∑ k ∈ range c, e k) / ↑c + 1
  rify at h3 h4 h5; push_cast at h1 ⊢
  --> h3 : ↑b ≤ ↑c * ↑c;  h4 : ↑c * ↑q + ↑r = ↑b;  h5 : ↑r < ↑c
  --> h1 : -∑ i ∈ range c, e i ≤ ↑c * ↑a + ↑b - ↑c * 9223367638808264704 - ∑ i ∈ range c, x i ∧ ↑c * ↑a + ↑b - ↑c * 9223367638808264704 - ∑ i ∈ range c, x i ≤ ∑ i ∈ range c, e i
  --> ⊢ … ∧ |↑a + ↑q - 9223367638808264704 - (∑ k ∈ range c, x k) / ↑c| ≤ (∑ k ∈ range c, e k) / ↑c + 1
  constructor <;> refine abs_le.2 ⟨?_, ?_⟩ <;> field_simp <;> linarith [b.cast_nonneg (α := ℝ), r.cast_nonneg (α := ℝ)]

lemma val_plus {a b : ℕ} (h : 0 < plus a b) : val (plus a b) = val a + val b := by
  have : plus a b + OFF = a + b := by unfold plus at *; /-> h : 0 < a - (9223367638808264704 - b) + (b - 9223367638808264704)  ⊢ a - (9223367638808264704 - b) + (b - 9223367638808264704) + 9223367638808264704 = a + b -/ omega
  rify at this
  --> this : ↑(plus a b) + 9223367638808264704 = ↑a + ↑b
  unfold Numerics.val; /-> ⊢ ↑(plus a b) - 9223367638808264704 = ↑a - 9223367638808264704 + (↑b - 9223367638808264704) -/ linarith

lemma carry_ok {a p0 p1 p2 s0 s1 s2 r : ℕ} {x : ℝ} (hr : r = carry a p0 p1 p2 s0 s1 s2) (h : 4096 ≤ r)
    (h0 : s0 ≤ 2 ^ 26) (h1 : s1 ≤ 2 ^ 26)
    (hx : x = (p0 + 2 ^ 21 * p1 + 2 ^ 42 * p2 - OFF * a) / 2 ^ 30 - 2 * (s0 + 2 ^ 21 * s1 + 2 ^ 42 * s2) + 16 * OFF) :
    |val r - x| ≤ 1 := by
  simp only [carry] at hr
  --> hr : r = (((p0 + 144115188075855872 - 2147483648 * s0) / 2097152 + (p1 + 144115188075855872 - 2147483648 * s1)) / 512 / 4096 + p2 + 38280509859528704 - (2147483648 * s2 + 2097151 * a)) * 4096 + ((p0 + 144115188075855872 - 2147483648 * s0) / 2097152 + (p1 + 144115188075855872 - 2147483648 * s1)) / 512 % 4096
  have : |2 ^ 30 * (r + 2 * (s0 + 2 ^ 21 * s1 + 2 ^ 42 * s2) - 17 * OFF : ℤ) - (p0 + 2 ^ 21 * p1 + 2 ^ 42 * p2 - OFF * a)| ≤ 2 ^ 30 := by
    rw [abs_le]; /-> ⊢ -2 ^ 30 ≤ … ∧ 2 ^ 30 * (↑r + 2 * (↑s0 + 2 ^ 21 * ↑s1 + 2 ^ 42 * ↑s2) - 17 * 9223367638808264704) - (↑p0 + 2 ^ 21 * ↑p1 + 2 ^ 42 * ↑p2 - 9223367638808264704 * ↑a) ≤ 2 ^ 30 -/ omega
  rify at this
  rw [abs_le] at this ⊢
  --> this : -2 ^ 30 ≤ … ∧ 2 ^ 30 * (↑r + 2 * (↑s0 + 2 ^ 21 * ↑s1 + 2 ^ 42 * ↑s2) - 17 * 9223367638808264704) - (↑p0 + 2 ^ 21 * ↑p1 + 2 ^ 42 * ↑p2 - 9223367638808264704 * ↑a) ≤ 2 ^ 30
  --> ⊢ -1 ≤ Numerics.val r - x ∧ Numerics.val r - x ≤ 1
  unfold Numerics.val; /-> ⊢ -1 ≤ ↑r - 9223367638808264704 - x ∧ ↑r - 9223367638808264704 - x ≤ 1 -/ constructor <;> linarith

def dotF (a : ℕ) (w x : ℕ → ℕ) : ℕ := dot a (w 0) (w 1) (w 2) (w 3) (x 0) (x 1) (x 2) (x 3) (x 4) (x 5) (x 6) (x 7)

lemma join_ok {a b : ℕ} (h : join a b ≤ TOP) : a ≤ TOP ∧ 4096 ≤ b ∧ join a b - a = val b := by
  have : a ≤ TOP ∧ 4096 ≤ b ∧ join a b + OFF = a + b := by unfold join at *; split_ifs at h ⊢ <;> omega
  obtain ⟨h1, h2, h3⟩ := this
  --> h1 : a ≤ 18446735277616529408;  h2 : 4096 ≤ b;  h3 : join a b + 9223367638808264704 = a + b
  rify at h3
  --> h3 : ↑(join a b) + 9223367638808264704 = ↑a + ↑b
  exact ⟨h1, h2, by unfold Numerics.val; /-> ⊢ ↑(join a b) - ↑a = ↑b - 9223367638808264704 -/ linarith⟩

lemma dotF_ok {c : ℕ} {w x : ℕ → ℕ} (h : dotF c w x ≤ TOP) :
    c ≤ TOP ∧ |dotF c w x - c - ∑ k ∈ range 8, (half (w (k / 2)) (k % 2) / 1073741824 - 2) * val (x k)| ≤ 1 := by
  let a (k : ℕ) := half (w (k / 2)) (k % 2)
  let l (i x : ℕ) := if i = 0 then x % 2097152 else if i = 1 then x / 2097152 % 2097152 else x / 4398046511104
  let P (i : ℕ) := ∑ k ∈ range 8, a k * l i (x k)
  let S (i : ℕ) := ∑ k ∈ range 8, l i (x k)
  have e : dotF c w x = join c (carry (∑ k ∈ range 8, a k) (P 0) (P 1) (P 2) (S 0) (S 1) (S 2)) := by
    simp [dotF, dot, a, P, S, l, sum_range_succ, half]
  have b (i) (h : i < 2) : S i ≤ 2 ^ 26 := (sum_le_card_nsmul _ _ 2097152 fun _ _ => by grind only).trans (by simp)
  obtain ⟨h1, h2, h3⟩ := join_ok (e ▸ h)
  --> h1 : c ≤ 18446735277616529408
  --> h2 : 4096 ≤ carry (∑ k ∈ range 8, a k) (P 0) (P 1) (P 2) (S 0) (S 1) (S 2)
  --> h3 : ↑(join c (carry (∑ k ∈ range 8, a k) (P 0) (P 1) (P 2) (S 0) (S 1) (S 2))) - ↑c = Numerics.val (carry (∑ k ∈ range 8, a k) (P 0) (P 1) (P 2) (S 0) (S 1) (S 2))
  rw [e, h3]
  --> ⊢ c ≤ 18446735277616529408 ∧ |Numerics.val (carry (∑ k ∈ range 8, a k) (P 0) (P 1) (P 2) (S 0) (S 1) (S 2)) - …| ≤ 1
  refine ⟨h1, carry_ok rfl h2 (b 0 two_pos) (b 1 one_lt_two) ?_⟩
  --> ⊢ … = (↑(P 0) + 2 ^ 21 * ↑(P 1) + 2 ^ 42 * ↑(P 2) - 9223367638808264704 * ↑(∑ k ∈ range 8, a k)) / 2 ^ 30 - 2 * (↑(S 0) + 2 ^ 21 * ↑(S 1) + 2 ^ 42 * ↑(S 2)) + 16 * 9223367638808264704
  rw [show (16 * OFF : ℝ) = ∑ _ ∈ range 8, 2 * OFF by norm_num]
  --> ⊢ … = … + ∑ x ∈ range 8, 2 * 9223367638808264704
  simp only [P, S, a, Nat.cast_sum, mul_sum, sum_div, ← sum_add_distrib, ← sum_sub_distrib]
  --> ⊢ … = ∑ x_1 ∈ range 8, ((↑(half (w (x_1 / 2)) (x_1 % 2) * l 0 (x x_1)) + 2 ^ 21 * ↑(half (w (x_1 / 2)) (x_1 % 2) * l 1 (x x_1)) + 2 ^ 42 * ↑(half (w (x_1 / 2)) (x_1 % 2) * l 2 (x x_1)) - 9223367638808264704 * ↑(half (w (x_1 / 2)) (x_1 % 2))) / 2 ^ 30 - 2 * (↑(l 0 (x x_1)) + 2 ^ 21 * ↑(l 1 (x x_1)) + 2 ^ 42 * ↑(l 2 (x x_1))) + 2 * 9223367638808264704)
  refine sum_eq fun k _ => ?_
  --> k : ℕ;  x✝ : k < 8
  --> ⊢ … = (↑(half (w (k / 2)) (k % 2) * l 0 (x k)) + 2 ^ 21 * ↑(half (w (k / 2)) (k % 2) * l 1 (x k)) + 2 ^ 42 * ↑(half (w (k / 2)) (k % 2) * l 2 (x k)) - 9223367638808264704 * ↑(half (w (k / 2)) (k % 2))) / 2 ^ 30 - 2 * (↑(l 0 (x k)) + 2 ^ 21 * ↑(l 1 (x k)) + 2 ^ 42 * ↑(l 2 (x k))) + 2 * 9223367638808264704
  have : x k = l 0 (x k) + 2 ^ 21 * l 1 (x k) + 2 ^ 42 * l 2 (x k) := by simp [l]; /-> ⊢ x k = x k % 2097152 + 2097152 * (x k / 2097152 % 2097152) + 4398046511104 * (x k / 4398046511104) -/ omega
  nth_rw 1 [this]
  --> ⊢ … * Numerics.val (l 0 (x k) + 2 ^ 21 * l 1 (x k) + 2 ^ 42 * l 2 (x k)) = …
  unfold Numerics.val; push_cast; /-> ⊢ … * (↑(l 0 (x k)) + 2097152 * ↑(l 1 (x k)) + 4398046511104 * ↑(l 2 (x k)) - 9223367638808264704) = (↑(half (w (k / 2)) (k % 2)) * ↑(l 0 (x k)) + 2 ^ 21 * (↑(half (w (k / 2)) (k % 2)) * ↑(l 1 (x k))) + 2 ^ 42 * (↑(half (w (k / 2)) (k % 2)) * ↑(l 2 (x k))) - …) / 2 ^ 30 - … + 2 * 9223367638808264704 -/ ring

def skipF (a : ℕ) (w x : ℕ → ℕ) : ℕ := skip a (w 0) (w 1) (w 2) (w 3) (x 0) (x 1) (x 2) (x 3) (x 4) (x 5) (x 6) (x 7)

lemma skipF_ok {c : ℕ} {w x : ℕ → ℕ} : skipF c w x ≤ TOP →
    c ≤ TOP ∧ |skipF c w x - c - ∑ k ∈ range 8, (half (w (k / 2)) (k % 2) / 1073741824 - 2) * val (x k)| ≤ 1 := by
  rw [skipF, skip]
  split
  --> h✝ : w 0 = 9223372039002259456 ∧ w 1 = 9223372039002259456 ∧ w 2 = 9223372039002259456 ∧ w 3 = 9223372039002259456
  --> ⊢ c ≤ 18446735277616529408 → c ≤ 18446735277616529408 ∧ |↑c - ↑c - …| ≤ 1
  · norm_num [sum_range_succ, half, *]
  --> h✝ : ¬(w 0 = 9223372039002259456 ∧ w 1 = 9223372039002259456 ∧ w 2 = 9223372039002259456 ∧ w 3 = 9223372039002259456)
  --> ⊢ dot c (w 0) (w 1) (w 2) (w 3) (x 0) (x 1) (x 2) (x 3) (x 4) (x 5) (x 6) (x 7) ≤ 18446735277616529408 → c ≤ 18446735277616529408 ∧ |↑(dot c (w 0) (w 1) (w 2) (w 3) (x 0) (x 1) (x 2) (x 3) (x 4) (x 5) (x 6) (x 7)) - ↑c - …| ≤ 1
  · exact dotF_ok

lemma index {N i : ℕ} (hi : i < 8 * N) (w : ℕ) : (N * w + i / 8) / N = w ∧ 8 * ((N * w + i / 8) % N) + i % 8 = i := by
  simp only [unpair (Nat.div_lt_of_lt_mul hi), Nat.div_add_mod, and_self]

lemma pair_lt {N i v w : ℕ} (hi : i < N) (h : v < w) : N * v + i < N * w := by nlinarith

def vc (X : ℕ → ℕ → ℕ) (a k : ℕ) : ℕ := X (a + k / 8) (k % 8)

variable (W X : ℕ → ℕ → ℕ) (ok : ℕ → Prop) [DecidablePred ok] (r a m : ℕ)

def subF (c k : ℕ) : ℕ := if k < m ∧ ok (a + k) then skipF c (W (r + k)) (X (a + k)) else if k < m then 18446735277616529409 else c

def grpF (o k : ℕ) : ℕ := let f := subF W X ok r a m
  if W (r + 4 * k) 0 = 0 then o else f (f (f (f o (4 * k)) (4 * k + 1)) (4 * k + 2)) (4 * k + 3)

def prodF : ℕ := ∑ k ∈ range ((m + 3) / 4), grpF W X ok r a m (OFF / ((m + 3) / 4)) k + OFF % ((m + 3) / 4)

def coef (k : ℕ) : ℕ := if W (r + 4 * (k / 32)) 0 = 0 then 2147483648 else half (W (r + k / 8) (k % 8 / 2)) (k % 2)

variable {W X ok r a m}

lemma prod_ok {p : ℕ} (hp : p = prodF W X ok r a m) (hm : 0 < m) (h : p ≤ TOP) :
    Ap p (∑ k ∈ range (8 * m), (coef W r k / 1073741824 - 2) * val (vc X a k)) m := by
  let c (k : ℕ) : ℝ := if k < m then 1 else 0
  let T (k : ℕ) := c k * ∑ j ∈ range 8, (coef W r (8 * k + j) / 1073741824 - 2) * val (vc X a (8 * k + j))
  have t (k) : T k = if W (r + 4 * (k / 4)) 0 = 0 then 0 else
      c k * ∑ j ∈ range 8, (half (W (r + k) (j / 2)) (j % 2) / 1073741824 - 2) * val (X (a + k) j) := by
    have (j) (h : j ∈ range 8) : (8 * k + j) / 32 = k / 4 ∧ (8 * k + j) / 8 = k ∧ (8 * k + j) % 8 = j ∧ (8 * k + j) % 2 = j % 2 := by grind
    split <;> simp +contextual only [T, coef, vc, *] <;> norm_num
  have s {o k} (h0 : W (r + 4 * (k / 4)) 0 ≠ 0) (h : subF W X ok r a m o k ≤ TOP) : o ≤ TOP ∧ |subF W X ok r a m o k - o - T k| ≤ c k := by
    by_cases h1 : k < m <;> by_cases h2 : ok (a + k) <;> simp [subF, t, c, h0, h1, h2] at h ⊢
    --> h1 : k < m;  h2 : ok (a + k);  h : skipF o (W (r + k)) (X (a + k)) ≤ 18446735277616529408
    --> ⊢ o ≤ 18446735277616529408 ∧ |↑(skipF o (W (r + k)) (X (a + k))) - ↑o - ∑ j ∈ range 8, (↑(half (W (r + k) (j / 2)) (j % 2)) / 1073741824 - 2) * Numerics.val (X (a + k) j)| ≤ 1
    exacts [skipF_ok h, h, h]
  have g {o k} (h : grpF W X ok r a m o k ≤ TOP) : |grpF W X ok r a m o k - o - ∑ i ∈ range 4, T (4 * k + i)| ≤ ∑ i ∈ range 4, c (4 * k + i) := by
    by_cases h0 : W (r + 4 * k) 0 = 0 <;> simp [grpF, h0, sum_range_succ] at h ⊢
    --> h0 : W (r + 4 * k) 0 = 0;  h : o ≤ 18446735277616529408
    --> ⊢ |-T (4 * k + 3) + (-T (4 * k + 2) + (-T (4 * k + 1) + -T (4 * k)))| ≤ c (4 * k) + c (4 * k + 1) + c (4 * k + 2) + c (4 * k + 3)
    · simp [t, Nat.mul_add_div, h0, c]; /-> ⊢ 0 ≤ (((if 4 * k < m then 1 else 0) + if 4 * k + 1 < m then 1 else 0) + if 4 * k + 2 < m then 1 else 0) + if 4 * k + 3 < m then 1 else 0 -/ positivity
    --> h0 : ¬W (r + 4 * k) 0 = 0
    --> h : subF W X ok r a m (subF W X ok r a m (subF W X ok r a m (subF W X ok r a m o (4 * k)) (4 * k + 1)) (4 * k + 2)) (4 * k + 3) ≤ 18446735277616529408
    --> ⊢ |↑(subF W X ok r a m (subF W X ok r a m (subF W X ok r a m (subF W X ok r a m o (4 * k)) (4 * k + 1)) (4 * k + 2)) (4 * k + 3)) - ↑o - (T (4 * k) + T (4 * k + 1) + T (4 * k + 2) + T (4 * k + 3))| ≤ c (4 * k) + c (4 * k + 1) + c (4 * k + 2) + c (4 * k + 3)
    iterate 4 obtain ⟨h, k⟩ := s (by simpa [Nat.mul_add_div]) h; cases abs_le.1 k
    --> h0 : ¬W (r + 4 * k✝³) 0 = 0
    --> h✝³ : subF W X ok r a m (subF W X ok r a m (subF W X ok r a m (subF W X ok r a m o (4 * k✝³)) (4 * k✝³ + 1)) (4 * k✝³ + 2)) (4 * k✝³ + 3) ≤ 18446735277616529408
    --> h✝² : subF W X ok r a m (subF W X ok r a m (subF W X ok r a m o (4 * k✝³)) (4 * k✝³ + 1)) (4 * k✝³ + 2) ≤ 18446735277616529408
    --> k✝² : |↑(subF W X ok r a m (subF W X ok r a m (subF W X ok r a m (subF W X ok r a m o (4 * k✝³)) (4 * k✝³ + 1)) (4 * k✝³ + 2)) (4 * k✝³ + 3)) - ↑(subF W X ok r a m (subF W X ok r a m (subF W X ok r a m o (4 * k✝³)) (4 * k✝³ + 1)) (4 * k✝³ + 2)) - T (4 * k✝³ + 3)| ≤ c (4 * k✝³ + 3)
    --> left✝³ : -c (4 * k✝³ + 3) ≤ ↑(subF W X ok r a m (subF W X ok r a m (subF W X ok r a m (subF W X ok r a m o (4 * k✝³)) (4 * k✝³ + 1)) (4 * k✝³ + 2)) (4 * k✝³ + 3)) - ↑(subF W X ok r a m (subF W X ok r a m (subF W X ok r a m o (4 * k✝³)) (4 * k✝³ + 1)) (4 * k✝³ + 2)) - T (4 * k✝³ + 3)
    --> right✝³ : ↑(subF W X ok r a m (subF W X ok r a m (subF W X ok r a m (subF W X ok r a m o (4 * k✝³)) (4 * k✝³ + 1)) (4 * k✝³ + 2)) (4 * k✝³ + 3)) - ↑(subF W X ok r a m (subF W X ok r a m (subF W X ok r a m o (4 * k✝³)) (4 * k✝³ + 1)) (4 * k✝³ + 2)) - T (4 * k✝³ + 3) ≤ c (4 * k✝³ + 3)
    --> h✝¹ : subF W X ok r a m (subF W X ok r a m o (4 * k✝³)) (4 * k✝³ + 1) ≤ 18446735277616529408
    --> k✝¹ : |↑(subF W X ok r a m (subF W X ok r a m (subF W X ok r a m o (4 * k✝³)) (4 * k✝³ + 1)) (4 * k✝³ + 2)) - ↑(subF W X ok r a m (subF W X ok r a m o (4 * k✝³)) (4 * k✝³ + 1)) - T (4 * k✝³ + 2)| ≤ c (4 * k✝³ + 2)
    --> left✝² : -c (4 * k✝³ + 2) ≤ ↑(subF W X ok r a m (subF W X ok r a m (subF W X ok r a m o (4 * k✝³)) (4 * k✝³ + 1)) (4 * k✝³ + 2)) - ↑(subF W X ok r a m (subF W X ok r a m o (4 * k✝³)) (4 * k✝³ + 1)) - T (4 * k✝³ + 2)
    --> right✝² : ↑(subF W X ok r a m (subF W X ok r a m (subF W X ok r a m o (4 * k✝³)) (4 * k✝³ + 1)) (4 * k✝³ + 2)) - ↑(subF W X ok r a m (subF W X ok r a m o (4 * k✝³)) (4 * k✝³ + 1)) - T (4 * k✝³ + 2) ≤ c (4 * k✝³ + 2)
    --> h✝ : subF W X ok r a m o (4 * k✝³) ≤ 18446735277616529408
    --> k✝ : |↑(subF W X ok r a m (subF W X ok r a m o (4 * k✝³)) (4 * k✝³ + 1)) - ↑(subF W X ok r a m o (4 * k✝³)) - T (4 * k✝³ + 1)| ≤ c (4 * k✝³ + 1)
    --> left✝¹ : -c (4 * k✝³ + 1) ≤ ↑(subF W X ok r a m (subF W X ok r a m o (4 * k✝³)) (4 * k✝³ + 1)) - ↑(subF W X ok r a m o (4 * k✝³)) - T (4 * k✝³ + 1)
    --> right✝¹ : ↑(subF W X ok r a m (subF W X ok r a m o (4 * k✝³)) (4 * k✝³ + 1)) - ↑(subF W X ok r a m o (4 * k✝³)) - T (4 * k✝³ + 1) ≤ c (4 * k✝³ + 1)
    --> h : o ≤ 18446735277616529408;  k : |↑(subF W X ok r a m o (4 * k✝³)) - ↑o - T (4 * k✝³)| ≤ c (4 * k✝³)
    --> left✝ : -c (4 * k✝³) ≤ ↑(subF W X ok r a m o (4 * k✝³)) - ↑o - T (4 * k✝³)
    --> right✝ : ↑(subF W X ok r a m o (4 * k✝³)) - ↑o - T (4 * k✝³) ≤ c (4 * k✝³)
    --> ⊢ |↑(subF W X ok r a m (subF W X ok r a m (subF W X ok r a m (subF W X ok r a m o (4 * k✝³)) (4 * k✝³ + 1)) (4 * k✝³ + 2)) (4 * k✝³ + 3)) - ↑o - (T (4 * k✝³) + T (4 * k✝³ + 1) + T (4 * k✝³ + 2) + T (4 * k✝³ + 3))| ≤ c (4 * k✝³) + c (4 * k✝³ + 1) + c (4 * k✝³ + 2) + c (4 * k✝³ + 3)
    exact abs_le.2 ⟨by linarith, by linarith⟩
  have e (f : ℕ → ℝ) : ∑ k ∈ range (4 * ((m + 3) / 4)), (if k < m then f k else 0) = ∑ k ∈ range m, f k := by
    rw [← sum_filter]; congr; ext; simp; /-> ⊢ a✝ < m → a✝ < 4 * ((m + 3) / 4) -/ omega
  subst hp
  --> h : prodF W X ok r a m ≤ 18446735277616529408
  --> ⊢ Ap (prodF W X ok r a m) (∑ k ∈ range (8 * m), (↑(coef W r k) / 1073741824 - 2) * Numerics.val (vc X a k)) ↑m
  have := sum_near fun k hk => g ((single_le_sum (by simp) (mem_range.2 hk)).trans (Nat.le_of_add_right_le h))
  --> this : |∑ i ∈ range ((m + 3) / 4), (↑(grpF W X ok r a m (9223367638808264704 / ((m + 3) / 4)) i) - ↑(9223367638808264704 / ((m + 3) / 4))) - ∑ i ∈ range ((m + 3) / 4), ∑ i_1 ∈ range 4, T (4 * i + i_1)| ≤ ∑ i ∈ range ((m + 3) / 4), ∑ i_1 ∈ range 4, c (4 * i + i_1)
  rw [← sum_blocks, ← sum_blocks] at this
  --> this : |… - ∑ x ∈ range (4 * ((m + 3) / 4)), T x| ≤ ∑ x ∈ range (4 * ((m + 3) / 4)), c x
  simp [T, c, e] at this
  --> this : |∑ x ∈ range ((m + 3) / 4), ↑(grpF W X ok r a m … x) - ↑((m + 3) / 4) * … - ∑ k ∈ range m, ∑ j ∈ range 8, (↑(coef W r (8 * k + j)) / 1073741824 - 2) * Numerics.val (vc X a (8 * k + j))| ≤ ↑m
  refine ⟨h, le_of_eq_of_le (congrArg _ ?_) this⟩
  --> ⊢ Numerics.val (prodF W X ok r a m) - ∑ k ∈ range (8 * m), … = ∑ x ∈ range ((m + 3) / 4), ↑(grpF W X ok r a m (9223367638808264704 / ((m + 3) / 4)) x) - ↑((m + 3) / 4) * ↑(9223367638808264704 / ((m + 3) / 4)) - ∑ k ∈ range m, ∑ j ∈ range 8, (↑(coef W r (8 * k + j)) / 1073741824 - 2) * Numerics.val (vc X a (8 * k + j))
  have := congr(($(Nat.div_add_mod OFF ((m + 3) / 4)) : ℝ))
  --> this : ↑((m + 3) / 4 * … + 9223367638808264704 % ((m + 3) / 4)) = ↑9223367638808264704
  rw [sum_blocks, Numerics.val, prodF]; push_cast at this ⊢; linarith

end Ins

end
end

section -- U.Press


/-! Expectations under the reference chain, and pressure. -/
noncomputable section
namespace Ins
open Finset Real Numerics

def Ker (k : ℕ → ℝ) : Prop := (∀ y, 0 < k y) ∧ ∀ z, k (0 + 2 * z) + k (1 + 2 * z) = 1

def TK (k : ℕ → ℝ) : ℕ → ℕ → (ℕ → ℝ) → ℝ
  | 0, z => fun F => F z
  | n + 1, z => fun F => TK k n z fun y => ∑ b ∈ range 2, k (b + 2 * y) * F (b + 2 * y)

lemma Ker.mean {k : ℕ → ℝ} (hk : Ker k) (n z : ℕ) : Mean (TK k n z) := by
  induction n with
  --> ⊢ Mean (TK k 0 z)
  | zero => exact .pure _
  | succ n h =>
    --> h : Mean (TK k n z)  ⊢ Mean (TK k (n + 1) z)
    refine ⟨fun f g => ?_, fun c f => ?_, fun c => ?_, fun hf => h.mono fun y => ?_⟩
    --> f g : ℕ → ℝ  ⊢ (TK k (n + 1) z fun y => f y + g y) = TK k (n + 1) z f + TK k (n + 1) z g
    · simp only [TK, mul_add, sum_add_distrib, h.add]
    --> c : ℝ;  f : ℕ → ℝ  ⊢ (TK k (n + 1) z fun y => c * f y) = c * TK k (n + 1) z f
    · simp only [TK, mul_left_comm _ c, ← mul_sum, h.mul]
    --> c : ℝ  ⊢ (TK k (n + 1) z fun x => c) = c
    · simp only [TK, sum_r2, ← add_mul, hk.2, one_mul, h.const]
    --> hf : ∀ (y : ℕ), f✝ y ≤ g✝ y;  y : ℕ
    --> ⊢ ∑ b ∈ range 2, k (b + 2 * y) * f✝ (b + 2 * y) ≤ ∑ b ∈ range 2, k (b + 2 * y) * g✝ (b + 2 * y)
    · gcongr; /-> b : ℕ;  a✝ : b ∈ range 2  ⊢ 0 ≤ k (b + 2 * y) -/ exacts [(hk.1 _).le, hf _]

lemma TK_add (k : ℕ → ℝ) (m n z : ℕ) (F : ℕ → ℝ) : TK k (m + n) z F = TK k m z fun y => TK k n y F := by
  induction n generalizing F with
  --> ⊢ TK k (m + 0) z F = TK k m z fun y => TK k 0 y F
  | zero => rfl
  --> ih : ∀ (F : ℕ → ℝ), TK k (m + n) z F = TK k m z fun y => TK k n y F
  --> ⊢ TK k (m + (n + 1)) z F = TK k m z fun y => TK k (n + 1) y F
  | succ n ih => exact ih _

lemma TK_succ (k : ℕ → ℝ) (n z : ℕ) (F : ℕ → ℝ) : TK k (n + 1) z F = ∑ b ∈ range 2, k (b + 2 * z) * TK k n (b + 2 * z) F :=
  add_comm 1 n ▸ TK_add ..

lemma bits (z : ℕ) : (0 + 2 * z) / 2 = z ∧ (1 + 2 * z) / 2 = z ∧ (0 + 2 * z) % 2 = 0 ∧ (1 + 2 * z) % 2 = 1 := by omega

lemma word_succ (u n z : ℕ) : (u + 2 ^ (n + 1) * z) / 2 = u / 2 + 2 ^ n * z ∧ (u + 2 ^ (n + 1) * z) % 2 = u % 2 := by
  rw [pow_succ', mul_assoc]; /-> ⊢ (u + 2 * (2 ^ n * z)) / 2 = u / 2 + 2 ^ n * z ∧ (u + 2 * (2 ^ n * z)) % 2 = u % 2 -/ omega

lemma bern_ge {w : ℕ} (h : 0 < w) (k : w < 4294967296) (b : ℕ) : 1e-10 ≤ bern w b := by
  rw [← Nat.add_one_le_iff] at h k; rify at h k; unfold bern; /-> h : 0 + 1 ≤ ↑w;  k : ↑w + 1 ≤ 4294967296  ⊢ 1e-10 ≤ if b = 0 then ↑w / 4294967296 else 1 - ↑w / 4294967296 -/ split <;> linarith

variable [FF] {t N : ℕ}

def st (t y : ℕ) : ℕ := if y = 0 then kl (kr t) else kx (st t (y / 2)) (y % 2)

lemma st_eq (ht : t < 3) (y : ℕ) : st t y = kx (st t (y / 2)) (y % 2) := by
  rw [st]; split
  --> h✝ : y = 0  ⊢ kl (kr t) = kx (st t (y / 2)) (y % 2)
  · rw [st]; /-> ⊢ kl (kr t) = kx (if y / 2 = 0 then kl (kr t) else kx (st t (y / 2 / 2)) (y / 2 % 2)) (y % 2) -/ simp [*, ((fact% 4).1 t ht).2.2.1]
  --> h✝ : ¬y = 0  ⊢ kx (st t (y / 2)) (y % 2) = kx (st t (y / 2)) (y % 2)
  · rfl

lemma st_cons (ht : t < 3) {b : ℕ} (hb : b < 2) (z : ℕ) : st t (b + 2 * z) = kx (st t z) b := by
  rw [st_eq ht, cat_div hb, cat_mod hb]

def Among (s p : ℕ) : Prop := p < NU ∧ kl p ≤ s ∧ s < kl p + kc p

lemma Among.step {s p b : ℕ} (h : Among s p) (hb : b < 2) : Among (kx s b) (kx p b) ∧ |kv s| ≤ 9 ∧ (NT ≤ s ∨ qt s b ≤ kh p b) := by
  obtain ⟨h1, h2⟩ := (fact% 4).2.1 p h.1 b hb
  --> h1 : kx p b < NU
  --> h2 : ∀ i < kc p, kl (kx p b) ≤ kx (kl p + i) b ∧ kx (kl p + i) b < kl (kx p b) + kc (kx p b) ∧ |kv (kl p + i)| ≤ 9 ∧ (NT ≤ kl p + i ∨ bern (kq (kl p + i)) b ≤ kh p b)
  simpa [Among, h.2.1, h1, and_assoc, qt] using h2 (s - kl p) (by grind [Among])

lemma st_root (ht : t < 3) (y : ℕ) : Among (st t y) (kr t) := by
  have h := (fact% 4).1 t ht
  --> h : kr t < NU ∧ 0 < kc (kr t) ∧ kx (kl (kr t)) 0 = kl (kr t) ∧ 2147483648 ≤ pb t ∧ pb t < 4294967296 ∧ ∀ b < 2, kl (kr t) ≤ kl (kx (kr t) b) ∧ kl (kx (kr t) b) + kc (kx (kr t) b) ≤ kl (kr t) + kc (kr t)
  fun_induction st with
  --> ⊢ Among (kl (kr t)) (kr t)
  | case1 => grind [Among]
  --> h✝ : ¬y = 0;  ih : Among (st t (y / 2)) (kr t)  ⊢ Among (kx (st t (y / 2)) (y % 2)) (kr t)
  | case2 y _ ih => have hb := y.mod_lt two_pos; have := (ih.step hb).1; have := h.2.2.2.2.2 _ hb; unfold Among at *; omega

lemma st_in (ht : t < 3) (n u z : ℕ) : Among (st t (u + 2 ^ n * z)) (pn t n u) := by
  induction n generalizing u with rw [pn]
  --> ⊢ Among (st t (u + 2 ^ 0 * z)) (if 0 = 0 then kr t else kx (pn t (0 - 1) (u / 2)) (u % 2))
  | zero => exact st_root ht _
  --> ih : ∀ (u : ℕ), Among (st t (u + 2 ^ n * z)) (pn t n u)
  --> ⊢ Among (st t (u + 2 ^ (n + 1) * z)) (if n + 1 = 0 then kr t else kx (pn t (n + 1 - 1) (u / 2)) (u % 2))
  | succ n ih => rw [st_eq ht]; simp only [word_succ]; /-> ⊢ Among (kx (st t (u / 2 + 2 ^ n * z)) (u % 2)) … -/ exact ((ih _).step (by omega)).1

lemma st_sharp (ht : t < 3) {n u : ℕ} (h : kc (pn t n u) = 1) (z : ℕ) : st t (u + 2 ^ n * z) = kl (pn t n u) := by
  have := (st_in ht n u z).2; /-> this : kl (pn t n u) ≤ st t (u + 2 ^ n * z) ∧ st t (u + 2 ^ n * z) < kl (pn t n u) + kc (pn t n u) -/ omega

lemma st_lt (y : ℕ) : st 2 y < NT := by simpa [(fact% 4).2.2.1, NT] using (st_root (t := 2) (by omega) y).2.2

lemma qt_ge (y b : ℕ) : 1e-10 ≤ qt (st 2 y) b := have h := (fact% 4).2.2.2 _ (st_lt y); bern_ge h.1 h.2.1 b
lemma qt_pos (y b : ℕ) : 0 < qt (st 2 y) b := by linarith [qt_ge y b]
lemma qt_sum (s : ℕ) : qt s 1 = 1 - qt s 0 := rfl

def qr (y : ℕ) : ℝ := qt (st 2 (y / 2)) (y % 2)

lemma qr_cons (z : ℕ) : (qr (0 + 2 * z) = qt (st 2 z) 0 ∧ qr (1 + 2 * z) = qt (st 2 z) 1) ∧
    st 2 (0 + 2 * z) = kx (st 2 z) 0 ∧ st 2 (1 + 2 * z) = kx (st 2 z) 1 := by simp +decide only [qr, bits, st_cons]

lemma qr_ker : Ker qr := ⟨fun _ => qt_pos .., fun z => by simp only [qr_cons, qt_sum]; /-> ⊢ qt (st 2 z) 0 + (1 - qt (st 2 z) 0) = 1 -/ ring⟩

notation "TQ" => TK qr

lemma TQ_mean (n z : ℕ) : Mean (TQ n z) := qr_ker.mean n z

lemma TQ_avg (j n z : ℕ) : TQ n z (fun y => avg j 0 (st 2 y)) = avg j n (st 2 z) := by
  induction n generalizing z with
  --> ⊢ (TQ 0 z fun y => avg j 0 (st 2 y)) = avg j 0 (st 2 z)
  | zero => rfl
  --> ih : ∀ (z : ℕ), (TQ n z fun y => avg j 0 (st 2 y)) = avg j n (st 2 z)
  --> ⊢ (TQ (n + 1) z fun y => avg j 0 (st 2 y)) = avg j (n + 1) (st 2 z)
  | succ n ih => rw [avg, if_pos (by omega)]; simp only [TK_succ, ih, sum_r2, qr_cons]; /-> ⊢ qt (st 2 z) 0 * avg j n (kx (st 2 z) 0) + qt (st 2 z) 1 * avg j n (kx (st 2 z) 1) = qt (st 2 z) 0 * avg j (n + 1 - 1) (kx (st 2 z) 0) + qt (st 2 z) 1 * avg j (n + 1 - 1) (kx (st 2 z) 1) -/ rfl

lemma kh_ge (n u z : ℕ) : qr (u + 2 ^ (n + 1) * z) ≤ kh (pn 2 n (u / 2)) (u % 2) := by
  simp only [qr, word_succ]
  --> ⊢ qt (st 2 (u / 2 + 2 ^ n * z)) (u % 2) ≤ kh (pn 2 n (u / 2)) (u % 2)
  exact ((st_in (by omega) ..).step (by omega)).2.2.resolve_left (st_lt _).not_ge

lemma hi_pos (n u : ℕ) : 0 < hi n u := by
  fun_induction hi; /-> ⊢ 0 < 1 -/ exacts [one_pos, mul_pos ((qr_ker.1 _).trans_le (kh_ge _ _ 0)) ‹_›]

def UB (N : ℕ) (F : ℕ → ℝ) (b : ℝ) : Prop := ∀ z, TQ N z F ≤ b

lemma UB.mono {N N' : ℕ} {F G : ℕ → ℝ} {b c : ℝ} (h : UB N F b) (hN : N ≤ N') (hF : ∀ y, G y ≤ F y) (hb : b ≤ c) :
    UB N' G c := fun z => by
  --> ⊢ TQ N' z G ≤ c
  rw [← Nat.sub_add_cancel hN, TK_add]
  --> ⊢ (TQ (N' - N) z fun y => TQ N y G) ≤ c
  exact ((TQ_mean _ _).mono fun y => ((TQ_mean _ _).mono hF).trans ((h y).trans hb)).trans_eq ((TQ_mean _ _).const _)

lemma UB.const (N : ℕ) (c : ℝ) : UB N (fun _ => c) c := fun _ => ((TQ_mean _ _).const _).le

lemma UB.add {N : ℕ} {F G : ℕ → ℝ} {b c : ℝ} (h : UB N F b) (k : UB N G c) : UB N (fun y => F y + G y) (b + c) :=
  fun z => ((TQ_mean _ _).add _ _).trans_le (add_le_add (h z) (k z))

lemma UB.sum {N : ℕ} {s : Finset ℕ} {F : ℕ → ℕ → ℝ} {b : ℕ → ℝ} (h : ∀ i ∈ s, UB N (F i) (b i)) :
    UB N (fun y => ∑ i ∈ s, F i y) (∑ i ∈ s, b i) :=
  fun z => ((TQ_mean _ _).sum _ _).trans_le (sum_le_sum fun i hi => h i hi z)

def atw (m w : ℕ) (F : ℕ → ℝ) (y : ℕ) : ℝ := (if y % 2 ^ m = w then 1 else 0) * F (y / 2 ^ m)

lemma atw_nonneg {m w : ℕ} {F : ℕ → ℝ} (h : ∀ y, 0 ≤ F y) (y : ℕ) : 0 ≤ atw m w F y := mul_nonneg (by positivity) (h _)

lemma TQ_atw {m w : ℕ} {F : ℕ → ℝ} (h0 : ∀ y, 0 ≤ F y) (z : ℕ) : TQ m z (atw m w F) ≤ hi m w * F z := by
  induction m generalizing w with rw [hi]
  --> ⊢ TQ 0 z (atw 0 w F) ≤ (if 0 = 0 then 1 else kh (pn 2 (0 - 1) (w / 2)) (w % 2) * hi (0 - 1) (w / 2)) * F z
  | zero => simp [TK, atw]; /-> ⊢ (if z % 1 = w then F z else 0) ≤ F z -/ grind
  | succ m ih =>
    --> ih : ∀ {w : ℕ}, TQ m z (atw m w F) ≤ hi m w * F z
    --> ⊢ TQ (m + 1) z (atw (m + 1) w F) ≤ (if m + 1 = 0 then 1 else kh (pn 2 (m + 1 - 1) (w / 2)) (w % 2) * hi (m + 1 - 1) (w / 2)) * F z
    have := (qr_ker.1 _).trans_le (kh_ge m w 0)
    --> this : 0 < kh (pn 2 m (w / 2)) (w % 2)
    grw [if_neg (by omega), Nat.add_sub_cancel, mul_assoc, ← ih, ← (TQ_mean _ _).mul]
    --> ⊢ TQ (m + 1) z (atw (m + 1) w F) ≤ TQ m z fun y => kh (pn 2 m (w / 2)) (w % 2) * atw m (w / 2) F y
    refine (TQ_mean m _).mono fun y => ?_
    --> y : ℕ
    --> ⊢ ∑ b ∈ range 2, qr (b + 2 * y) * atw (m + 1) w F (b + 2 * y) ≤ kh (pn 2 m (w / 2)) (w % 2) * atw m (w / 2) F y
    have e (b) (hb : b < 2) : atw (m + 1) w F (b + 2 * y) = if b = w % 2 then atw m (w / 2) F y else 0 := by
      rw [atw, mod_succ, pow_succ', ← Nat.div_div_eq_div_mul, cat_div hb, cat_mod hb, atw]
      --> ⊢ (if b + 2 * (y % 2 ^ m) = w then 1 else 0) * F (y / 2 ^ m) = if b = w % 2 then (if y % 2 ^ m = w / 2 then 1 else 0) * F (y / 2 ^ m) else 0
      generalize y % 2 ^ m = v; /-> v : ℕ  ⊢ (if b + 2 * v = w then 1 else 0) * F (y / 2 ^ m) = if b = w % 2 then (if v = w / 2 then 1 else 0) * F (y / 2 ^ m) else 0 -/ grind
    simp +contextual only [e _ (mem_range.1 _)]
    --> ⊢ (∑ x ∈ range 2, qr (x + 2 * y) * if x = w % 2 then atw m (w / 2) F y else 0) ≤ …
    by_cases h : y % 2 ^ m = w / 2 <;> simp [atw, h, w.mod_lt]
    --> h : y % 2 ^ m = w / 2
    --> ⊢ qr (w % 2 + 2 * y) * F (y / 2 ^ m) ≤ kh (pn 2 m (w / 2)) (w % 2) * F (y / 2 ^ m)
    refine mul_le_mul_of_nonneg_right (le_of_eq_of_le (congrArg _ ?_) (kh_ge m w (y / 2 ^ m))) (h0 _)
    --> ⊢ w % 2 + 2 * y = w + 2 ^ (m + 1) * (y / 2 ^ m)
    have := y.div_add_mod (2 ^ m); rw [pow_succ', mul_assoc]; /-> this : 2 ^ m * (y / 2 ^ m) + y % 2 ^ m = y  ⊢ w % 2 + 2 * y = w + 2 * (2 ^ m * (y / 2 ^ m)) -/ omega

lemma UB.atw {m w : ℕ} {F : ℕ → ℝ} {b : ℝ} (h : UB N F b) (h0 : ∀ y, 0 ≤ F y) : UB (N + m) (atw m w F) (hi m w * b) := fun z => by
  --> ⊢ TQ (N + m) z (Ins.atw m w F) ≤ hi m w * b
  have := hi_pos m w
  --> this : 0 < hi m w
  grw [← h z, TK_add, ← (TQ_mean _ _).mul]
  --> ⊢ (TQ N z fun y => TQ m y (Ins.atw m w F)) ≤ TQ N z fun y => hi m w * F y
  exact (TQ_mean _ _).mono (TQ_atw h0)

def Low (f : ℕ → ℝ) : Prop := ∃ B, ∀ y, B ≤ f y

variable {f g p : ℕ → ℝ} {v w l m : ℝ}

lemma Low.add : Low f → Low g → Low fun y => f y + g y := fun ⟨_, h⟩ ⟨_, k⟩ => ⟨_, fun y => add_le_add (h y) (k y)⟩

def Under (z : ℕ) (x : ℕ → ℝ) : Prop := ∑ b ∈ range 2, qr (b + 2 * z) * exp (x b) ≤ 1

lemma sub_conv {ι : Type} {z : ℕ} (s : Finset ι) (w : ι → ℝ) (x : ι → ℕ → ℝ) (h0 : ∀ i ∈ s, 0 ≤ w i)
    (h1 : ∑ i ∈ s, w i = 1) (h : ∀ i, Under z (x i)) (hX : ∀ b, f b ≤ ∑ i ∈ s, w i * x i b) : Under z f := by
  grw [Under, sum_le fun b _ => mul_le_mul_of_nonneg_left ((exp_le_exp.2 (hX b)).trans (convexOn_exp.map_sum_le h0 h1 (by simp))) (qr_ker.1 _).le, ← h1]
  --> ⊢ ∑ i ∈ range 2, qr (i + 2 * z) * ∑ i_1 ∈ s, w i_1 • rexp (x i_1 i) ≤ ∑ i ∈ s, w i
  simp only [mul_sum, smul_eq_mul, mul_left_comm (qr _), sum_comm (s := range 2)]
  --> ⊢ ∑ y ∈ s, ∑ x_1 ∈ range 2, w y * (qr (x_1 + 2 * z) * rexp (x y x_1)) ≤ ∑ i ∈ s, w i
  exact sum_le_sum fun i hi => (mul_sum ..).ge.trans (mul_le_of_le_one_right (h0 i hi) (h i))

/-- The pressure of `f / w` relative to the chain is at most `l / w`. -/
def Pres (w : ℝ) (f : ℕ → ℝ) (l : ℝ) : Prop :=
  0 < w ∧ ∃ κ, Low κ ∧ ∀ z, Under z fun b => (f (b + 2 * z) - l + κ (b + 2 * z) - κ z) / w

lemma Pres.add : Pres v f l → Pres w g m → Pres (v + w) (fun y => f y + g y) (l + m) := by
  rintro ⟨hv, _, a, h⟩ ⟨hw, _, b, k⟩
  --> hv : 0 < v;  a : Low w✝¹
  --> h : ∀ (z : ℕ), Under z fun b => (f (b + 2 * z) - l + w✝¹ (b + 2 * z) - w✝¹ z) / v;  hw : 0 < w
  --> b : Low w✝;  k : ∀ (z : ℕ), Under z fun b => (g (b + 2 * z) - m + w✝ (b + 2 * z) - w✝ z) / w
  refine ⟨by positivity, _, a.add b, fun z => sub_conv univ ![v / (v + w), w / (v + w)] ![_, _] ?_ ?_
    (Fin.forall_fin_two.2 ⟨h z, k z⟩) fun b => le_of_eq ?_⟩ <;> simp
  --> z : ℕ  ⊢ 0 ≤ v / (v + w) ∧ 0 ≤ w / (v + w)
  · constructor <;> positivity
  --> z : ℕ  ⊢ v / (v + w) + w / (v + w) = 1
  all_goals field

lemma Pres.cob (h : Pres w f l) (hp : Low p) (k : ∀ y, g y + p y - p (y / 2) = f y) : Pres w g l := by
  obtain ⟨hw, _, a, h⟩ := h
  --> hw : 0 < w;  a : Low w✝
  --> h : ∀ (z : ℕ), Under z fun b => (f (b + 2 * z) - l + w✝ (b + 2 * z) - w✝ z) / w
  exact ⟨hw, _, a.add hp, fun z => le_of_eq_of_le (sum_eq fun b hb => by simp only [← k, cat_div hb]; ring_nf) (h z)⟩

lemma Pres.PB (h : Pres 1 (fun y => f y - log (qr y)) l) : PB (fun y => totc f (dif y)) l := by
  obtain ⟨-, _, ⟨_, a⟩, h⟩ := h
  --> h : ∀ (z : ℕ), Under z fun b => ((fun y => f y - log (qr y)) (b + 2 * z) - l + w✝¹ (b + 2 * z) - w✝¹ z) / 1
  --> a : ∀ (y : ℕ), w✝ ≤ w✝¹ y
  refine PB_of_sub (fun y => sub_nonneg.2 (a y)) fun z => le_of_eq_of_le (sum_eq fun b _ => ?_) (h z)
  --> z b : ℕ;  x✝ : b < 2
  --> ⊢ rexp (f (b + 2 * z) + (w✝¹ (b + 2 * z) - w✝) - (w✝¹ z - w✝) - l) = qr (b + 2 * z) * rexp ((fun b => ((fun y => f y - log (qr y)) (b + 2 * z) - l + w✝¹ (b + 2 * z) - w✝¹ z) / 1) b)
  nth_rw 1 [← exp_log (qr_ker.1 _), ← exp_add]; /-> ⊢ … = rexp (log (qr (b + 2 * z)) + … b) -/ ring_nf

lemma UB.pres (h : UB N (fun y => exp (N / w * f y)) (1 + N / w * l)) (hN : 0 < N) (hw : 0 < w) (f0 : Low f) : Pres w f l := by
  obtain ⟨B, hB⟩ := f0
  --> B : ℝ;  hB : ∀ (y : ℕ), B ≤ f y
  let V (k z : ℕ) := TQ k z fun y => exp (N / w * f y)
  have V1 (k z : ℕ) : exp (N / w * B) ≤ V k z := ((TQ_mean k z).const _).ge.trans ((TQ_mean k z).mono fun y => by grw [hB y])
  have V0 (k z : ℕ) := (exp_pos _).trans_le (V1 k z)
  --> V0 : ∀ (k z : ℕ), 0 < V k z
  refine ⟨hw, fun y => w / N * ∑ k ∈ range (N - 1), log (V (k + 1) y),
    ⟨w / N * ∑ k ∈ range (N - 1), log (exp (N / w * B)), fun y => by dsimp only; gcongr; apply V1⟩, fun z => ?_⟩
  --> z : ℕ
  --> ⊢ Under z fun b => (f (b + 2 * z) - l + (fun y => w / ↑N * ∑ k ∈ range (N - 1), log (V (k + 1) y)) (b + 2 * z) - (fun y => w / ↑N * ∑ k ∈ range (N - 1), log (V (k + 1) y)) z) / w
  refine sub_conv (range N) (fun _ => 1 / N) (fun k b => log (V k (b + 2 * z)) - log (V (k + 1) z))
    (by simp) (by simp [hN.ne']) (fun k => ?_) fun b => ?_
  --> k : ℕ  ⊢ Under z fun b => log (V k (b + 2 * z)) - log (V (k + 1) z)
  · simp only [Under, exp_sub, exp_log, V0, ← mul_div_assoc, ← sum_div]
    --> ⊢ (∑ i ∈ range 2, qr (i + 2 * z) * V k (i + 2 * z)) / V (k + 1) z ≤ 1
    simp only [V, TK_succ, div_self_le_one]
  --> b : ℕ  ⊢ … ≤ ∑ i ∈ range N, 1 / ↑N * (log (V i (b + 2 * z)) - log (V (i + 1) z))
  have e1 := sum_range_succ' (fun k => log (V k (b + 2 * z))) (N - 1)
  --> e1 : ∑ k ∈ range (N - 1 + 1), log (V k (b + 2 * z)) = ∑ k ∈ range (N - 1), log (V (k + 1) (b + 2 * z)) + log (V 0 (b + 2 * z))
  have e2 := sum_range_succ (fun k => log (V (k + 1) z)) (N - 1)
  --> e2 : ∑ x ∈ range (N - 1 + 1), log (V (x + 1) z) = ∑ x ∈ range (N - 1), log (V (x + 1) z) + log (V (N - 1 + 1) z)
  have e3 : log (V 0 (b + 2 * z)) = _ := log_exp _
  --> e3 : log (V 0 (b + 2 * z)) = ↑N / w * f (b + 2 * z)
  rw [Nat.sub_add_cancel hN] at e1 e2
  --> e1 : ∑ k ∈ range N, log (V k (b + 2 * z)) = …
  --> e2 : ∑ x ∈ range N, log (V (x + 1) z) = ∑ x ∈ range (N - 1), log (V (x + 1) z) + log (V N z)
  simp only [← mul_sum, sum_sub_distrib, sum_add_distrib, e1, e2, e3, sum_const, card_range, nsmul_eq_mul]
  --> ⊢ (f (b + 2 * z) - l + w / ↑N * ∑ k ∈ range (N - 1), log (V (k + 1) (b + 2 * z)) - w / ↑N * ∑ k ∈ range (N - 1), log (V (k + 1) z)) / w ≤ 1 / ↑N * (∑ k ∈ range (N - 1), log (V (k + 1) (b + 2 * z)) + ↑N / w * f (b + 2 * z) - (∑ k ∈ range (N - 1), log (V (k + 1) z) + log (V N z)))
  grw [log_le_sub_one_of_pos (V0 N z), show V N z ≤ _ from h z]
  --> ⊢ … ≤ 1 / ↑N * (… - (… + (1 + ↑N / w * l - 1)))
  exact le_of_eq (by field)

end Ins

end
end

section -- U.Train



/-! The tensor trains. -/
noncomputable section
namespace Ins
open Finset Real Numerics
variable [FF] {t n d i k : ℕ}

def MV (s t n : ℕ) : (ℕ → ℝ) →ₗ[ℝ] ℕ → ℝ where
  toFun x i := if i < 8 * nb t n then ∑ k ∈ range (8 * nb t (n - 1)), A s t n i k * x k else 0
  map_add' x y := by ext i; /-> ⊢ (if i < 8 * nb t n then ∑ k ∈ range (8 * nb t (n - 1)), A s t n i k * (x + y) k else 0) = ((fun i => if i < 8 * nb t n then ∑ k ∈ range (8 * nb t (n - 1)), A s t n i k * x k else 0) + fun i => if i < 8 * nb t n then ∑ k ∈ range (8 * nb t (n - 1)), A s t n i k * y k else 0) i -/ by_cases h : i < 8 * nb t n <;> simp [h, mul_add, sum_add_distrib]
  map_smul' c x := by ext i; /-> ⊢ (if i < 8 * nb t n then ∑ k ∈ range (8 * nb t (n - 1)), A s t n i k * (c • x) k else 0) = ((RingHom.id ℝ) c • fun i => if i < 8 * nb t n then ∑ k ∈ range (8 * nb t (n - 1)), A s t n i k * x k else 0) i -/ simp [mul_sum, mul_left_comm]

def MT (s t n : ℕ) (a : ℕ → ℝ) (k : ℕ) : ℝ := ∑ i ∈ range (8 * nb t n), A s t n i k * a i

def ip (t n : ℕ) (a x : ℕ → ℝ) : ℝ := ∑ i ∈ range (8 * nb t n), a i * x i

lemma MV_apply (hi : i < 8 * nb t n) (x : ℕ → ℝ) : MV d t n x i = ∑ k ∈ range (8 * nb t (n - 1)), A d t n i k * x k := if_pos hi

lemma ip_MV (a x : ℕ → ℝ) : ip t n a (MV d t n x) = ip t (n - 1) (MT d t n a) x := by
  simp only [ip, MT, sum_mul]
  --> ⊢ ∑ i ∈ range (8 * nb t n), a i * (MV d t n) x i = ∑ i ∈ range (8 * nb t (n - 1)), ∑ i_1 ∈ range (8 * nb t n), A d t n i_1 i * a i_1 * x i
  rw [sum_comm]
  --> ⊢ … = ∑ y ∈ range (8 * nb t n), ∑ x_1 ∈ range (8 * nb t (n - 1)), A d t n y x_1 * a y * x x_1
  exact sum_eq fun i hi => by simp only [MV_apply hi, mul_sum, mul_assoc, mul_left_comm]

lemma nb_bd (t n : ℕ) (h : t < 5 ∧ n < H + 1 := by omega) : 0 < nb t n ∧ nb t n ≤ NB t := ((fact% 8) t h.1 n h.2).imp_right (·.1)

def ee (k i : ℕ) : ℝ := if i = k then 1 else 0

lemma ip_ee (x : ℕ → ℝ) (h : k < 8 ∧ t < 5 ∧ n ≤ H := by omega) : ip t n (ee k) x = x k := by
  have := nb_bd t n; simp [ip, ee]; /-> this : 0 < nb t n ∧ nb t n ≤ NB t  ⊢ 8 * nb t n ≤ k → 0 = x k -/ omega

lemma MV_const (x : ℕ → ℝ) (e : i * n = 0) (h : t < 5 ∧ n < H + 1 ∧ d < 2 ∧ t ≠ 2 := by omega) : MV d t n x i = ee 0 i * x 0 := by
  have := nb_bd t n
  --> this : 0 < nb t n ∧ nb t n ≤ NB t
  by_cases hi : i < 8 * nb t n
  swap
  --> hi : ¬i < 8 * nb t n
  · simp [MV, hi, ee]; /-> ⊢ i = 0 → 0 = x 0 -/ omega
  --> hi : i < 8 * nb t n
  rw [MV_apply hi, ← ip_ee (t := t) (n := n - 1) x, ip, mul_sum]
  --> ⊢ ∑ k ∈ range (8 * nb t (n - 1)), A d t n i k * x k = ∑ i_1 ∈ range (8 * nb t (n - 1)), ee 0 i * (ee 0 i_1 * x i_1)
  refine sum_eq fun k hk => ?_
  --> k : ℕ;  hk : k < 8 * nb t (n - 1)  ⊢ A d t n i k * x k = ee 0 i * (ee 0 k * x k)
  rw [A, (((((fact% 8) t h.1 n h.2.1).2.2.2 d h.2.2.1 i hi).2 k hk).2.1.resolve_left h.2.2.2).resolve_left (· e)]
  --> ⊢ (↑(if i + k = 0 then 3221225472 else 2147483648) / 1073741824 - 2) * x k = ee 0 i * (ee 0 k * x k)
  cases i <;> cases k <;> norm_num [ee]

lemma MV_zero (x : ℕ → ℝ) (h : t < 5 ∧ d < 2 ∧ t ≠ 2 := by omega) : MV d t 0 x = x 0 • ee 0 := by
  ext i; rw [MV_const x (by simp)]; /-> i : ℕ  ⊢ ee 0 i * x 0 = (x 0 • ee 0) i -/ exact mul_comm ..

def R (t : ℕ) : ℕ → ℕ → ℕ → ℝ
  | 0, _ => ee (t % 3 / 2)
  | n + 1, z => MV (z % 2) t (n + 1) (R t n (z / 2))

lemma R_eq (n z : ℕ) (h : t < 5 ∧ t ≠ 2 := by omega) : R t n z = MV (z % 2) t n (R t (n - 1) (z / 2)) := by
  cases n
  --> ⊢ R t 0 z = (MV (z % 2) t 0) (R t (0 - 1) (z / 2))
  · rw [MV_zero _]; /-> ⊢ R t 0 z = R t (0 - 1) (z / 2) 0 • ee 0 -/ simp [R, show t % 3 / 2 = 0 by omega, ee]
  --> ⊢ R t (n✝ + 1) z = (MV (z % 2) t (n✝ + 1)) (R t (n✝ + 1 - 1) (z / 2))
  · rfl

lemma R_const (z : ℕ) (h : t < 5 ∧ t ≠ 2 ∧ n ≤ H := by omega) : R t n z 0 = 1 := by
  induction n generalizing z with
  --> h : t < 5 ∧ t ≠ 2 ∧ 0 ≤ H  ⊢ R t 0 z 0 = 1
  | zero => exact if_pos (by omega)
  --> ih : ∀ (z : ℕ), t < 5 ∧ t ≠ 2 ∧ n ≤ H → R t n z 0 = 1;  h : t < 5 ∧ t ≠ 2 ∧ n + 1 ≤ H
  --> ⊢ R t (n + 1) z 0 = 1
  | succ n ih => rw [R, MV_const _ (by simp), ih _ (by omega)]; /-> ⊢ ee 0 0 * 1 = 1 -/ exact mul_one _

lemma R_mod (t n z : ℕ) : R t n (z % 2 ^ n) = R t n z := by
  induction n generalizing z <;> simp [R, mod_succ, cat_div (z.mod_lt two_pos), *]

lemma low_of_mod {f : ℕ → ℝ} (n : ℕ) (h : ∀ z, f (z % 2 ^ n) = f z) : Low f :=
  ((Set.finite_Iio (2 ^ n)).image f).bddBelow.imp fun _ k z => k ⟨_, z.mod_lt (by simp), h z⟩

def form (t n : ℕ) (a : ℕ → ℝ) (z : ℕ) : ℝ := ip t n a (R t n z)

lemma MT_ok {p a : ℕ} {X : ℕ → ℕ → ℕ} (e : p = prodF PK X (· < k) (row (2 + d) t n i) a (nb t n)) (hp : p ≤ TOP)
    (hi : i < 8 * nb t (n - 1)) (h : t < 2 ∧ n < H + 1 ∧ d < 2 := by omega) : Ap p (MT d t n (fun k => val (vc X a k)) i) (nb t n) :=
  (prod_ok e (nb_bd t n).1 hp).mono (sum_eq fun k hk => by
    --> ⊢ (↑(coef PK (row (2 + d) t n i) k) / 1073741824 - 2) * Numerics.val (vc X a k) = A d t n k i * (fun k => Numerics.val (vc X a k)) k
    rw [A, ← ((((fact% 8) t (by omega) n h.2.1).2.2.2 d h.2.2 k hk).2 i hi).1.resolve_left (by omega)]; rfl) le_rfl

lemma R_emb {p : ℕ} (hp : p < 4) (hn : n ≤ H) (hi : i < 8 * nb (et p) (n - p / 3)) (z : ℕ) :
    emb p n i < 8 * nb 1 n ∧ R 1 n z (emb p n i) = R (et p) (n - p / 3) z i := by
  have he : et p < 5 ∧ et p ≠ 2 := by grind [et]
  have lt {n i} (hn : n ≤ H) (hi : i < 8 * nb (et p) (n - p / 3)) : emb p n i < 8 * nb 1 n := by
    have := ((fact% 9).1 p hp n (by omega)).1; /-> this : 8 * nb (et p) (n - p / 3) + eo p n ≤ 8 * nb 1 n -/ grind [emb]
  refine ⟨lt hn hi, ?_⟩
  --> ⊢ R 1 n z (emb p n i) = R (et p) (n - p / 3) z i
  induction n generalizing i z with
  --> hn : 0 ≤ H;  hi : i < 8 * nb (et p) (0 - p / 3)  ⊢ R 1 0 z (emb p 0 i) = R (et p) (0 - p / 3) z i
  | zero => simp [R, ee]; /-> ⊢ (if emb p 0 i = 0 then 1 else 0) = if i = et p % 3 / 2 then 1 else 0 -/ grind [emb]
  | succ n ih =>
    --> ih : ∀ {i : ℕ}, n ≤ H → i < 8 * nb (et p) (n - p / 3) → ∀ (z : ℕ), R 1 n z (emb p n i) = R (et p) (n - p / 3) z i
    --> hn : n + 1 ≤ H;  hi : i < 8 * nb (et p) (n + 1 - p / 3)
    --> ⊢ R 1 (n + 1) z (emb p (n + 1) i) = R (et p) (n + 1 - p / 3) z i
    have e (k hk) := ((fact% 9).1 p hp (n + 1) (by omega)).2 (z % 2) (by omega) i hi k hk
    --> e : ∀ k < 8 * nb 1 (n + 1 - 1), AN (z % 2) 1 (n + 1) (emb p (n + 1) i) k = if emb p (n + 1 - 1) (k - eo p (n + 1 - 1)) = k ∧ k - eo p (n + 1 - 1) < 8 * nb (et p) (n + 1 - p / 3 - 1) then AN (z % 2) (et p) (n + 1 - p / 3) i (k - eo p (n + 1 - 1)) else 2147483648
    rw [R, R_eq (t := et p) _ z, MV_apply hi, MV_apply (lt hn hi), eq_comm]
    --> ⊢ ∑ k ∈ range (8 * nb (et p) (n + 1 - p / 3 - 1)), A (z % 2) (et p) (n + 1 - p / 3) i k * R (et p) (n + 1 - p / 3 - 1) (z / 2) k = ∑ k ∈ range (8 * nb 1 (n + 1 - 1)), A (z % 2) 1 (n + 1) (emb p (n + 1) i) k * R 1 n (z / 2) k
    simp only [Nat.sub_right_comm _ _ 1, Nat.add_sub_cancel] at e ⊢
    --> e : ∀ k < 8 * nb 1 n, … = if emb p n (k - eo p n) = k ∧ k - eo p n < 8 * nb (et p) (n - p / 3) then AN (z % 2) (et p) (n + 1 - p / 3) i (k - eo p n) else 2147483648
    --> ⊢ ∑ x ∈ range (8 * nb (et p) (n - p / 3)), A (z % 2) (et p) (n + 1 - p / 3) i x * R (et p) (n - p / 3) (z / 2) x = ∑ x ∈ range (8 * nb 1 n), A (z % 2) 1 (n + 1) (emb p (n + 1) i) x * R 1 n (z / 2) x
    have inv (j) : emb p n j - eo p n = j := by grind [emb]
    replace lt (j) (hj : j ∈ range _) := @lt n j (by omega) (mem_range.1 hj)
    --> lt : ∀ j ∈ range (8 * nb (et p) (n - p / 3)), emb p n j < 8 * nb 1 n
    refine sum_of_injOn (emb p n) (fun a _ b _ h => by rw [← inv a, h, inv]) (fun j hj => mem_range.2 (lt j hj)) (fun k hk h => ?_) fun j hj => ?_
    --> k : ℕ;  hk : k ∈ range (8 * nb 1 n);  h : k ∉ emb p n '' ↑(range (8 * nb (et p) (n - p / 3)))
    --> ⊢ A (z % 2) 1 (n + 1) (emb p (n + 1) i) k * R 1 n (z / 2) k = 0
    · rw [A, e k (mem_range.1 hk), if_neg fun k => h ⟨_, mem_range.2 k.2, k.1⟩]; /-> ⊢ (↑2147483648 / 1073741824 - 2) * R 1 n (z / 2) k = 0 -/ norm_num
    --> j : ℕ;  hj : j ∈ range (8 * nb (et p) (n - p / 3))
    --> ⊢ A (z % 2) (et p) (n + 1 - p / 3) i j * R (et p) (n - p / 3) (z / 2) j = A (z % 2) 1 (n + 1) (emb p (n + 1) i) (emb p n j) * R 1 n (z / 2) (emb p n j)
    · rw [ih (by omega) (mem_range.1 hj), A, A, e _ (lt j hj), inv, if_pos ⟨rfl, mem_range.1 hj⟩]

def Ft (t y : ℕ) : ℝ := form t H (fun i => val (init t i)) y / uv t

lemma Ft_sum (y : ℕ) : Ft 0 y + Ft 1 y = R 3 H y 1 / 8 + R 4 (H - 1) y 1 / 8 - R 4 (H - 1) (y / 2) 1 / 8 := by
  obtain ⟨-, h1, h2, h3⟩ := fact% 9
  --> h1 : ∀ k < 8 * nb 4 (H - 1), AN 0 4 H 1 k = AN 1 4 H 1 k ∧ A 0 4 H 1 k = ↑(if k = 1 then 1 else 0)
  --> h2 : ∀ i < 8 * nb 0 H, Numerics.val (init 0 i) = ↑(uv 0) / 8 * ↑(if i = 1 then 1 else 0)
  --> h3 : ∀ i < 8 * nb 1 H, Numerics.val (init 1 i) = ↑(uv 1) / 8 * ∑ p ∈ range 4, (if p % 3 = 0 then 1 else -1) * ↑(if i = emb p H 1 then 1 else 0)
  have l (t m) (h : t < 5) : 1 < 8 * nb t (H - m) := by have := nb_bd t (H - m); /-> this : 0 < nb t (H - m) ∧ nb t (H - m) ≤ NB t -/ omega
  have e (p) (hp : p < 4) := R_emb hp le_rfl (l _ _ (by grind only [et])) y
  --> e : ∀ p < 4, emb p H 1 < 8 * nb 1 H ∧ R 1 H y (emb p H 1) = R (et p) (H - p / 3) y 1
  have : R 4 H y 1 = R 4 (H - 1) (y / 2) 1 := by
    rw [R_eq H y, MV_apply (n := H) (l 4 0 (by omega)), ← ip_ee (t := 4) (n := H - 1) (R _ _ _)]
    --> ⊢ ∑ k ∈ range (8 * nb 4 (H - 1)), A (y % 2) 4 H 1 k * R 4 (H - 1) (y / 2) k = ip 4 (H - 1) (ee 1) (R 4 (H - 1) (y / 2))
    exact sum_eq fun k hk => congrArg (· * _) <| .trans (by rcases y.mod_two_eq_zero_or_one with h | h <;> simp only [h, A, (h1 k hk).1]) ((h1 k hk).2.trans (by simp [ee]))
  have a := (par_pos 0 (by omega)).2.2.2; have b := (par_pos 1 (by omega)).2.2.2
  --> a : 0 < uv 0;  b : 0 < uv 1
  simp +contextual only [Ft, form, ip, h2 _ (mem_range.1 _), h3 _ (mem_range.1 _)]
  --> ⊢ (∑ x ∈ range (8 * nb 0 H), ↑(uv 0) / 8 * ↑(if x = 1 then 1 else 0) * R 0 H y x) / ↑(uv 0) + (∑ x ∈ range (8 * nb 1 H), (↑(uv 1) / 8 * ∑ p ∈ range 4, (if p % 3 = 0 then 1 else -1) * ↑(if x = emb p H 1 then 1 else 0)) * R 1 H y x) / ↑(uv 1) = …
  simp [sum_range_succ, mul_add, add_mul, sum_add_distrib, e, et, this, show 1 < 8 * nb 0 H from l 0 0 (by omega)]
  --> ⊢ ↑(uv 0) / 8 * R 0 H y 1 / ↑(uv 0) + (↑(uv 1) / 8 * R 3 H y 1 + -(↑(uv 1) / 8 * R 0 H y 1) + -(↑(uv 1) / 8 * R 4 (H - 1) (y / 2) 1) + ↑(uv 1) / 8 * R 4 (H - 1) y 1) / ↑(uv 1) = …
  field

end Ins

end
end

section -- U.Gram


/-! Gram matrices bound the mean squares of the trains under a biased coin, and so under the reference chain. -/
noncomputable section
namespace Ins
open Finset Real Numerics

def L2 (E : (ℕ → ℝ) → ℝ) (F : ℕ → ℝ) (a : ℝ) : Prop := Mean E ∧ 0 < a ∧ E (F · ^ 2) ≤ a ^ 2

variable {E : (ℕ → ℝ) → ℝ} {F G J : ℕ → ℝ} {a b : ℝ} {t n g h i : ℕ}

lemma L2.const (m : Mean E) (h : 0 < a) : L2 E (fun _ => a) a := ⟨m, h, (m.const _).le⟩

lemma L2.mul (h : L2 E F a) (hb : 0 < b) (k : ∀ y, |G y| ≤ b * |F y|) : L2 E G (b * a) := by
  refine ⟨h.1, mul_pos hb h.2.1, ?_⟩
  --> ⊢ (E fun x => G x ^ 2) ≤ (b * a) ^ 2
  grw [mul_pow, ← h.2.2, ← h.1.mul]
  --> ⊢ (E fun x => G x ^ 2) ≤ E fun y => b ^ 2 * F y ^ 2
  exact h.1.mono fun y => by grw [← sq_abs, k y, mul_pow, sq_abs]

lemma L2.add : L2 E F a → L2 E G b → (∀ y, |J y| ≤ |F y| + |G y|) → L2 E J (a + b) := by
  rintro ⟨m, ha, h⟩ ⟨-, hb, k⟩ j
  --> m : Mean E;  ha : 0 < a;  h : (E fun x => F x ^ 2) ≤ a ^ 2;  hb : 0 < b
  --> k : (E fun x => G x ^ 2) ≤ b ^ 2;  j : ∀ (y : ℕ), |J y| ≤ |F y| + |G y|
  refine ⟨m, by positivity, le_of_le_of_eq (b := (a + b) / a * a ^ 2 + (a + b) / b * b ^ 2) ?_ (by field)⟩
  --> ⊢ (E fun x => J x ^ 2) ≤ (a + b) / a * a ^ 2 + (a + b) / b * b ^ 2
  grw [← h, ← k, ← m.mul, ← m.mul, ← m.add]
  --> ⊢ (E fun x => J x ^ 2) ≤ E fun y => (a + b) / a * F y ^ 2 + (a + b) / b * G y ^ 2
  refine m.mono fun y => ?_
  --> y : ℕ  ⊢ J y ^ 2 ≤ (a + b) / a * F y ^ 2 + (a + b) / b * G y ^ 2
  grw [← sq_abs, j y, ← sq_abs (F y), ← sq_abs (G y)]
  --> ⊢ (|F y| + |G y|) ^ 2 ≤ (a + b) / a * |F y| ^ 2 + (a + b) / b * |G y| ^ 2
  field_simp; /-> ⊢ (|F y| + |G y|) ^ 2 * a * b ≤ (a + b) * (|F y| ^ 2 * b + |G y| ^ 2 * a) -/ linarith [sq_nonneg (b * |F y| - a * |G y|)]

variable [FF]

def qb (t y : ℕ) : ℝ := bern (pb t) (y % 2)

lemma pb_bd (ht : t < 3) (b : ℕ) : 0 < bern (pb t) b ∧ bern (pb t) 1 ≤ bern (pb t) b ∧ pb t ≤ ONE := by
  obtain ⟨h1, h2, -⟩ := ((fact% 4).1 t ht).2.2.2
  --> h1 : 2147483648 ≤ pb t;  h2 : pb t < 4294967296
  refine ⟨by linarith [bern_ge (by omega) h2 b], ?_, h2.le⟩
  --> ⊢ bern (pb t) 1 ≤ bern (pb t) b
  rify at h1; cases b <;> simp [bern]; /-> h1 : 2147483648 ≤ ↑(pb t)  ⊢ 1 ≤ ↑(pb t) / 4294967296 + ↑(pb t) / 4294967296 -/ linarith

lemma TB_mean (ht : t < 3) (n z : ℕ) : Mean (TK (qb t) n z) :=
  Ker.mean ⟨fun _ => (pb_bd ht _).1, fun z => by simp [qb, bern]⟩ n z

lemma pmin_pos (ht : t < 3) (n : ℕ) : 0 < pmin t n := pow_pos (pb_bd ht 1).1 n

lemma TB_sup (ht : t < 3) (h : ∀ z, TK (qb t) n z (F · ^ 2) ≤ a) (y : ℕ) : |F y| ≤ √(a / pmin t n) := by
  suffices ∀ G : ℕ → ℝ, (∀ y, 0 ≤ G y) → (∀ z, TK (qb t) n z G ≤ a) → pmin t n * G y ≤ a from
    abs_le_sqrt ((le_div_iff₀' (pmin_pos ht n)).2 (this _ (fun _ => sq_nonneg _) h))
  --> ⊢ ∀ (G : ℕ → ℝ), (∀ (y : ℕ), 0 ≤ G y) → (∀ (z : ℕ), TK (qb t) n z G ≤ a) → pmin t n * G y ≤ a
  clear h
  induction n generalizing y with intro G h0 h
  --> G : ℕ → ℝ;  h0 : ∀ (y : ℕ), 0 ≤ G y;  h : ∀ (z : ℕ), TK (qb t) 0 z G ≤ a  ⊢ pmin t 0 * G y ≤ a
  | zero => simpa [pmin, TK] using h y
  | succ n ih =>
    --> ih : ∀ (y : ℕ) (G : ℕ → ℝ), (∀ (y : ℕ), 0 ≤ G y) → (∀ (z : ℕ), TK (qb t) n z G ≤ a) → pmin t n * G y ≤ a
    --> G : ℕ → ℝ;  h0 : ∀ (y : ℕ), 0 ≤ G y;  h : ∀ (z : ℕ), TK (qb t) (n + 1) z G ≤ a
    --> ⊢ pmin t (n + 1) * G y ≤ a
    have p (y : ℕ) : 0 ≤ qb t y * G y := mul_nonneg (pb_bd ht _).1.le (h0 y)
    have := pmin_pos ht n; have := h0 y
    --> this✝ : 0 < pmin t n;  this : 0 ≤ G y
    grw [← ih (y / 2) _ (fun _ => sum_nonneg fun _ _ => p _) h, ← single_le_sum (fun _ _ => p _) (mem_range.2 (y.mod_lt two_pos)),
      Nat.mod_add_div, qb, ← (pb_bd ht _).2.1, ← mul_assoc]; /-> ⊢ pmin t (n + 1) * G y ≤ pmin t n * bern (pb t) 1 * G y -/ rfl

lemma TQ_le_TB (ht : t < 2) (hn : n ≤ H) (z : ℕ) (h : TK (qb t) n z (F · ^ 2) ≤ a) :
    TQ n z (F · ^ 2) ≤ dmax t n (st 2 z) * a ∧ TQ n z F ^ 2 ≤ CH t n * a := by
  have f (n) (hn : n ≤ H) (z) := ((fact% 5) t ht n (by omega)).2.2 _ (st_lt z)
  --> f : ∀ n ≤ H, ∀ (z : ℕ), davg t n NV (st 2 z) ≤ CR t n ∧ dchi t n (st 2 z) ≤ CH t n ∧ 0 ≤ dchi t n (st 2 z)
  have p (b) := (pb_bd (t := t) (by omega) b).1
  --> p : ∀ (b : ℕ), 0 < bern (pb t) b
  have B (n z) : 0 ≤ TK (qb t) n z (F · ^ 2) :=
    have m := TB_mean (t := t) (by omega) n z; (m.const 0).ge.trans (m.mono fun _ => sq_nonneg _)
  obtain ⟨_, _, -⟩ := (fact% 5) t ht n (by omega)
  --> left✝¹ : 1 ≤ CR t n;  left✝ : 1 ≤ CH t n
  have := B n z
  --> this : 0 ≤ TK (qb t) n z fun x => F x ^ 2
  have (n z : ℕ) : 0 ≤ dmax t n (st 2 z) := by
    clear * - p
    induction n generalizing z with rw [dmax]
    --> ⊢ 0 ≤ if 0 = 0 then 1 else max (qt (st 2 z) 0 * dmax t (0 - 1) (kx (st 2 z) 0) / bern (pb t) 0) (qt (st 2 z) 1 * dmax t (0 - 1) (kx (st 2 z) 1) / bern (pb t) 1)
    | zero => simp
    --> ih : ∀ (z : ℕ), 0 ≤ dmax t n (st 2 z)
    --> ⊢ 0 ≤ if n + 1 = 0 then 1 else max (qt (st 2 z) 0 * dmax t (n + 1 - 1) (kx (st 2 z) 0) / bern (pb t) 0) (qt (st 2 z) 1 * dmax t (n + 1 - 1) (kx (st 2 z) 1) / bern (pb t) 1)
    | succ n ih => exact le_max_of_le_left (div_nonneg (mul_nonneg (qt_pos ..).le ((qr_cons z).2.1 ▸ ih _)) (p _).le)
  have := this n z
  --> this : 0 ≤ dmax t n (st 2 z)
  grw [← h, ← (f n hn z).2.1]
  --> ⊢ ((TQ n z fun x => F x ^ 2) ≤ dmax t n (st 2 z) * TK (qb t) n z fun x => F x ^ 2) ∧ TQ n z F ^ 2 ≤ dchi t n (st 2 z) * TK (qb t) n z fun x => F x ^ 2
  clear * - f p B hn
  induction n generalizing z with rw [dmax, dchi]
  --> hn : 0 ≤ H
  --> ⊢ ((TQ 0 z fun x => F x ^ 2) ≤ (if 0 = 0 then 1 else max (qt (st 2 z) 0 * dmax t (0 - 1) (kx (st 2 z) 0) / bern (pb t) 0) (qt (st 2 z) 1 * dmax t (0 - 1) (kx (st 2 z) 1) / bern (pb t) 1)) * TK (qb t) 0 z fun x => F x ^ 2) ∧ TQ 0 z F ^ 2 ≤ (if 0 = 0 then 1 else ∑ b ∈ range 2, qt (st 2 z) b ^ 2 * dchi t (0 - 1) (kx (st 2 z) b) / bern (pb t) b) * TK (qb t) 0 z fun x => F x ^ 2
  | zero => simp [TK]
  | succ n ih =>
    --> ih : n ≤ H → ∀ (z : ℕ), ((TQ n z fun x => F x ^ 2) ≤ dmax t n (st 2 z) * TK (qb t) n z fun x => F x ^ 2) ∧ TQ n z F ^ 2 ≤ dchi t n (st 2 z) * TK (qb t) n z fun x => F x ^ 2
    --> hn : n + 1 ≤ H
    --> ⊢ ((TQ (n + 1) z fun x => F x ^ 2) ≤ (if n + 1 = 0 then 1 else max (qt (st 2 z) 0 * dmax t (n + 1 - 1) (kx (st 2 z) 0) / bern (pb t) 0) (qt (st 2 z) 1 * dmax t (n + 1 - 1) (kx (st 2 z) 1) / bern (pb t) 1)) * TK (qb t) (n + 1) z fun x => F x ^ 2) ∧ TQ (n + 1) z F ^ 2 ≤ (if n + 1 = 0 then 1 else ∑ b ∈ range 2, qt (st 2 z) b ^ 2 * dchi t (n + 1 - 1) (kx (st 2 z) b) / bern (pb t) b) * TK (qb t) (n + 1) z fun x => F x ^ 2
    replace ih := ih (by omega)
    --> ih : ∀ (z : ℕ), ((TQ n z fun x => F x ^ 2) ≤ dmax t n (st 2 z) * TK (qb t) n z fun x => F x ^ 2) ∧ TQ n z F ^ 2 ≤ dchi t n (st 2 z) * TK (qb t) n z fun x => F x ^ 2
    simp only [Nat.add_one_ne_zero, if_false, TK_succ, Nat.add_sub_cancel]
    refine ⟨(sum_le fun b hb => ?_).trans (mul_sum ..).ge, sum_sq_le_sum_mul_sum_of_sq_le_mul _ (fun b hb => ?_)
      (fun _ _ => mul_nonneg (p _).le (B _ _)) fun b hb => ?_⟩
    --> b : ℕ;  hb : b < 2
    --> ⊢ (qr (b + 2 * z) * TQ n (b + 2 * z) fun x => F x ^ 2) ≤ max (qt (st 2 z) 0 * dmax t n (kx (st 2 z) 0) / bern (pb t) 0) (qt (st 2 z) 1 * dmax t n (kx (st 2 z) 1) / bern (pb t) 1) * (qb t (b + 2 * z) * TK (qb t) n (b + 2 * z) fun x => F x ^ 2)
    all_goals (try rw [mem_range] at hb); have := p b; have := qt_pos z b; have := B n (b + 2 * z)
    --> this✝¹ : 0 < bern (pb t) b;  this✝ : 0 < qt (st 2 z) b
    --> this : 0 ≤ TK (qb t) n (b + 2 * z) fun x => F x ^ 2
    · grw [qr, qb, cat_mod hb, cat_div hb, (ih _).1, ← mul_assoc, ← mul_assoc, st_cons (by omega) hb]
      --> ⊢ (qt (st 2 z) b * dmax t n (kx (st 2 z) b) * …) ≤ max (qt (st 2 z) 0 * dmax t n (kx (st 2 z) 0) / bern (pb t) 0) (qt (st 2 z) 1 * dmax t n (kx (st 2 z) 1) / bern (pb t) 1) * bern (pb t) b * TK (qb t) n (b + 2 * z) fun x => F x ^ 2
      gcongr ?_ * _
      --> ⊢ qt (st 2 z) b * dmax t n (kx (st 2 z) b) ≤ max (qt (st 2 z) 0 * dmax t n (kx (st 2 z) 0) / bern (pb t) 0) (qt (st 2 z) 1 * dmax t n (kx (st 2 z) 1) / bern (pb t) 1) * bern (pb t) b
      rw [← div_le_iff₀ (p b)]; /-> ⊢ … / bern (pb t) b ≤ … -/ interval_cases b <;> simp only [le_max_left, le_max_right]
    --> this✝¹ : 0 < bern (pb t) b;  this✝ : 0 < qt (st 2 z) b
    --> this : 0 ≤ TK (qb t) n (b + 2 * z) fun x => F x ^ 2
    --> ⊢ 0 ≤ qt (st 2 z) b ^ 2 * dchi t n (kx (st 2 z) b) / bern (pb t) b
    · grw [← st_cons (by omega) hb, ← (f n (by omega) _).2.2]; /-> ⊢ 0 ≤ qt (st 2 z) b ^ 2 * 0 / bern (pb t) b -/ simp
    --> this✝¹ : 0 < bern (pb t) b;  this✝ : 0 < qt (st 2 z) b
    --> this : 0 ≤ TK (qb t) n (b + 2 * z) fun x => F x ^ 2
    --> ⊢ (qr (b + 2 * z) * TQ n (b + 2 * z) F) ^ 2 ≤ qt (st 2 z) b ^ 2 * dchi t n (kx (st 2 z) b) / bern (pb t) b * …
    · grw [qr, qb, cat_mod hb, cat_div hb, mul_pow, (ih _).2, st_cons (by omega) hb]
      --> ⊢ qt (st 2 z) b ^ 2 * (dchi t n (kx (st 2 z) b) * …) ≤ qt (st 2 z) b ^ 2 * dchi t n (kx (st 2 z) b) / bern (pb t) b * (bern (pb t) b * TK (qb t) n (b + 2 * z) fun x => F x ^ 2)
      exact le_of_eq (by field)

lemma TQ_sq (ht : t < 2) (hn : n ≤ H) (h : ∀ z, L2 (TK (qb t) n z) F a) (z : ℕ) : TQ (NV + n) z (F · ^ 2) ≤ CR t n * a ^ 2 := by
  grw [← (((fact% 5) t ht n (by omega)).2.2 _ (st_lt z)).1]
  --> ⊢ (TQ (NV + n) z fun x => F x ^ 2) ≤ davg t n NV (st 2 z) * a ^ 2
  generalize NV = k
  --> k : ℕ  ⊢ (TQ (k + n) z fun x => F x ^ 2) ≤ davg t n k (st 2 z) * a ^ 2
  induction k generalizing z with rw [davg]
  --> ⊢ (TQ (0 + n) z fun x => F x ^ 2) ≤ (if 0 = 0 then dmax t n (st 2 z) else ∑ b ∈ range 2, qt (st 2 z) b * davg t n (0 - 1) (kx (st 2 z) b)) * a ^ 2
  | zero => simpa using (TQ_le_TB ht hn z (h z).2.2).1
  | succ k ih =>
    --> ih : ∀ (z : ℕ), (TQ (k + n) z fun x => F x ^ 2) ≤ davg t n k (st 2 z) * a ^ 2
    --> ⊢ (TQ (k + 1 + n) z fun x => F x ^ 2) ≤ (if k + 1 = 0 then dmax t n (st 2 z) else ∑ b ∈ range 2, qt (st 2 z) b * davg t n (k + 1 - 1) (kx (st 2 z) b)) * a ^ 2
    have := qt_pos z 0; have := qt_pos z 1
    --> this✝ : 0 < qt (st 2 z) 0;  this : 0 < qt (st 2 z) 1
    simp only [Nat.add_right_comm k, TK_succ, sum_r2, qr_cons]
    --> ⊢ ((qt (st 2 z) 0 * TQ (k + n) (0 + 2 * z) fun x => F x ^ 2) + qt (st 2 z) 1 * TQ (k + n) (1 + 2 * z) fun x => F x ^ 2) ≤ (if k + 1 = 0 then dmax t n (st 2 z) else qt (st 2 z) 0 * davg t n (k + 1 - 1) (kx (st 2 z) 0) + qt (st 2 z) 1 * davg t n (k + 1 - 1) (kx (st 2 z) 1)) * a ^ 2
    grw [ih, ih]
    --> ⊢ qt (st 2 z) 0 * (davg t n k (st 2 (0 + 2 * z)) * a ^ 2) + qt (st 2 z) 1 * (davg t n k (st 2 (1 + 2 * z)) * a ^ 2) ≤ …
    simp only [qr_cons]; /-> ⊢ qt (st 2 z) 0 * (davg t n k (kx (st 2 z) 0) * a ^ 2) + qt (st 2 z) 1 * (davg t n k (kx (st 2 z) 1) * a ^ 2) ≤ … -/ simp [add_mul, mul_assoc]

def gv (t v h i : ℕ) : ℕ := vc (task.G t) (NB t * (8 * NB t * v + h)) i

def GP (t e j : ℕ) : ℕ :=
  let h := e / NB t % (8 * NB t)
  let f (j : ℕ) := (tri h (e % NB t * 8 + j) (task.G t (e + e / (8 * NB t ^ 2) * (16 * NB t ^ 2)) j) - 8646906886370623488) / 268435456
  if h = 0 ∨ e % NB t / 4 * 32 ≤ h then f (2 * j) + f (2 * j + 1) * ONE else 0

def gr (t n h i : ℕ) : ℝ := val (gv t (3 * n) h i)

structure Gram (t : ℕ) : Prop where
  lt : t < 3
  top : ∀ e < NB t * (8 * NB t * (3 * H + 1)), ∀ j < 8, task.G t e j ≤ TOP
  near : ∀ n < H + 1, (t = 2 ∨ gr t n 0 0 ≤ 1.001 * un t) ∧ ∀ h < 8 * nb t n, ∀ i < 8 * nb t n,
    (if 8646906886504841216 ≤ tri h i (gv t (3 * n) h i) ∧ tri h i (gv t (3 * n) h i) ≤ 9799828391111688192 ∧
      coef (GP t) (NB t * (8 * NB t * n + h)) i = (tri h i (gv t (3 * n) h i) - 8646906886370623488) / 268435456 then 1 else 0) = 1

lemma task_ok (hg : g < NA) : task g (ts g) = 1 := by simpa using job_ok (g := g + 2) (by omega)

lemma task_tc (ht : t < 3) : task (tc t 0) t = 1 := by
  have h := (fact% 10).1 t ht 0 (by omega); /-> h : tc t 0 < NA ∧ ts (tc t 0) = t -/ simpa only [h.2] using task_ok h.1

lemma gram (ht : t < 3) : Gram t := have h := is_one.1 (task_tc ht); ⟨ht, h.1, h.2.1⟩

lemma gv_eq (v : ℕ) (hh : h < 8 * NB t) (hi : i < 8 * NB t) : gv t v h i =
    let n := (v + 2) / 3; let e := NB t * (8 * NB t * v + h) + i / 8
    let T (d a s b : ℕ) := prodF PK (task.G t) (· < e) (row d t n a) (NB t * (8 * NB t * (3 * (n - 1) + s) + b)) (nb t (n - 1))
    if 8 * nb t n ≤ h ∨ 8 * nb t (v / 3) ≤ i then OFF else if v = 0 then OFF + if h = t / 2 ∧ i = t / 2 then un t else 0 else
    if v % 3 ≠ 0 then T (v % 3 - 1) h 0 i else if i < h then if NB t * (8 * NB t * v + i) + h / 8 < e then gv t v i h else 0 else
    if T 0 i 1 h ≤ TOP ∧ T 1 i 2 h ≤ TOP then mix (pb t) (T 0 i 1 h) (T 1 i 2 h) + if h = i then 8 * nb t n * ge t n else 0
    else 18446735277616529409 := by
  rw [gv, vc, task.G, (index hi _).1, (index hi _).2, (unpair hh _).1, (unpair hh _).2]; rfl

def image (t n d h i : ℕ) : ℝ := ip t n (A d t (n + 1) i) fun k => ip t n (A d t (n + 1) h) (gr t n k)

lemma gr_symm (ht : t < 3) (hn : n ≤ H) (hh : h < 8 * nb t n) (hi : i < 8 * nb t n) : gr t n h i = gr t n i h := by
  wlog l : i < h
  --> this : ∀ {t n h i : ℕ} [FF], t < 3 → n ≤ H → h < 8 * nb t n → i < 8 * nb t n → i < h → gr t n h i = gr t n i h
  --> l : ¬i < h
  · grind only
  --> l : i < h
  have := nb_bd t n
  --> this : 0 < nb t n ∧ nb t n ≤ NB t
  rw [gr, gv_eq _ (by omega) (by omega)]
  by_cases z : n = 0
  --> z : n = 0  ⊢ (long)
  · rw [gr, gv_eq (h := i) _ (by omega) (by omega)]; simp [z, or_comm, and_comm]
  --> z : ¬n = 0  ⊢ (long)
  simp [Nat.mul_add_div, hh.not_ge, hi.not_ge, z, l]
  --> ⊢ Numerics.val (if NB t * (8 * NB t * (3 * n) + i) + h / 8 < NB t * (8 * NB t * (3 * n) + h) + i / 8 then gv t (3 * n) i h else 0) = gr t n i h
  rw [if_pos (Nat.lt_add_right _ (pair_lt (by omega) (by omega))), gr]

lemma gr_step (ht : t < 3) (hn : n < H) (hh : h < 8 * nb t (n + 1)) (hi : i < 8 * nb t (n + 1)) :
    |gr t (n + 1) h i - (if h = i then 8 * nb t (n + 1) * ge t (n + 1) else 0 : ℕ) - ∑ d ∈ range 2, bern (pb t) d * image t n d h i| ≤
    ge t (n + 1) := by
  wlog l : h ≤ i
  --> this : ∀ {t n h i : ℕ} [FF], t < 3 → n < H → h < 8 * nb t (n + 1) → i < 8 * nb t (n + 1) → h ≤ i → |gr t (n + 1) h i - ↑(if h = i then 8 * nb t (n + 1) * ge t (n + 1) else 0) - ∑ d ∈ range 2, bern (pb t) d * image t n d h i| ≤ ↑(ge t (n + 1))
  --> l : ¬h ≤ i
  · convert this ht hn hi hh (by omega) using 4
    --> ⊢ gr t (n + 1) h i = gr t (n + 1) i h
    · exact gr_symm ht hn hh hi
    --> ⊢ … = ↑(if i = h then 8 * nb t (n + 1) * ge t (n + 1) else 0)
    · simp only [eq_comm]
    --> a✝ : x✝ ∈ range 2  ⊢ bern (pb t) x✝ * image t n x✝ h i = bern (pb t) x✝ * image t n x✝ i h
    simp only [image, ip, mul_sum]
    --> ⊢ ∑ x ∈ range (8 * nb t n), ∑ i_1 ∈ range (8 * nb t n), bern (pb t) x✝ * (A x✝ t (n + 1) i x * (A x✝ t (n + 1) h i_1 * gr t n x i_1)) = ∑ x ∈ range (8 * nb t n), ∑ i_1 ∈ range (8 * nb t n), bern (pb t) x✝ * (A x✝ t (n + 1) h x * (A x✝ t (n + 1) i i_1 * gr t n x i_1))
    exact sum_comm.trans (sum_eq fun k hk => sum_eq fun l hl => by rw [gr_symm ht hn.le hk hl]; /-> k : ℕ;  hk : k < 8 * nb t n;  l : ℕ;  hl : l < 8 * nb t n  ⊢ bern (pb t) x✝ * (A x✝ t (n + 1) i l * (A x✝ t (n + 1) h k * gr t n l k)) = bern (pb t) x✝ * (A x✝ t (n + 1) h k * (A x✝ t (n + 1) i l * gr t n l k)) -/ ring)
  --> l : h ≤ i
  have b0 := nb_bd t n; have b1 := nb_bd t (n + 1)
  --> b0 : 0 < nb t n ∧ nb t n ≤ NB t;  b1 : 0 < nb t (n + 1) ∧ nb t (n + 1) ≤ NB t
  have top (v i) (_ : v ≤ 3 * H ∧ i < 8 * NB t) : gv t v h i ≤ TOP :=
    (gram ht).top _ (pair_lt (by omega) (pair_lt (by omega) (by omega))) _ (by omega)
  have T {d p e} (hd : d < 2) (k : p = prodF PK (task.G t) (· < e) (row d t (n + 1) i) (NB t * (8 * NB t * (3 * n + (d + 1)) + h)) (nb t n))
      (hp : p ≤ TOP) : Ap p (image t n d h i) (ge t (n + 1) - 1) := by
    refine ⟨hp, (near_trans (prod_ok k b0.1 hp).2 (dot_near (e := nb t n) (A d t (n + 1) i) fun k hk => ?_)).trans ?_⟩
    --> k : ℕ;  hk : k < 8 * nb t n
    --> ⊢ |Numerics.val (vc (task.G t) (NB t * (8 * NB t * (3 * n + (d + 1)) + h)) k) - ip t n (A d t (n + 1) h) (gr t n k)| ≤ ↑(nb t n)
    · refine (prod_ok (ok := (· < NB t * (8 * NB t * (3 * n + (d + 1)) + h) + k / 8)) ?_ b0.1 (top _ _ (by omega))).2
      --> ⊢ gv t (3 * n + (d + 1)) h k = prodF PK (task.G t) (fun x => x < NB t * (8 * NB t * (3 * n + (d + 1)) + h) + k / 8) (row d t (n + 1) h) (NB t * (8 * NB t * (3 * n) + k)) (nb t n)
      rw [gv_eq _ (by omega) (by omega)]
      interval_cases d <;> simp [add_assoc, Nat.mul_add_div, hh.not_ge, hk.not_ge]
    --> ⊢ (∑ i_1 ∈ range (8 * nb t n), |A d t (n + 1) i i_1|) * ↑(nb t n) + ↑(nb t n) ≤ ↑(ge t (n + 1)) - 1
    have e (a : ℕ) : |(a / 1073741824 - 2 : ℝ)| = Numerics.dist a / 1073741824 := by
      have : (Numerics.dist a : ℤ) = |(a - 2147483648 : ℤ)| := by rw [Numerics.dist, abs_eq_max_neg]; /-> ⊢ ↑(a - 2147483648 + (2147483648 - a)) = max (↑a - 2147483648) (-(↑a - 2147483648)) -/ omega
      rify at this; clear * - this; grind
    have := ((((fact% 8) t (by omega) _ (by omega)).2.2.2 d hd i hi).1.resolve_left (by omega)).resolve_left (by omega)
    --> this : nb t (n + 1 - 1) * (1073741824 + ∑ k ∈ range (8 * nb t (n + 1 - 1)), Numerics.dist (AN d t (n + 1) i k)) + 1073741824 ≤ 1073741824 * ge t (n + 1)
    rw [Nat.add_sub_cancel] at this; rify at this
    --> this : ↑(nb t n) * (1073741824 + ∑ x ∈ range (8 * nb t n), ↑(Numerics.dist (AN d t (n + 1) i x))) + 1073741824 ≤ 1073741824 * ↑(ge t (n + 1))
    simp only [A, e, ← sum_div]; /-> ⊢ (∑ i_1 ∈ range (8 * nb t n), ↑(Numerics.dist (AN d t (n + 1) i i_1))) / 1073741824 * ↑(nb t n) + ↑(nb t n) ≤ ↑(ge t (n + 1)) - 1 -/ linarith
  have k := top (3 * (n + 1)) i (by omega)
  --> k : gv t (3 * (n + 1)) h i ≤ 18446735277616529408
  rw [gr]
  --> ⊢ |Numerics.val (gv t (3 * (n + 1)) h i) - … - …| ≤ ↑(ge t (n + 1))
  rw [gv_eq _ (by omega) (by omega)] at k ⊢
  simp [Nat.mul_add_div, hh.not_ge, hi.not_ge, l.not_gt] at k ⊢
  split at k
  swap; /-> h✝ : ¬(prodF PK (task.G t) (fun x => x < NB t * (8 * NB t * (3 * (n + 1)) + h) + i / 8) (row 0 t (n + 1) i) (NB t * (8 * NB t * (3 * n + 1) + h)) (nb t n) ≤ 18446735277616529408 ∧ prodF PK (task.G t) (fun x => x < NB t * (8 * NB t * (3 * (n + 1)) + h) + i / 8) (row 1 t (n + 1) i) (NB t * (8 * NB t * (3 * n + 2) + h)) (nb t n) ≤ 18446735277616529408);  k : 18446735277616529409 ≤ 18446735277616529408  ⊢ (long) -/ omega
  --> h✝ : prodF PK (task.G t) (fun x => x < NB t * (8 * NB t * (3 * (n + 1)) + h) + i / 8) (row 0 t (n + 1) i) (NB t * (8 * NB t * (3 * n + 1) + h)) (nb t n) ≤ 18446735277616529408 ∧ prodF PK (task.G t) (fun x => x < NB t * (8 * NB t * (3 * (n + 1)) + h) + i / 8) (row 1 t (n + 1) i) (NB t * (8 * NB t * (3 * n + 2) + h)) (nb t n) ≤ 18446735277616529408
  --> k : (mix (pb t) (prodF PK (task.G t) (fun x => x < NB t * (8 * NB t * (3 * (n + 1)) + h) + i / 8) (row 0 t (n + 1) i) (NB t * (8 * NB t * (3 * n + 1) + h)) (nb t n)) (prodF PK (task.G t) (fun x => x < NB t * (8 * NB t * (3 * (n + 1)) + h) + i / 8) (row 1 t (n + 1) i) (NB t * (8 * NB t * (3 * n + 2) + h)) (nb t n)) + if h = i then 8 * nb t (n + 1) * ge t (n + 1) else 0) ≤ 18446735277616529408
  --> ⊢ (long)
  rename_i c
  --> c : prodF PK (task.G t) (fun x => x < NB t * (8 * NB t * (3 * (n + 1)) + h) + i / 8) (row 0 t (n + 1) i) (NB t * (8 * NB t * (3 * n + 1) + h)) (nb t n) ≤ 18446735277616529408 ∧ prodF PK (task.G t) (fun x => x < NB t * (8 * NB t * (3 * (n + 1)) + h) + i / 8) (row 1 t (n + 1) i) (NB t * (8 * NB t * (3 * n + 2) + h)) (nb t n) ≤ 18446735277616529408
  --> ⊢ (long)
  refine le_of_eq_of_le (congrArg _ ?_) (((T two_pos rfl c.1).mix (T one_lt_two rfl c.2) (pb_bd ht 0).2.2).2.trans (by simp))
  simp [c, Numerics.val, sum_r2, bern]; ring

def QF (t n : ℕ) (a : ℕ → ℝ) : ℝ := ip t n a fun h => ip t n (gr t n h) a

lemma form_sq (ht : t < 3) (hn : n ≤ H) (a : ℕ → ℝ) (z : ℕ) : TK (qb t) n z (form t n a · ^ 2) ≤ QF t n a / un t := by
  have := (par_pos t ht).2.2.1
  --> this : 0 < un t
  induction n generalizing a with
  | zero =>
    --> hn : 0 ≤ H  ⊢ (TK (qb t) 0 z fun x => form t 0 a x ^ 2) ≤ QF t 0 a / ↑(un t)
    have b := nb_bd t 0
    --> b : 0 < nb t 0 ∧ nb t 0 ≤ NB t
    have e (h i) (hh : h < 8 * nb t 0) (hi : i < 8 * nb t 0) : gr t 0 h i = un t * ee (t / 2) h * ee (t / 2) i := by
      rw [gr, gv_eq _ (by omega) (by omega)]; simp [hh.not_ge, hi.not_ge, Numerics.val, ee]; /-> ⊢ (if h = t / 2 ∧ i = t / 2 then ↑(un t) else 0) = if i = t / 2 then if h = t / 2 then ↑(un t) else 0 else 0 -/ grind only
    simp +contextual only [QF, ip, e _ _ (mem_range.1 _) (mem_range.1 _)]
    --> ⊢ … ≤ (∑ x ∈ range (8 * nb t 0), a x * ∑ x_1 ∈ range (8 * nb t 0), ↑(un t) * ee (t / 2) x * ee (t / 2) x_1 * a x_1) / ↑(un t)
    simp [TK, form, R, ip, ee, Nat.mod_eq_of_lt ht, show t / 2 < 8 * nb t 0 by omega]
    --> ⊢ a (t / 2) ^ 2 ≤ a (t / 2) * (↑(un t) * a (t / 2)) / ↑(un t)
    exact le_of_eq (by field)
  | succ n ih =>
    --> ih : n ≤ H → ∀ (a : ℕ → ℝ), (TK (qb t) n z fun x => form t n a x ^ 2) ≤ QF t n a / ↑(un t)
    --> hn : n + 1 ≤ H  ⊢ (TK (qb t) (n + 1) z fun x => form t (n + 1) a x ^ 2) ≤ QF t (n + 1) a / ↑(un t)
    have m := TB_mean ht n z
    --> m : Mean (TK (qb t) n z)
    have := (pb_bd ht 0).1; have := (pb_bd ht 1).1
    --> this✝ : 0 < bern (pb t) 0;  this : 0 < bern (pb t) 1
    simp only [TK, sum_r2, qb, form, R, bits, ip_MV, m.add, m.mul, Nat.add_sub_cancel] at ih ⊢
    --> ih : n ≤ H → ∀ (a : ℕ → ℝ), (TK (qb t) n z fun x => ip t n a (R t n x) ^ 2) ≤ QF t n a / ↑(un t)
    --> ⊢ ((bern (pb t) 0 * TK (qb t) n z fun y => ip t n (MT 0 t (n + 1) a) (R t n y) ^ 2) + bern (pb t) 1 * TK (qb t) n z fun y => ip t n (MT 1 t (n + 1) a) (R t n y) ^ 2) ≤ QF t (n + 1) a / ↑(un t)
    grw [ih (by omega), ih (by omega), ← mul_div_assoc, ← mul_div_assoc, ← add_div]
    --> ⊢ (bern (pb t) 0 * QF t n (MT 0 t (n + 1) a) + bern (pb t) 1 * QF t n (MT 1 t (n + 1) a)) / ↑(un t) ≤ QF t (n + 1) a / ↑(un t)
    gcongr
    --> ⊢ bern (pb t) 0 * QF t n (MT 0 t (n + 1) a) + bern (pb t) 1 * QF t n (MT 1 t (n + 1) a) ≤ QF t (n + 1) a
    have e (d) : QF t n (MT d t (n + 1) a) = ip t (n + 1) a fun h => ip t (n + 1) a (image t n d h) := by
      simp only [QF, MT, image, ip, mul_sum, sum_mul, sum_comm (s := range (8 * nb t n)) (t := range (8 * nb t (n + 1)))]
      --> ⊢ ∑ x ∈ range (8 * nb t (n + 1)), ∑ y ∈ range (8 * nb t (n + 1)), ∑ x_1 ∈ range (8 * nb t n), ∑ x_2 ∈ range (8 * nb t n), A d t (n + 1) y x_1 * a y * (gr t n x_1 x_2 * (A d t (n + 1) x x_2 * a x)) = ∑ x ∈ range (8 * nb t (n + 1)), ∑ x_1 ∈ range (8 * nb t (n + 1)), ∑ x_2 ∈ range (8 * nb t n), ∑ i ∈ range (8 * nb t n), a x * (a x_1 * (A d t (n + 1) x_1 x_2 * (A d t (n + 1) x i * gr t n x_2 i)))
      congr! 4; /-> a✝³ : x✝³ ∈ range (8 * nb t (n + 1));  a✝² : x✝² ∈ range (8 * nb t (n + 1));  a✝¹ : x✝¹ ∈ range (8 * nb t n);  a✝ : x✝ ∈ range (8 * nb t n)  ⊢ A d t (n + 1) x✝² x✝¹ * a x✝² * (gr t n x✝¹ x✝ * (A d t (n + 1) x✝³ x✝ * a x✝³)) = a x✝³ * (a x✝² * (A d t (n + 1) x✝² x✝¹ * (A d t (n + 1) x✝³ x✝ * gr t n x✝¹ x✝))) -/ ring
    have k := (abs_le.1 (dot_near a fun h hh => dot_near a fun i hi => gr_step ht hn hh hi)).1
    --> k : -((∑ i ∈ range (8 * nb t (n + 1)), |a i|) * ((∑ i ∈ range (8 * nb t (n + 1)), |a i|) * ↑(ge t (n + 1)))) ≤ ∑ i ∈ range (8 * nb t (n + 1)), a i * ∑ i_1 ∈ range (8 * nb t (n + 1)), a i_1 * (gr t (n + 1) i i_1 - ↑(if i = i_1 then 8 * nb t (n + 1) * ge t (n + 1) else 0)) - ∑ i ∈ range (8 * nb t (n + 1)), a i * ∑ i_1 ∈ range (8 * nb t (n + 1)), a i_1 * ∑ d ∈ range 2, bern (pb t) d * image t n d i i_1
    grw [← mul_assoc, ← sq, sq_sum_le_card_mul_sum_sq] at k
    --> k : -((↑(#(range (8 * nb t (n + 1)))) * ∑ i ∈ range (8 * nb t (n + 1)), |a i| ^ 2) * ↑(ge t (n + 1))) ≤ …
    simp +contextual only [sum_r2, mul_sub, mul_add, sum_add_distrib, sum_sub_distrib, Nat.cast_ite, Nat.cast_zero, mul_ite, mul_zero,
      sum_ite_eq, if_true, mul_left_comm (a _) (bern _ _), ← mul_sum, ← mul_assoc (a _) (a _), ← sq, ← sum_mul, sq_abs, card_range] at k
    simp only [e]; simp only [QF, ip, mul_comm (gr _ _ _ _)]; push_cast at k; /-> ⊢ bern (pb t) 0 * ∑ i ∈ range (8 * nb t (n + 1)), a i * ∑ i_1 ∈ range (8 * nb t (n + 1)), a i_1 * image t n 0 i i_1 + bern (pb t) 1 * ∑ i ∈ range (8 * nb t (n + 1)), a i * ∑ i_1 ∈ range (8 * nb t (n + 1)), a i_1 * image t n 1 i i_1 ≤ ∑ x ∈ range (8 * nb t (n + 1)), a x * ∑ x_1 ∈ range (8 * nb t (n + 1)), a x_1 * gr t (n + 1) x x_1 -/ linarith

lemma R_sq (ht : t < 3) (hn : n ≤ H) (hi : i < 8 * nb t n) (z : ℕ) : TK (qb t) n z (R t n · i ^ 2) ≤ gr t n i i / un t := by
  simpa [QF, form, ip, ee, hi] using form_sq ht hn (ee i) z

lemma R_sq' (ht : t < 3) (hn : n ≤ H) (hi : i < 8 * nb t n) (z : ℕ) : TK (qb t) n z (R t n · i ^ 2) ≤ 576460752303423488 / un t := by
  have := (is_one.1 (((gram ht).near n (by omega)).2 i hi i hi)).2.1
  --> this : tri i i (gv t (3 * n) i i) ≤ 9799828391111688192
  rw [tri, if_pos (by simp)] at this
  --> this : gv t (3 * n) i i ≤ 9799828391111688192
  grw [R_sq ht hn hi, gr, Numerics.val, this]; /-> ⊢ (↑9799828391111688192 - 9223367638808264704) / ↑(un t) ≤ 576460752303423488 / ↑(un t) -/ norm_num

lemma form_near {x y : ℕ → ℝ} (h : ∀ i < 8 * nb t n, |x i - y i| ≤ a) (z : ℕ) :
    |form t n x z - form t n y z| ≤ a * ∑ i ∈ range (8 * nb t n), |R t n z i| := by
  simpa only [form, ip, mul_comm] using dot_near (R t n z) h

lemma le_rs (ht : t < 3) (hn : n ≤ H) (z : ℕ) : ∑ i ∈ range (8 * nb t n), |R t n z i| ≤ rs t n :=
  (sum_le fun _ hi => TB_sup ht (R_sq' ht hn hi) z).trans (by simp [rs])

def quad (t n : ℕ) (L : ℕ → ℕ → ℕ) : ℝ :=
  let GX (i : ℕ) := prodF (GP t) L (fun _ => 0 = 0) (NB t * (8 * NB t * n + i)) 0 (nb t n)
  let x (i : ℕ) := val (L (i / 8) (i % 8))
  let l := ∑ i ∈ range (8 * nb t n), |x i|
  if ∀ i < 8 * nb t n, GX i ≤ TOP then |(288230376151711744 * (ip t n x (fun i => val (GX i)) + nb t n * l) + 134217728 * l ^ 2) / un t +
    1000 * ((288230376151711744 * (|val (GX 0)| + nb t n) + 134217728 * l) / un t) ^ 2| + 1 else 0

lemma quad_ok {L : ℕ → ℕ → ℕ} (ht : t < 2) (hn : n ≤ H) (z : ℕ) (c : ℝ) : 0 < quad t n L →
    TK (qb t) n z (fun y => (form t n (fun i => val (L (i / 8) (i % 8))) y + c) ^ 2) ≤ quad t n L + 1.002 * c ^ 2 := by
  unfold quad
  extract_lets GX x l
  --> GX : ℕ → ℕ;  x : ℕ → ℝ;  l : ℝ  ⊢ (long)
  split
  swap; /-> h✝ : ¬∀ i < 8 * nb t n, GX i ≤ 18446735277616529408  ⊢ 0 < 0 → … ≤ 0 + 1.002 * c ^ 2 -/ simp
  --> h✝ : ∀ i < 8 * nb t n, GX i ≤ 18446735277616529408  ⊢ (long)
  rename_i top
  --> top : ∀ i < 8 * nb t n, GX i ≤ 18446735277616529408  ⊢ (long)
  have t3 : t < 3 := by omega
  have b := (nb_bd t n).1
  --> b : 0 < nb t n  ⊢ (long)
  have := (par_pos t t3).2.2.1
  --> this : 0 < un t  ⊢ (long)
  obtain ⟨h0, h1⟩ := (gram t3).near n (by omega)
  --> h0 : t = 2 ∨ gr t n 0 0 ≤ 1.001 * ↑(un t)
  --> h1 : ∀ h < 8 * nb t n, ∀ i < 8 * nb t n, (if 8646906886504841216 ≤ tri h i (gv t (3 * n) h i) ∧ tri h i (gv t (3 * n) h i) ≤ 9799828391111688192 ∧ coef (GP t) (NB t * (8 * NB t * n + h)) i = (tri h i (gv t (3 * n) h i) - 8646906886370623488) / 268435456 then 1 else 0) = 1
  --> ⊢ (long)
  let T (h i : ℕ) := val (tri h i (gv t (3 * n) h i))
  have S (f : ℕ → ℕ → ℝ) : ip t n x (fun h => ip t n x (f h)) = ip t n x (fun h => ip t n x fun i => f h i + f i h) / 2 := by
    simp only [ip, mul_add, sum_add_distrib, mul_sum]
    --> ⊢ ∑ i ∈ range (8 * nb t n), ∑ i_1 ∈ range (8 * nb t n), x i * (x i_1 * f i i_1) = (∑ i ∈ range (8 * nb t n), ∑ i_1 ∈ range (8 * nb t n), x i * (x i_1 * f i i_1) + ∑ x_1 ∈ range (8 * nb t n), ∑ i ∈ range (8 * nb t n), x x_1 * (x i * f i x_1)) / 2
    nth_rw 3 [sum_comm]
    --> ⊢ … = (… + ∑ y ∈ range (8 * nb t n), ∑ x_1 ∈ range (8 * nb t n), x x_1 * (x y * f y x_1)) / 2
    simp only [mul_left_comm]; /-> ⊢ … = (… + ∑ x_1 ∈ range (8 * nb t n), ∑ x_2 ∈ range (8 * nb t n), x x_1 * (x x_2 * f x_1 x_2)) / 2 -/ ring
  replace S : ip t n x (fun h => ip t n x (gr t n h)) = ip t n x fun h => ip t n x (T h) := by
    rw [S, S T]
    --> ⊢ (ip t n x fun h => ip t n x fun i => gr t n h i + gr t n i h) / 2 = (ip t n x fun h => ip t n x fun i => T h i + T i h) / 2
    refine congrArg (· / _) (sum_eq fun h hh => congrArg _ (sum_eq fun i hi => congrArg _ ?_))
    --> h : ℕ;  hh : h < 8 * nb t n;  i : ℕ;  hi : i < 8 * nb t n
    --> ⊢ (fun i => gr t n h i + gr t n i h) i = (fun i => T h i + T i h) i
    have a := (is_one.1 (h1 h hh i hi)).1; have b := (is_one.1 (h1 i hi h hh)).1; have c := gr_symm t3 hn hh hi
    --> a : 8646906886504841216 ≤ tri h i (gv t (3 * n) h i)
    --> b : 8646906886504841216 ≤ tri i h (gv t (3 * n) i h);  c : gr t n h i = gr t n i h
    simp only [T, gr, Numerics.val, sub_add_sub_comm, sub_left_inj, ← Nat.cast_add, Nat.cast_inj, tri] at a b c ⊢
    --> a : 8646906886504841216 ≤ if h = 0 ∨ i = 0 ∨ h = i then gv t (3 * n) h i else if h < i then 9223367638808264704 else 2 * (gv t (3 * n) h i - 4611683819404132352)
    --> b : 8646906886504841216 ≤ if i = 0 ∨ h = 0 ∨ i = h then gv t (3 * n) i h else if i < h then 9223367638808264704 else 2 * (gv t (3 * n) i h - 4611683819404132352)
    --> c : gv t (3 * n) h i = gv t (3 * n) i h
    --> ⊢ gv t (3 * n) h i + gv t (3 * n) i h = (if h = 0 ∨ i = 0 ∨ h = i then gv t (3 * n) h i else if h < i then 9223367638808264704 else 2 * (gv t (3 * n) h i - 4611683819404132352)) + if i = 0 ∨ h = 0 ∨ i = h then gv t (3 * n) i h else if i < h then 9223367638808264704 else 2 * (gv t (3 * n) i h - 4611683819404132352)
    clear * - a b c; split_ifs at * <;> omega
  have k (h) (hh : h < 8 * nb t n) : |val (GX h) - ip t n x (T h · / 2 ^ 58)| ≤ l * (1 / 2 ^ 31) + nb t n := by
    refine near_trans (prod_ok rfl b (top h hh)).2 ?_
    --> ⊢ |∑ k ∈ range (8 * nb t n), (↑(coef (GP t) (NB t * (8 * NB t * n + h)) k) / 1073741824 - 2) * Numerics.val (vc L 0 k) - ip t n x fun x => T h x / 2 ^ 58| ≤ l * (1 / 2 ^ 31)
    simp only [vc, zero_add, mul_comm _ (Numerics.val _)]
    --> ⊢ |∑ x ∈ range (8 * nb t n), Numerics.val (L (x / 8) (x % 8)) * (↑(coef (GP t) (NB t * (8 * NB t * n + h)) x) / 1073741824 - 2) - ip t n x fun x => T h x / 2 ^ 58| ≤ l * (1 / 2 ^ 31)
    refine dot_near _ fun i hi => ?_
    --> i : ℕ;  hi : i < 8 * nb t n
    --> ⊢ |↑(coef (GP t) (NB t * (8 * NB t * n + h)) i) / 1073741824 - 2 - T h i / 2 ^ 58| ≤ 1 / 2 ^ 31
    have := is_one.1 (h1 h hh i hi)
    --> this : 8646906886504841216 ≤ tri h i (gv t (3 * n) h i) ∧ tri h i (gv t (3 * n) h i) ≤ 9799828391111688192 ∧ coef (GP t) (NB t * (8 * NB t * n + h)) i = (tri h i (gv t (3 * n) h i) - 8646906886370623488) / 268435456
    simp only [T, Numerics.val, abs_le]
    --> ⊢ -(1 / 2 ^ 31) ≤ … - (↑(tri h i (gv t (3 * n) h i)) - 9223367638808264704) / 2 ^ 58 ∧ ↑(coef (GP t) (NB t * (8 * NB t * n + h)) i) / 1073741824 - 2 - (↑(tri h i (gv t (3 * n) h i)) - 9223367638808264704) / 2 ^ 58 ≤ 1 / 2 ^ 31
    generalize coef _ _ i = u, tri h i _ = v at this
    --> u v : ℕ
    --> this : 8646906886504841216 ≤ v ∧ v ≤ 9799828391111688192 ∧ u = (v - 8646906886370623488) / 268435456
    --> ⊢ -(1 / 2 ^ 31) ≤ ↑u / 1073741824 - 2 - (↑v - 9223367638808264704) / 2 ^ 58 ∧ ↑u / 1073741824 - 2 - (↑v - 9223367638808264704) / 2 ^ 58 ≤ 1 / 2 ^ 31
    replace : v ≤ 268435456 * (u + 1) + 8646906886370623488 ∧ 268435456 * u + 8646906886370623488 ≤ v := by omega
    rify at this; /-> this : ↑v ≤ 268435456 * (↑u + 1) + 8646906886370623488 ∧ 268435456 * ↑u + 8646906886370623488 ≤ ↑v -/ constructor <;> linarith
  have k0 := (abs_le.1 (dot_near x k)).1
  --> k0 : -((∑ i ∈ range (8 * nb t n), |x i|) * (l * (1 / 2 ^ 31) + ↑(nb t n))) ≤ ∑ i ∈ range (8 * nb t n), x i * Numerics.val (GX i) - ∑ i ∈ range (8 * nb t n), x i * ip t n x fun x => T i x / 2 ^ 58
  --> ⊢ (long)
  have k1 : |ip t n x (gr t n 0)| ≤ 288230376151711744 * (|val (GX 0)| + nb t n) + 134217728 * l := by
    have := k 0 (by omega); simp only [show T 0 = gr t n 0 from rfl, ip, ← mul_div_assoc, ← sum_div] at this ⊢; clear * - this; /-> this : |Numerics.val (GX 0) - (∑ i ∈ range (8 * nb t n), x i * gr t n 0 i) / 2 ^ 58| ≤ l * 1 / 2 ^ 31 + ↑(nb t n)  ⊢ |∑ i ∈ range (8 * nb t n), x i * gr t n 0 i| ≤ … -/ grind
  refine fun _ => le_of_eq_of_le ?_ ((form_sq t3 hn (fun i => x i + c * ee 0 i) z).trans ?_)
  --> x✝ : 0 < |(288230376151711744 * ((ip t n x fun i => Numerics.val (GX i)) + ↑(nb t n) * l) + 134217728 * l ^ 2) / ↑(un t) + 1000 * ((288230376151711744 * (|Numerics.val (GX 0)| + ↑(nb t n)) + 134217728 * l) / ↑(un t)) ^ 2| + 1
  --> ⊢ … = TK (qb t) n z fun x_1 => form t n (fun i => x i + c * ee 0 i) x_1 ^ 2
  · simp [form, ip, add_mul, sum_add_distrib, ee, b, fun y => R_const (t := t) (n := n) y, x]
  --> x✝ : 0 < |(288230376151711744 * ((ip t n x fun i => Numerics.val (GX i)) + ↑(nb t n) * l) + 134217728 * l ^ 2) / ↑(un t) + 1000 * ((288230376151711744 * (|Numerics.val (GX 0)| + ↑(nb t n)) + 134217728 * l) / ↑(un t)) ^ 2| + 1
  --> ⊢ (QF t n fun i => x i + c * ee 0 i) / ↑(un t) ≤ |(288230376151711744 * ((ip t n x fun i => Numerics.val (GX i)) + ↑(nb t n) * l) + 134217728 * l ^ 2) / ↑(un t) + 1000 * ((288230376151711744 * (|Numerics.val (GX 0)| + ↑(nb t n)) + 134217728 * l) / ↑(un t)) ^ 2| + 1 + 1.002 * c ^ 2
  have e : QF t n (fun i => x i + c * ee 0 i) = ip t n x (fun h => ip t n x (gr t n h)) + 2 * c * ip t n x (gr t n 0) + c ^ 2 * gr t n 0 0 := by
    have : ip t n x (gr t n · 0) = ip t n x (gr t n 0) := sum_eq fun i hi => congrArg _ (gr_symm t3 hn hi (by omega))
    simp [QF, ip, add_mul, mul_add, sum_add_distrib, ee, b, mul_comm (gr _ _ _ _), mul_left_comm (x _) c, ← mul_sum] at this ⊢
    --> this : ∑ x_1 ∈ range (8 * nb t n), x x_1 * gr t n x_1 0 = ∑ i ∈ range (8 * nb t n), x i * gr t n 0 i
    --> ⊢ ∑ x_1 ∈ range (8 * nb t n), x x_1 * ∑ x_2 ∈ range (8 * nb t n), x x_2 * gr t n x_1 x_2 + c * ∑ x_1 ∈ range (8 * nb t n), x x_1 * gr t n 0 x_1 + (c * ∑ i ∈ range (8 * nb t n), x i * gr t n i 0 + c * (c * gr t n 0 0)) = ∑ i ∈ range (8 * nb t n), x i * ∑ i_1 ∈ range (8 * nb t n), x i_1 * gr t n i i_1 + 2 * c * ∑ i ∈ range (8 * nb t n), x i * gr t n 0 i + c ^ 2 * gr t n 0 0
    rw [this]; /-> ⊢ … + (c * … + c * (c * gr t n 0 0)) = ∑ i ∈ range (8 * nb t n), x i * ∑ i_1 ∈ range (8 * nb t n), x i_1 * gr t n i i_1 + 2 * c * ∑ i ∈ range (8 * nb t n), x i * gr t n 0 i + c ^ 2 * gr t n 0 0 -/ ring
  grw [← le_abs_self (_ + _), ← k1, div_pow, sq_abs, e, h0.resolve_left ht.ne, ← (zero_le_one : (0 : ℝ) ≤ 1)]
  --> ⊢ ((ip t n x fun h => ip t n x (gr t n h)) + 2 * c * ip t n x (gr t n 0) + c ^ 2 * (1.001 * ↑(un t))) / ↑(un t) ≤ … + 1000 * (ip t n x (gr t n 0) ^ 2 / ↑(un t) ^ 2) + 0 + 1.002 * c ^ 2
  have := sq_nonneg (1000 * ip t n x (gr t n 0) - c * un t)
  --> this : 0 ≤ (1000 * ip t n x (gr t n 0) - c * ↑(un t)) ^ 2
  replace k0 : ip t n x (fun h => ip t n x (gr t n h)) ≤ 2 ^ 58 * (ip t n x (fun i => val (GX i)) + l * (l / 2 ^ 31 + nb t n)) := by
    rw [S]; simp only [ip, l, ← mul_div_assoc, ← sum_div] at k0 ⊢; linarith
  grw [k0]; field_simp; /-> ⊢ ↑(un t) * (2 * (2 ^ 26 * ((2 ^ 31 * ip t n x fun i => Numerics.val (GX i)) + l * (l + 2 ^ 31 * ↑(nb t n))) + c * ip t n x (gr t n 0)) + c ^ 2 * 1.001 * ↑(un t)) ≤ ↑(un t) * (288230376151711744 * (… + l * ↑(nb t n)) + l ^ 2 * 134217728) + ip t n x (gr t n 0) ^ 2 * 1000 + ↑(un t) ^ 2 * 0 + c ^ 2 * ↑(un t) ^ 2 * 1.002 -/ linarith

lemma quad_L2 {L : ℕ → ℕ → ℕ} (ht : t < 2) (hn : n ≤ H) (h : 0 < quad t n L) (ha : 0 < a) (hb : 0 < b)
    (k : ∀ y, |form t n (fun i => val (L (i / 8) (i % 8))) y - b * F y| ≤ a) (z : ℕ) :
    L2 (TK (qb t) n z) F ((√(quad t n L) + a) / b) ∧ |TQ n z F| ≤ (√((CH t n - 0.997) * quad t n L) + a) / b := by
  have q (c) := quad_ok ht hn z c h
  --> q : ∀ (c : ℝ), (TK (qb t) n z fun y => (form t n (fun i => Numerics.val (L (i / 8) (i % 8))) y + c) ^ 2) ≤ quad t n L + 1.002 * c ^ 2
  generalize form t n _ = G, quad t n L = V at *
  --> G : ℕ → ℝ;  V : ℝ;  h : 0 < V;  k : ∀ (y : ℕ), |G y - b * F y| ≤ a
  --> q : ∀ (c : ℝ), (TK (qb t) n z fun y => (G y + c) ^ 2) ≤ V + 1.002 * c ^ 2
  --> ⊢ L2 (TK (qb t) n z) F ((√V + a) / b) ∧ |TQ n z F| ≤ (√((CH t n - 0.997) * V) + a) / b
  have m := TB_mean (t := t) (by omega) n z
  --> m : Mean (TK (qb t) n z)
  constructor
  --> ⊢ L2 (TK (qb t) n z) F ((√V + a) / b)
  · have : L2 (TK (qb t) n z) G √V := ⟨m, by positivity, by simpa [h.le] using q 0⟩
    rw [div_eq_inv_mul]
    --> ⊢ L2 (TK (qb t) n z) F (b⁻¹ * (√V + a))
    exact (this.add (J := (b * F ·)) (.const m ha) fun y => by have := k y; clear * - this; grind).mul (by positivity)
      (by simp [abs_of_pos hb, hb.ne'])
  --> ⊢ |TQ n z F| ≤ (√((CH t n - 0.997) * V) + a) / b
  have m := TQ_mean n z
  --> m : Mean (TQ n z)
  have h1 := m.mono fun y => (abs_le.1 (k y)).1
  --> h1 : (TQ n z fun y => -a) ≤ TQ n z fun y => G y - b * F y
  have h2 := m.mono fun y => (abs_le.1 (k y)).2
  --> h2 : (TQ n z fun y => G y - b * F y) ≤ TQ n z fun y => a
  rw [m.sub, m.mul, m.const] at h1 h2
  --> h1 : -a ≤ TQ n z G - b * TQ n z F;  h2 : TQ n z G - b * TQ n z F ≤ a
  suffices |TQ n z G| ≤ √((CH t n - 0.997) * V) by
    --> this : |TQ n z G| ≤ √((CH t n - 0.997) * V)
    grw [← this, le_div_iff₀' hb, le_abs_self b, ← abs_mul]; clear * - h1 h2; /-> ⊢ |b * TQ n z F| ≤ |TQ n z G| + a -/ grind
  obtain ⟨s, hs, e⟩ : ∃ s > 0, CH t n = s + 0.997 := ⟨CH t n - 0.997, by linarith [((fact% 5) t ht n (by omega)).2.1], by ring⟩
  have := (TQ_le_TB ht hn z (q (TQ n z G / s))).2
  --> this : (TQ n z fun x => G x + TQ n z G / s) ^ 2 ≤ CH t n * (V + 1.002 * (TQ n z G / s) ^ 2)
  rw [m.add, m.const, e] at this
  --> this : (TQ n z G + TQ n z G / s) ^ 2 ≤ (s + 0.997) * (V + 1.002 * (TQ n z G / s) ^ 2)
  field_simp at this
  --> this : TQ n z G ^ 2 * (s + 1) ^ 2 ≤ (s + 0.997) * (s ^ 2 * V + TQ n z G ^ 2 * 1.002)
  refine abs_le_sqrt (le_of_mul_le_mul_left (a := s * (s + 0.997)) ?_ (by positivity))
  --> ⊢ s * (s + 0.997) * TQ n z G ^ 2 ≤ s * (s + 0.997) * ((CH t n - 0.997) * V)
  rw [e]; /-> ⊢ s * (s + 0.997) * TQ n z G ^ 2 ≤ s * (s + 0.997) * ((s + 0.997 - 0.997) * V) -/ nlinarith [sq_nonneg (TQ n z G)]

def Fx (t y : ℕ) : ℝ := Ft t y - (1 - t : ℕ) * log (qr y) - d0 t

def VM (t v s i : ℕ) : ℕ := vc (mean.V t) (NB t * (NT * v + s)) i

lemma VM_eq {s : ℕ} (v : ℕ) (hs : s < NT) (hi : i < 8 * nb t (H - (v + 1) / 2)) (ht : t < 2) : VM t v s i =
    let e := NB t * (NT * v + s) + i / 8
    let g (b : ℕ) := if NB t * (NT * (v - 1) + kx s b) + i / 8 < e then VM t (v - 1) (kx s b) i else 0
    if v = 0 then init t i else if v % 2 = 0 then mix (kq s) (g 0) (g 1) else
    prodF PK (mean.V t) (· < e) (row (2 + kb s) t (H - v / 2) i) (NB t * (NT * (v - 1) + s)) (nb t (H - v / 2)) := by
  have : i / 8 < NB t := by have := nb_bd t (H - (v + 1) / 2); /-> this : 0 < nb t (H - (v + 1) / 2) ∧ nb t (H - (v + 1) / 2) ≤ NB t -/ omega
  rw [VM, vc, mean.V, (unpair this _).1, (unpair this _).2, (unpair hs _).1, (unpair hs _).2, Nat.div_add_mod]
  exact if_neg hi.not_ge

lemma mean_ok (ht : t < 2) (z : ℕ) : TQ H z (Fx t) ≤ 0 := by
  obtain ⟨h1, h2⟩ := is_one.1 ((if_pos ht).symm.trans (job_ok (by omega)))
  --> h1 : ∀ e < NB t * (NT * (2 * H + 1)), ∀ j < 8, mean.V t e j ≤ 18446735277616529408
  --> h2 : ∀ s < NT, (Numerics.val (mean.V t (NB t * (NT * (2 * H) + s)) 0) + ∑ m ∈ range H, ↑(nb t (H - m) + 1) * (↑(8 * nb t (H - (m + 1))) * √(CH t (H - (m + 1)) * (576460752303423488 / ↑(un t))))) / ↑(uv t) + ↑(1 - t) * avg (NK + 1) (H - 1) s ≤ d0 t
  have B (m) := nb_bd t (H - m)
  --> B : ∀ (m : ℕ), 0 < nb t (H - m) ∧ nb t (H - m) ≤ NB t
  let f (m y : ℕ) := form t (H - m) (fun i => val (VM t (2 * m) (st 2 y) i)) y
  have step (m) (hm : m < H) : TQ (H - m) z (f m) - TQ (H - (m + 1)) z (f (m + 1)) ≤
      (nb t (H - m) + 1 : ℕ) * ((8 * nb t (H - (m + 1)) : ℕ) * √(CH t (H - (m + 1)) * (576460752303423488 / un t))) := by
    have M := TQ_mean (H - (m + 1)) z
    --> M : Mean (TQ (H - (m + 1)) z)
    have := sum_le fun i hi => le_sqrt_of_sq_le (TQ_le_TB (F := (|R t (H - (m + 1)) · i|)) ht (H.sub_le _) z
      (le_of_eq_of_le (by simp only [sq_abs]; rfl) (R_sq' (t := t) (by omega) (H.sub_le (m + 1)) hi z))).2
    --> this : (∑ i ∈ range (8 * nb t (H - (m + 1))), TQ (H - (m + 1)) z fun x => |R t (H - (m + 1)) x i|) ≤ ∑ i ∈ range (8 * nb t (H - (m + 1))), √(CH t (H - (m + 1)) * (576460752303423488 / ↑(un t)))
    rw [sum_const, card_range, nsmul_eq_mul] at this
    --> this : … ≤ ↑(8 * nb t (H - (m + 1))) * …
    nth_rw 1 [show H - m = H - (m + 1) + 1 by omega]
    --> ⊢ TQ (H - (m + 1) + 1) z (f m) - TQ (H - (m + 1)) z (f (m + 1)) ≤ …
    grw [← this, ← M.sum, ← M.mul, TK, ← M.sub]
    --> ⊢ (TQ (H - (m + 1)) z fun y => ∑ b ∈ range 2, qr (b + 2 * y) * f m (b + 2 * y) - f (m + 1) y) ≤ TQ (H - (m + 1)) z fun y => ↑(nb t (H - m) + 1) * ∑ i ∈ range (8 * nb t (H - (m + 1))), |R t (H - (m + 1)) y i|
    refine M.mono fun y => le_of_eq_of_le ?_ (abs_sub_le_iff.1 (form_near (x := fun i => val (VM t (2 * (m + 1)) (st 2 y) i))
      (y := fun i => ∑ b ∈ range 2, qt (st 2 y) b * MT b t (H - m) (fun k => val (VM t (2 * m) (kx (st 2 y) b) k)) i) (fun i hi => ?_) y)).2
    --> y : ℕ
    --> ⊢ … = form t (H - (m + 1)) (fun i => ∑ b ∈ range 2, qt (st 2 y) b * MT b t (H - m) (fun k => Numerics.val (VM t (2 * m) (kx (st 2 y) b) k)) i) y - form t (H - (m + 1)) (fun i => Numerics.val (VM t (2 * (m + 1)) (st 2 y) i)) y
    · simp only [f, form, sum_r2, qr_cons, fun y => R_eq (t := t) (H - m) y, bits, ip_MV]
      simp only [ip, add_mul, sum_add_distrib, mul_sum, mul_assoc, Nat.sub_sub]
    --> y i : ℕ;  hi : i < 8 * nb t (H - (m + 1))
    --> ⊢ |Numerics.val (VM t (2 * (m + 1)) (st 2 y) i) - ∑ b ∈ range 2, qt (st 2 y) b * MT b t (H - m) (fun k => Numerics.val (VM t (2 * m) (kx (st 2 y) b) k)) i| ≤ ↑(nb t (H - m) + 1)
    obtain ⟨-, q1, q2, q3⟩ := (fact% 4).2.2.2 _ (st_lt y)
    --> q1 : kq (st 2 y) < 4294967296;  q2 : kb (st 2 y) < 2;  q3 : ∀ b < 2, kb (kx (st 2 y) b) = b
    have l (b) (hb : b < 2) := st_cons (t := 2) (by omega) hb y ▸ st_lt _
    --> l : ∀ b < 2, kx (st 2 y) b < NT
    have := B (m + 1)
    --> this : 0 < nb t (H - (m + 1)) ∧ nb t (H - (m + 1)) ≤ NB t
    have T (b) (hb : b < 2) := MT_ok (p := VM t (2 * m + 1) (kx (st 2 y) b) i) (t := t) (d := b) (n := H - m)
      (by rw [VM_eq _ (l b hb) (by convert hi using 4; omega) ht]; simp [Nat.mul_add_div, q3 b hb]; /-> b : ℕ;  hb : b < 2  ⊢ prodF PK (mean.V t) (fun x => x < NB t * (NT * (2 * m + 1) + kx (st 2 y) b) + i / 8) (row (2 + b) t (H - m) i) (NB t * (NT * (2 * m) + kx (st 2 y) b)) (nb t (H - m)) = prodF PK (?m.560 b hb) (fun x => x < ?m.556 b hb) (row (2 + b) t (H - m) i) (?m.559 b hb) (nb t (H - m)) -/ rfl)
      (h1 _ (pair_lt (by omega) (pair_lt (l b hb) (by omega))) _ (by omega)) hi
    --> T : ∀ b < 2, Ap (VM t (2 * m + 1) (kx (st 2 y) b) i) (MT b t (H - m) (fun k => Numerics.val (vc (mean.V t) (NB t * (NT * (2 * m) + kx (st 2 y) b)) k)) i) ↑(nb t (H - m))
    rw [VM_eq _ (st_lt y) (by convert hi using 4; omega) ht]
    dsimp only
    rw [if_neg (by omega), if_pos (by omega), if_pos, if_pos, sum_r2]
    --> ⊢ |Numerics.val (mix (kq (st 2 y)) (VM t (2 * (m + 1) - 1) (kx (st 2 y) 0) i) (VM t (2 * (m + 1) - 1) (kx (st 2 y) 1) i)) - (qt (st 2 y) 0 * MT 0 t (H - m) (fun k => Numerics.val (VM t (2 * m) (kx (st 2 y) 0) k)) i + qt (st 2 y) 1 * MT 1 t (H - m) (fun k => Numerics.val (VM t (2 * m) (kx (st 2 y) 1) k)) i)| ≤ ↑(nb t (H - m) + 1)
    · exact ((T 0 two_pos).mix (T 1 one_lt_two) q1.le).2.trans (by simp)
    --> ⊢ NB t * (NT * (2 * (m + 1) - 1) + kx (st 2 y) 1) + i / 8 < NB t * (NT * (2 * (m + 1)) + st 2 y) + i / 8
    all_goals exact Nat.lt_add_right _ (pair_lt (by omega) (Nat.lt_add_right _ (pair_lt (l _ (by omega)) (by omega))))
  replace step := sum_le step
  --> step : ∑ i ∈ range H, (TQ (H - i) z (f i) - TQ (H - (i + 1)) z (f (i + 1))) ≤ ∑ i ∈ range H, ↑(nb t (H - i) + 1) * (↑(8 * nb t (H - (i + 1))) * √(CH t (H - (i + 1)) * (576460752303423488 / ↑(un t))))
  have e0 : f 0 = form t H fun i => val (init t i) := funext fun y => sum_eq fun i hi => by simp [VM_eq 0 (st_lt y) hi ht]
  have e1 : f H z = val (mean.V t (NB t * (NT * (2 * H) + st 2 z)) 0) := by
    simp only [f, Nat.sub_self]; simp [form, ip, R, ee, show t % 3 / 2 = 0 by omega, (nb_bd t 0).1]; /-> ⊢ Numerics.val (VM t (2 * H) (st 2 z) 0) = Numerics.val (mean.V t (NB t * (NT * (2 * H) + st 2 z)) 0) -/ rfl
  have e2 : avg (NK + 1) (H - 1) (st 2 z) = -1 * TQ (H - 1 + 1) z fun y => log (qr y) := by
    rw [← TQ_avg, TK, ← (TQ_mean _ _).mul]
    --> ⊢ (TQ (H - 1) z fun y => avg (NK + 1) 0 (st 2 y)) = TQ (H - 1) z fun y => -1 * ∑ b ∈ range 2, qr (b + 2 * y) * (fun y => log (qr y)) (b + 2 * y)
    congr! 2; rw [avg]; simp only [sum_r2, qr_cons]; /-> ⊢ (if 0 ≠ 0 then qt (st 2 x✝) 0 * avg (NK + 1) (0 - 1) (kx (st 2 x✝) 0) + qt (st 2 x✝) 1 * avg (NK + 1) (0 - 1) (kx (st 2 x✝) 1) else if NK + 1 ≤ NK then cb 0 (NK + 1) (st 2 x✝) else qt (st 2 x✝) 0 * -log (qt (st 2 x✝) 0) + qt (st 2 x✝) 1 * -log (qt (st 2 x✝) 1)) = -1 * (qt (st 2 x✝) 0 * log (qt (st 2 x✝) 0) + qt (st 2 x✝) 1 * log (qt (st 2 x✝) 1)) -/ simp [mul_add]
  have M := TQ_mean H z
  --> M : Mean (TQ H z)
  rw [sum_range_sub' fun m => TQ (H - m) z (f m), Nat.sub_self, TK, e0, sub_le_iff_le_add'] at step
  --> step : TQ (H - 0) z (form t H fun i => Numerics.val (init t i)) ≤ (fun F => F z) (f H) + …
  unfold Fx Ft
  --> ⊢ (TQ H z fun y => form t H (fun i => Numerics.val (init t i)) y / ↑(uv t) - ↑(1 - t) * log (qr y) - d0 t) ≤ 0
  grw [M.sub, M.sub, M.mul, M.const, ← h2 _ (st_lt z), e2, Nat.sub_add_cancel (by have := N0_lt; omega), ← e1, ← step]
  --> ⊢ ((TQ H z fun y => …) - ↑(1 - t) * TQ H z fun y => log (qr y)) - (TQ (H - 0) z (form t H fun i => Numerics.val (init t i)) / ↑(uv t) + ↑(1 - t) * (-1 * TQ H z fun y => log (qr y))) ≤ 0
  simp [div_eq_inv_mul, M.mul]

end Ins

end
end

section -- U.Tree


/-! The prefix trees bound the terms of the pressure beyond the first order. -/
noncomputable section
namespace Ins
open Finset Real Numerics
variable [FF] {t g n m u w : ℕ}

def ZV (g t w i : ℕ) : ℕ := vc (task.Z g t) (NB t * w) i

lemma Z_ok (ht : t < 2) (hg : g < NA) (h : task g t = 1) (hw : w ≤ 2 * nz g) (z : ℕ) :
    |form t (H - zd g w) (fun i => val (ZV g t w i)) z - uv t * Ft t (zw g w + 2 ^ zd g w * z)| ≤ ey t (zd g w) := by
  induction w using Nat.strong_induction_on generalizing z with | _ w ih
  --> ih : ∀ m < w, m ≤ 2 * nz g → ∀ (z : ℕ), |form t (H - zd g m) (fun i => Numerics.val (ZV g t m i)) z - ↑(uv t) * Ft t (zw g m + 2 ^ zd g m * z)| ≤ ey t (zd g m)
  have B := nb_bd t (H - zd g w)
  --> B : 0 < nb t (H - zd g w) ∧ nb t (H - zd g w) ≤ NB t
  have E (i) (hi : i < 8 * nb t (H - zd g w)) : ZV g t w i = if w = 0 then init t i else prodF PK (task.Z g t) (· < NB t * w + i / 8)
      (row (2 + zb g w % 2) t (H - (zd g w - 1)) i) (NB t * (w - 1 - zb g w / 2)) (nb t (H - (zd g w - 1))) := by
    have := index (N := NB t) (i := i) (by omega) w
    --> this : (NB t * w + i / 8) / NB t = w ∧ 8 * ((NB t * w + i / 8) % NB t) + i % 8 = i
    rw [ZV, vc, task.Z, this.1, this.2]; exact if_neg (by omega)
  rw [zw]; rw [zd] at E B ⊢
  --> B : 0 < nb t (H - if w = 0 ∨ 2 * nz g < w then 0 else zd g (w - 1 - zb g w / 2) + 1) ∧ nb t (H - if w = 0 ∨ 2 * nz g < w then 0 else zd g (w - 1 - zb g w / 2) + 1) ≤ NB t
  --> E : ∀ i < 8 * nb t (H - if w = 0 ∨ 2 * nz g < w then 0 else zd g (w - 1 - zb g w / 2) + 1), ZV g t w i = if w = 0 then init t i else prodF PK (task.Z g t) (fun x => x < NB t * w + i / 8) (row (2 + zb g w % 2) t (H - ((if w = 0 ∨ 2 * nz g < w then 0 else zd g (w - 1 - zb g w / 2) + 1) - 1)) i) (NB t * (w - 1 - zb g w / 2)) (nb t (H - ((if w = 0 ∨ 2 * nz g < w then 0 else zd g (w - 1 - zb g w / 2) + 1) - 1)))
  --> ⊢ |form t (H - if w = 0 ∨ 2 * nz g < w then 0 else zd g (w - 1 - zb g w / 2) + 1) … z - ↑(uv t) * Ft t ((if w = 0 ∨ 2 * nz g < w then 0 else zw g (w - 1 - zb g w / 2) + pow2 ((if w = 0 ∨ 2 * nz g < w then 0 else zd g (w - 1 - zb g w / 2) + 1) - 1) * (zb g w % 2)) + (2 ^ if w = 0 ∨ 2 * nz g < w then 0 else zd g (w - 1 - zb g w / 2) + 1) * z)| ≤ ey t (if w = 0 ∨ 2 * nz g < w then 0 else zd g (w - 1 - zb g w / 2) + 1)
  by_cases h0 : w = 0 <;> simp [h0, hw.not_gt] at E B ⊢
  --> h0 : w = 0;  E : ∀ i < 8 * nb t H, ZV g t 0 i = init t i;  B : 0 < nb t H ∧ nb t H ≤ NB t
  --> ⊢ |form t H (fun i => Numerics.val (ZV g t 0 i)) z - ↑(uv t) * Ft t z| ≤ ey t 0
  · simp +contextual [ey, Ft, mul_div_cancel₀, (par_pos t (by omega)).2.2.2.ne', form, ip, E _ (mem_range.1 _)]
  --> h0 : ¬w = 0
  --> E : ∀ i < 8 * nb t (H - (zd g (w - 1 - zb g w / 2) + 1)), ZV g t w i = prodF PK (task.Z g t) (fun x => x < NB t * w + i / 8) (row (2 + zb g w % 2) t (H - zd g (w - 1 - zb g w / 2)) i) (NB t * (w - 1 - zb g w / 2)) (nb t (H - zd g (w - 1 - zb g w / 2)))
  --> B : 0 < nb t (H - (zd g (w - 1 - zb g w / 2) + 1)) ∧ nb t (H - (zd g (w - 1 - zb g w / 2) + 1)) ≤ NB t
  --> ⊢ |form t (H - (zd g (w - 1 - zb g w / 2) + 1)) … z - ↑(uv t) * Ft t (zw g (w - 1 - zb g w / 2) + pow2 (zd g (w - 1 - zb g w / 2)) * (zb g w % 2) + 2 ^ (zd g (w - 1 - zb g w / 2) + 1) * z)| ≤ ey t (zd g (w - 1 - zb g w / 2) + 1)
  replace ih := ih (w - 1 - zb g w / 2) (by omega) (by omega) (zb g w % 2 + 2 * z)
  --> ih : |form t (H - zd g (w - 1 - zb g w / 2)) (fun i => Numerics.val (ZV g t (w - 1 - zb g w / 2) i)) (zb g w % 2 + 2 * z) - ↑(uv t) * Ft t (zw g (w - 1 - zb g w / 2) + 2 ^ zd g (w - 1 - zb g w / 2) * (zb g w % 2 + 2 * z))| ≤ ey t (zd g (w - 1 - zb g w / 2))
  generalize zd g (w - 1 - _) = m at *
  --> m : ℕ
  --> E : ∀ i < 8 * nb t (H - (m + 1)), ZV g t w i = prodF PK (task.Z g t) (fun x => x < NB t * w + i / 8) (row (2 + zb g w % 2) t (H - m) i) (NB t * (w - 1 - zb g w / 2)) (nb t (H - m))
  --> B : 0 < nb t (H - (m + 1)) ∧ nb t (H - (m + 1)) ≤ NB t
  --> ih : |form t (H - m) … (zb g w % 2 + 2 * z) - ↑(uv t) * Ft t (zw g (w - 1 - zb g w / 2) + 2 ^ m * (zb g w % 2 + 2 * z))| ≤ ey t m
  --> ⊢ |form t (H - (m + 1)) … z - ↑(uv t) * Ft t (zw g (w - 1 - zb g w / 2) + pow2 m * (zb g w % 2) + 2 ^ (m + 1) * z)| ≤ ey t (m + 1)
  rw [form, R_eq _ _, cat_mod (by omega), cat_div (by omega), ip_MV] at ih
  --> ih : |ip t (H - m - 1) (MT (zb g w % 2) t (H - m) fun i => …) (R t (H - m - 1) z) - …| ≤ ey t m
  rw [pow2, pow_succ, add_assoc, mul_assoc, ← mul_add, ey, sum_range_succ]
  --> ⊢ |… - ↑(uv t) * Ft t (zw g (w - 1 - zb g w / 2) + 2 ^ m * (zb g w % 2 + 2 * z))| ≤ ∑ x ∈ range m, ↑(nb t (H - x)) * rs t (H - (x + 1)) + ↑(nb t (H - m)) * rs t (H - (m + 1))
  refine near_trans ((form_near (fun i hi => (MT_ok (E i hi) ?_ hi).2) z).trans (by grw [le_rs (by omega) (by omega)])) ih
  --> i : ℕ;  hi : i < 8 * nb t (H - (m + 1))  ⊢ ZV g t w i ≤ 18446735277616529408
  exact (is_one.1 h).2.2.1 _ (pair_lt (by omega) (by omega)) _ (by omega)

def Paid (n : ℕ) (D : ℕ → ℝ) (c : ℝ) : Prop := ∃ P : ℕ → ℝ, (∀ x, 0 ≤ P x) ∧ (∀ x, D x ≤ P x) ∧ UB (NV + n) P c

lemma t2_pos (ht : t < 3) : 0 < t2 t := div_pos (Nat.cast_pos.2 (by have := N0_lt; omega)) (par_pos t ht).2.1

lemma price_ok (ht : t < 2) (hn : n ≤ H) {α β δ : ℕ → ℝ} {a b c e r : ℝ} (l : ℝ) (ha : ∀ z, L2 (TK (qb t) n z) α a)
    (hb : ∀ z, L2 (TK (qb t) n z) β b ∧ |TQ n z β| ≤ e) (h : ∀ x, δ x ≤ c + (α x + (r + β x / (8 * th t)) * β x)) :
    Paid n (fun x => (exp (t2 t * δ x) - 1) / t2 t - (l + α x)) (price t n c |r| a b + |r| * e + max (c - l) (2 * th t * |r| ^ 2)) := by
  have t3 : t < 3 := by omega
  have := (par_pos t t3).1; have := t2_pos t3; have p := pmin_pos t3 n; have := (ha 0).2.1; have := (hb 0).1.2.1
  --> this✝² : 0 < th t;  this✝¹ : 0 < t2 t;  p : 0 < pmin t n;  this✝ : 0 < a;  this : 0 < b
  have cr := one_pos.trans_le ((fact% 5) t ht n (by omega)).1
  --> cr : 0 < CR t n
  have sup {F a} (h : ∀ z, L2 (TK (qb t) n z) F a) (y) : |F y| ≤ a / √(pmin t n) := by
    simpa [(h 0).2.1.le] using TB_sup t3 (h · |>.2.2) y
  unfold price
  --> ⊢ Paid n … ((have d := |c| + 1e-15; have s := a + (|r| + b / √(pmin t n) / (8 * th t)) * b; CR t n * b ^ 2 / (8 * th t) + t2 t * curve (t2 t * (d + s / √(pmin t n)) + 1e-3) * (d + √(CR t n) * s) ^ 2) + |r| * e + max (c - l) (2 * th t * |r| ^ 2))
  extract_lets d s
  --> d s : ℝ  ⊢ Paid n … (… + |r| * e + max (c - l) (2 * th t * |r| ^ 2))
  have hd : |c| ≤ |d| ∧ |c| ≤ d := by rw [abs_of_pos (a := d) (by positivity)]; /-> ⊢ |c| ≤ d ∧ |c| ≤ d -/ norm_num [d]
  let Y (x) := α x + (r + β x / (8 * th t)) * β x
  have hY (z) : L2 (TK (qb t) n z) Y s := (ha z).add ((hb z).1.mul (by positivity) fun y => by
    --> z y : ℕ  ⊢ |(r + β y / (8 * th t)) * β y| ≤ (|r| + b / √(pmin t n) / (8 * th t)) * |β y|
    grw [abs_mul, abs_add_le, ← sup (hb · |>.1) y, abs_div, abs_of_pos (a := 8 * th t) (by positivity)]) fun _ => abs_add_le ..
  set S := t2 t * (d + s / √(pmin t n)) + 0.001
  --> ⊢ Paid n … (CR t n * b ^ 2 / (8 * th t) + t2 t * curve S * (d + √(CR t n) * s) ^ 2 + |r| * e + max (c - l) (2 * th t * |r| ^ 2))
  have : 0 ≤ curve S := div_nonneg (by linarith [add_one_le_exp S]) (sq_nonneg _)
  refine ⟨fun x => 1 / (8 * th t) * β x ^ 2 + t2 t * curve S * (c + Y x) ^ 2 + r * β x + max (c - l) (2 * th t * |r| ^ 2),
    fun x => ?_, fun x => ?_, fun z => ?_⟩ <;> beta_reduce
  --> x : ℕ
  --> ⊢ 0 ≤ 1 / (8 * th t) * β x ^ 2 + t2 t * curve S * (c + Y x) ^ 2 + r * β x + max (c - l) (2 * th t * |r| ^ 2)
  · grw [← le_max_right, sq_abs, ← show 0 ≤ t2 t * curve S by positivity]
    --> ⊢ 0 ≤ 1 / (8 * th t) * β x ^ 2 + 0 * (c + Y x) ^ 2 + r * β x + 2 * th t * r ^ 2
    field_simp; /-> ⊢ 0 * 8 * th t ≤ β x ^ 2 + 0 * 8 * th t * (c + Y x) ^ 2 + 8 * th t * β x * r + 8 * th t ^ 2 * r ^ 2 * 2 -/ linarith [sq_nonneg (β x + 4 * th t * r)]
  --> x : ℕ
  --> ⊢ … ≤ 1 / (8 * th t) * β x ^ 2 + t2 t * curve S * (c + Y x) ^ 2 + r * β x + max (c - l) (2 * th t * |r| ^ 2)
  · have k := exp_curve (x := t2 t * (c + Y x)) (S := S) (by grw [abs_mul, abs_add_le, hd.2, sup hY, abs_of_pos ‹_›]; norm_num [S]) (by positivity)
    --> k : rexp (t2 t * (c + Y x)) - 1 - t2 t * (c + Y x) ≤ (rexp S - 1 - S) / S ^ 2 * (t2 t * (c + Y x)) ^ 2
    rw [← curve, sub_le_iff_le_add] at k
    --> k : rexp (t2 t * (c + Y x)) - 1 ≤ curve S * (t2 t * (c + Y x)) ^ 2 + t2 t * (c + Y x)
    grw [← le_max_left, h x, k]
    --> ⊢ (curve S * (t2 t * (c + Y x)) ^ 2 + t2 t * (c + Y x)) / t2 t - (l + α x) ≤ … + (c - l)
    exact le_of_eq (by unfold Y; /-> ⊢ (curve S * (t2 t * (c + (α x + (r + β x / (8 * th t)) * β x))) ^ 2 + t2 t * (c + (α x + (r + β x / (8 * th t)) * β x))) / t2 t - (l + α x) = 1 / (8 * th t) * β x ^ 2 + t2 t * curve S * (c + (α x + (r + β x / (8 * th t)) * β x)) ^ 2 + r * β x + (c - l) -/ field)
  --> z : ℕ
  --> ⊢ (TQ (NV + n) z fun x => 1 / (8 * th t) * β x ^ 2 + t2 t * curve S * (c + Y x) ^ 2 + r * β x + max (c - l) (2 * th t * |r| ^ 2)) ≤ … + max (c - l) (2 * th t * |r| ^ 2)
  have M := TQ_mean (NV + n) z
  --> M : Mean (TQ (NV + n) z)
  have he := UB.mono (N := n) (F := (r * β ·)) (b := |r| * e) (fun z => by grw [(TQ_mean ..).mul, ← (hb z).2, ← abs_mul, ← le_abs_self])
    (n.le_add_left NV) (fun _ => le_rfl) le_rfl z
  --> he : (TQ (NV + n) z fun x => r * β x) ≤ |r| * e
  rw [M.mul] at he
  --> he : r * TQ (NV + n) z β ≤ |r| * e
  have k := (L2.const M (a := d) (by positivity)).add (G := Y) (J := (c + Y ·)) (b := √(CR t n) * s)
    ⟨M, by positivity, by simpa [mul_pow, cr.le] using TQ_sq ht hn hY z⟩ fun y => by grw [← hd.1, abs_add_le]
  --> k : L2 (TQ (NV + n) z) (fun x => c + Y x) (d + √(CR t n) * s)
  simp only [M.add, M.mul, M.const]
  --> ⊢ ((1 / (8 * th t) * TQ (NV + n) z fun y => β y ^ 2) + t2 t * curve S * TQ (NV + n) z fun y => (c + Y y) ^ 2) + r * TQ (NV + n) z β + max (c - l) (2 * th t * |r| ^ 2) ≤ …
  grw [k.2.2, TQ_sq ht hn (hb · |>.1), he, one_div_mul_eq_div]

def defect (t z : ℕ) : ℝ :=
  th t * log (∑ b ∈ range 2, qr (b + 2 * z) * exp ((Fx t (b + 2 * z) + kv (st t (b + 2 * z)) - kv (st t z)) / th t))

def excess (t z : ℕ) : ℝ := (exp (t2 t * defect t z) - 1) / t2 t - TQ 1 z (Fx t)

lemma tilt {p q T : ℝ} (hp : 0 < p) (hq : 0 < q) (hT : 0 < T) (w a b x y : ℝ) :
    T * log (p * exp (x / T) + q * exp (y / T)) ≤ T * log (p * exp (a / T) + q * exp (b / T)) + (w * (x - a) + (1 - w) * (y - b) +
      (p * exp (a / T) / (p * exp (a / T) + q * exp (b / T)) - w + (x - a - (y - b)) / (8 * T)) * (x - a - (y - b))) := by
  have := hoeffding_two (mul_pos hp (exp_pos (a / T))) (mul_pos hq (exp_pos (b / T))) (x / T - a / T) (y / T - b / T)
  --> this : p * rexp (a / T) * rexp (x / T - a / T) + q * rexp (b / T) * rexp (y / T - b / T) ≤ rexp (log (p * rexp (a / T) + q * rexp (b / T)) + (p * rexp (a / T) * (x / T - a / T) + q * rexp (b / T) * (y / T - b / T)) / (p * rexp (a / T) + q * rexp (b / T)) + (x / T - a / T - (y / T - b / T)) ^ 2 / 8)
  simp only [mul_assoc _ (exp _) (exp _), ← exp_add, add_sub_cancel] at this
  --> this : p * rexp (x / T) + q * rexp (y / T) ≤ …
  grw [this, log_exp]
  --> ⊢ T * (… + (p * rexp (a / T) * (x / T - a / T) + q * rexp (b / T) * (y / T - b / T)) / … + (x / T - a / T - (y / T - b / T)) ^ 2 / 8) ≤ T * log (p * rexp (a / T) + q * rexp (b / T)) + (w * (x - a) + (1 - w) * (y - b) + (p * rexp (a / T) / (p * rexp (a / T) + q * rexp (b / T)) - w + (x - a - (y - b)) / (8 * T)) * (x - a - (y - b)))
  exact le_of_eq (by field)

def blendZ (g t v w s e j : ℕ) : ℕ :=
  if e + j = 0 then OFF else mix w (task.Z g t (NB t * (2 * v + 1 + 0) + e) j) (sg s (task.Z g t (NB t * (2 * v + 1 + 1) + e) j))

lemma leaf_ok {v : ℕ} (ht : t < 2) (hg : g < NA) (h : task g t = 1) (hv : v < nz g) (h1 : kc (pn 2 m u) = 1) (h2 : kc (pn t m u) = 1)
    (h3 : ∀ b < 2, zd g (2 * v + 1 + b) = m + 1 ∧ zw g (2 * v + 1 + b) = b + 2 * u) :
    let Q (w s : ℕ) := quad t (H - (m + 1)) (blendZ g t v w s); 0 < Q (kq (kl (pn 2 m u))) 0 ∧ 0 < Q 2147483648 1 →
    Paid (H - (m + 1)) (fun x => excess t (u + 2 ^ m * x))
      (settle t m u (ZV g t (2 * v + 1 + 0) 0) (ZV g t (2 * v + 1 + 1) 0) (Q (kq (kl (pn 2 m u))) 0) (Q 2147483648 1) / hi m u) := by
  intro Q hQ
  --> Q : ℕ → ℕ → ℝ;  hQ : 0 < Q (kq (kl (pn 2 m u))) 0 ∧ 0 < Q 2147483648 1
  have t3 : t < 3 := by omega
  obtain ⟨hT, -, hu, _⟩ := par_pos t t3
  --> hT : 0 < th t;  hu : 0 < un t;  right✝ : 0 < uv t
  replace h1 := st_sharp (by omega) h1; replace h2 := st_sharp t3 h2
  --> h1 : ∀ (z : ℕ), st 2 (u + 2 ^ m * z) = kl (pn 2 m u)
  --> h2 : ∀ (z : ℕ), st t (u + 2 ^ m * z) = kl (pn t m u)
  unfold settle
  extract_lets s w f0 f1 e0 e1 r n widen
  --> s w : ℕ;  f0 f1 e0 e1 r : ℝ;  n : ℕ;  widen : ℝ → ℝ
  --> ⊢ Paid (H - (m + 1)) (fun x => excess t (u + 2 ^ m * x)) (hi m u * (price t n (th t * log (e0 + e1)) r (widen √(Q (kq (kl (pn 2 m u))) 0)) (2 * widen √(Q 2147483648 1)) + r * (2 * widen √((CH t n - 0.997) * Q 2147483648 1)) + max (th t * log (e0 + e1) - (qt w 0 * f0 + qt w 1 * f1)) (2 * th t * r ^ 2)) / hi m u)
  have hn : n ≤ H := H.sub_le _
  have B := nb_bd t n
  --> B : 0 < nb t n ∧ nb t n ≤ NB t
  let E (b x : ℕ) := Ft t (b + 2 * (u + 2 ^ m * x)) - val (ZV g t (2 * v + 1 + b) 0) / uv t
  have rs0 (n) : 0 < rs t (H - n) := by have := (nb_bd t (H - n)).1; have := pmin_pos t3 (H - n); unfold rs; /-> this✝ : 0 < nb t (H - n);  this : 0 < pmin t (H - n)  ⊢ 0 < ↑(8 * nb t (H - n)) * √(576460752303423488 / ↑(un t) / pmin t (H - n)) -/ positivity
  have ey0 : 0 < ey t (m + 1) + rs t n := add_pos_of_nonneg_of_pos (sum_nonneg fun _ _ => mul_nonneg (by simp) (rs0 _).le) (rs0 _)
  have N {w s} (hw : w ≤ ONE) (hs : s < 2) (x) : |form t n (fun i => val (blendZ g t v w s (i / 8) (i % 8))) x -
      uv t * (w / ONE * E 0 x + (1 - w / ONE) * ((-1) ^ s * E 1 x))| ≤ ey t (m + 1) + rs t n := by
    let X (b i : ℕ) := val (ZV g t (2 * v + 1 + b) i) - ee 0 i * val (ZV g t (2 * v + 1 + b) 0)
    have k (b) (hb : b < 2) : |form t n (X b) x - uv t * E b x| ≤ ey t (m + 1) := by
      have := Z_ok (w := 2 * v + 1 + b) ht hg h (by omega) x
      --> this : |form t (H - zd g (2 * v + 1 + b)) (fun i => Numerics.val (ZV g t (2 * v + 1 + b) i)) x - ↑(uv t) * Ft t (zw g (2 * v + 1 + b) + 2 ^ zd g (2 * v + 1 + b) * x)| ≤ ey t (zd g (2 * v + 1 + b))
      rw [(h3 b hb).1, (h3 b hb).2, add_assoc b, pow_succ', mul_assoc, ← mul_add] at this
      --> this : |form t (H - (m + 1)) … x - ↑(uv t) * Ft t (b + 2 * (u + 2 ^ m * x))| ≤ ey t (m + 1)
      convert this using 2
      --> ⊢ form t n (X b) x - ↑(uv t) * E b x = form t (H - (m + 1)) (fun i => Numerics.val (ZV g t (2 * v + 1 + b) i)) x - ↑(uv t) * Ft t (b + 2 * (u + 2 ^ m * x))
      simp [form, ip, X, sub_mul, ee, B.1, R_const (t := t) (n := n) x, E]; unfold n; /-> ⊢ ∑ x_1 ∈ range (8 * nb t (H - (m + 1))), Numerics.val (ZV g t (2 * v + 1 + b) x_1) * R t (H - (m + 1)) x x_1 - Numerics.val (ZV g t (2 * v + 1 + b) 0) - ↑(uv t) * (Ft t (b + 2 * (u + 2 ^ m * x)) - Numerics.val (ZV g t (2 * v + 1 + b) 0) / ↑(uv t)) = ∑ x_1 ∈ range (8 * nb t (H - (m + 1))), Numerics.val (ZV g t (2 * v + 1 + b) x_1) * R t (H - (m + 1)) x x_1 - … -/ field
    refine near_trans ((form_near (a := 0 + 1) (y := fun i => w / ONE * X 0 i + (1 - w / ONE) * ((-1) ^ s * X 1 i))
      (fun i hi => ?_) x).trans (by simpa using le_rs t3 hn x)) ?_
    --> i : ℕ;  hi : i < 8 * nb t n
    --> ⊢ |… - (↑w / 4294967296 * X 0 i + (1 - ↑w / 4294967296) * ((-1) ^ s * X 1 i))| ≤ 0 + 1
    · have (b) (hb : b < 2) := Ap.refl (a := ZV g t (2 * v + 1 + b) i) ((is_one.1 h).2.2.1 _ (pair_lt (by omega) (by omega)) _ (by omega))
      --> this : ∀ b < 2, Ap (ZV g t (2 * v + 1 + b) i) (Numerics.val (ZV g t (2 * v + 1 + b) i)) 0
      by_cases z : i = 0
      --> z : i = 0
      · simp [z, X, ee, blendZ, Numerics.val]
      --> z : ¬i = 0
      rw [blendZ, if_neg (by omega)]
      --> ⊢ |Numerics.val (mix w (task.Z g t (NB t * (2 * v + 1 + 0) + i / 8) (i % 8)) (sg s (task.Z g t (NB t * (2 * v + 1 + 1) + i / 8) (i % 8)))) - …| ≤ 0 + 1
      exact (((this 0 two_pos).mix ((this 1 one_lt_two).sg hs) hw).mono (by simp [X, ee, z]) le_rfl).2
    --> ⊢ |form t n (fun i => ↑w / 4294967296 * X 0 i + (1 - ↑w / 4294967296) * ((-1) ^ s * X 1 i)) x - …| ≤ ey t (m + 1)
    simp only [form, ip, add_mul, sum_add_distrib, mul_assoc, ← mul_sum, all_r2, abs_le] at k ⊢
    --> k : (-ey t (m + 1) ≤ ∑ i ∈ range (8 * nb t n), X 0 i * R t n x i - ↑(uv t) * E 0 x ∧ ∑ i ∈ range (8 * nb t n), X 0 i * R t n x i - ↑(uv t) * E 0 x ≤ ey t (m + 1)) ∧ -ey t (m + 1) ≤ ∑ i ∈ range (8 * nb t n), X 1 i * R t n x i - ↑(uv t) * E 1 x ∧ ∑ i ∈ range (8 * nb t n), X 1 i * R t n x i - ↑(uv t) * E 1 x ≤ ey t (m + 1)
    --> ⊢ -ey t (m + 1) ≤ ↑w / 4294967296 * ∑ i ∈ range (8 * nb t n), X 0 i * R t n x i + (1 - ↑w / 4294967296) * ((-1) ^ s * ∑ i ∈ range (8 * nb t n), X 1 i * R t n x i) - … ∧ ↑w / 4294967296 * ∑ i ∈ range (8 * nb t n), X 0 i * R t n x i + (1 - ↑w / 4294967296) * ((-1) ^ s * ∑ i ∈ range (8 * nb t n), X 1 i * R t n x i) - ↑(uv t) * (↑w / 4294967296 * E 0 x + (1 - ↑w / 4294967296) * ((-1) ^ s * E 1 x)) ≤ ey t (m + 1)
    clear * - k hw hs
    have := w.cast_nonneg (α := ℝ); rify at hw
    --> this : 0 ≤ ↑w;  hw : ↑w ≤ 4294967296
    interval_cases s <;> constructor <;> nlinarith
  have a := quad_L2 ht hn hQ.1 ey0 (by positivity) (N (h1 0 ▸ ((fact% 4).2.2.2 _ (st_lt _)).2.1.le) two_pos)
  have b := quad_L2 (b := uv t / 2) (F := fun x => E 0 x - E 1 x) ht hn hQ.2 ey0 (by positivity) fun x => by
    --> x : ℕ
    --> ⊢ |form t n (fun i => Numerics.val (blendZ g t v 2147483648 1 (i / 8) (i % 8))) x - ↑(uv t) / 2 * (E 0 x - E 1 x)| ≤ ey t (m + 1) + rs t n
    convert N (w := 2147483648) (by omega) one_lt_two x using 3; norm_num; /-> ⊢ ↑(uv t) / 2 * (E 0 x - E 1 x) = ↑(uv t) * (1 / 2 * E 0 x + -(1 / 2 * E 1 x)) -/ ring
  --> b : ∀ (z : ℕ), L2 (TK (qb t) n z) (fun x => E 0 x - E 1 x) ((√(quad t n (blendZ g t v 2147483648 1)) + (ey t (m + 1) + rs t n)) / (↑(uv t) / 2)) ∧ |TQ n z fun x => E 0 x - E 1 x| ≤ (√((CH t n - 0.997) * quad t n (blendZ g t v 2147483648 1)) + (ey t (m + 1) + rs t n)) / (↑(uv t) / 2)
  simp only [div_div_eq_mul_div, mul_comm _ (2 : ℝ), mul_div_assoc] at b
  --> b : ∀ (z : ℕ), L2 (TK (qb t) n z) (fun x => E 0 x - E 1 x) (2 * (… / ↑(uv t))) ∧ |TQ n z fun x => E 0 x - E 1 x| ≤ 2 * (… / ↑(uv t))
  rw [mul_div_cancel_left₀ _ (hi_pos ..).ne']
  --> ⊢ Paid (H - (m + 1)) (fun x => excess t (u + 2 ^ m * x)) …
  refine (price_ok (δ := fun x => defect t (u + 2 ^ m * x)) ht hn _ (a · |>.1) b fun x => ?_).imp
    fun P k => ⟨k.1, fun x => le_of_eq_of_le ?_ (k.2.1 x), k.2.2⟩
  --> x : ℕ
  --> ⊢ defect t (u + 2 ^ m * x) ≤ th t * log (e0 + e1) + (↑(kq (kl (pn 2 m u))) / 4294967296 * E 0 x + (1 - ↑(kq (kl (pn 2 m u))) / 4294967296) * ((-1) ^ 0 * E 1 x) + (e0 / (e0 + e1) - qt w 0 + (E 0 x - E 1 x) / (8 * th t)) * (E 0 x - E 1 x))
  · have p (b) := h1 0 ▸ qt_pos _ b
    --> p : ∀ (b : ℕ), 0 < qt (kl (pn 2 m u)) b
    simp +decide only [defect, sum_r2, qr_cons, st_cons t3, h1, h2, Fx]
    --> ⊢ th t * log (qt (kl (pn 2 m u)) 0 * rexp ((Ft t (0 + 2 * (u + 2 ^ m * x)) - ↑(1 - t) * log (qt (kl (pn 2 m u)) 0) - d0 t + kv (kx (kl (pn t m u)) 0) - kv (kl (pn t m u))) / th t) + qt (kl (pn 2 m u)) 1 * rexp ((Ft t (1 + 2 * (u + 2 ^ m * x)) - ↑(1 - t) * log (qt (kl (pn 2 m u)) 1) - d0 t + kv (kx (kl (pn t m u)) 1) - kv (kl (pn t m u))) / th t)) ≤ …
    refine (tilt (p 0) (p 1) hT (kq w / ONE) (f0 + kv (kx s 0) - kv s) (f1 + kv (kx s 1) - kv s) _ _).trans_eq (congrArg _ ?_)
    change _ + (e0 / (e0 + e1) - qt w 0 + _) * _ = _
    unfold E f0 f1 s w; ring
  --> P : ℕ → ℝ;  x : ℕ
  --> ⊢ (fun x => excess t (u + 2 ^ m * x)) x = (rexp (t2 t * defect t (u + 2 ^ m * x)) - 1) / t2 t - (qt w 0 * f0 + qt w 1 * f1 + (↑(kq (kl (pn 2 m u))) / 4294967296 * E 0 x + (1 - ↑(kq (kl (pn 2 m u))) / 4294967296) * ((-1) ^ 0 * E 1 x)))
  · simp only [excess, TK, sum_r2, Fx, qr_cons, h1, E, f0, f1, w, qt_sum, fun w => show (kq w / ONE : ℝ) = qt w 0 from rfl]; ring

lemma task_UB (ht : ts g < 2) (hg : g < NA) :
    UB (NV + (H - 1)) (fun y => if tc (ts g) (y % 256) = g then excess (ts g) y else 0) (claim g) := fun z => by
  --> ⊢ (TQ (NV + (H - 1)) z fun y => if tc (ts g) (y % 256) = g then excess (ts g) y else 0) ≤ claim g
  obtain ⟨-, -, h1, h2, h3, h4, h5⟩ := (fact% 10).2 g hg
  --> h1 : zr g (nz g) = nz g;  h2 : zm g 0 = 0;  h3 : zu g 0 = 0;  h4 : ∀ w < 2 * nz g + 1, zd g w ≤ H
  --> h5 : ∀ v < nz g, zu g v < 2 ^ zm g v ∧ if zi g v = 1 then ∀ b < 2, zm g (zr g v + b) = zm g v + 1 ∧ zu g (zr g v + b) = zu g v + 2 ^ zm g v * b else if zi g v = 0 then kc (pn 2 (zm g v) (zu g v)) = 1 ∧ kc (pn (ts g) (zm g v) (zu g v)) = 1 ∧ ∀ b < 2, zd g (2 * v + 1 + b) = zm g v + 1 ∧ zw g (2 * v + 1 + b) = b + 2 * zu g v else ts g = 2 ∨ 8 ≤ zm g v ∧ tc (ts g) (zu g v % 256) ≠ g
  have h := task_ok hg
  --> h : task g (ts g) = 1
  have hs := (is_one.1 h).2.2.2.1
  generalize ts g = t at *
  --> t : ℕ;  ht : t < 2
  --> h5 : ∀ v < nz g, zu g v < 2 ^ zm g v ∧ if zi g v = 1 then … else if zi g v = 0 then kc (pn 2 (zm g v) (zu g v)) = 1 ∧ kc (pn t (zm g v) (zu g v)) = 1 ∧ … else t = 2 ∨ 8 ≤ zm g v ∧ tc t (zu g v % 256) ≠ g
  --> h : task g t = 1
  --> ⊢ (TQ (NV + (H - 1)) z fun y => if tc t (y % 256) = g then excess t y else 0) ≤ claim g
  have M := TQ_mean (NV + (H - 1)) z
  --> M : Mean (TQ (NV + (H - 1)) z)
  let V (v : ℕ) := TQ (NV + (H - 1)) z fun y => if y % 2 ^ zm g v = zu g v then if tc t (y % 256) = g then excess t y else 0 else 0
  have flow (k) (hk : k ≤ nz g) : ∑ v ∈ range (zr g k), V v = V 0 + ∑ v ∈ range k, if zi g v = 1 then V v else 0 := by
    induction k with rw [zr]
    --> hk : 0 ≤ nz g
    --> ⊢ ∑ v ∈ range (if 0 = 0 then 1 else zr g (0 - 1) + if zi g (0 - 1) = 1 then 2 else 0), V v = V 0 + ∑ v ∈ range 0, if zi g v = 1 then V v else 0
    | zero => simp
    | succ k ih =>
      --> ih : k ≤ nz g → ∑ v ∈ range (zr g k), V v = V 0 + ∑ v ∈ range k, if zi g v = 1 then V v else 0
      --> hk : k + 1 ≤ nz g
      --> ⊢ ∑ v ∈ range (if k + 1 = 0 then 1 else zr g (k + 1 - 1) + if zi g (k + 1 - 1) = 1 then 2 else 0), V v = V 0 + ∑ v ∈ range (k + 1), if zi g v = 1 then V v else 0
      obtain ⟨a, b⟩ := h5 k hk
      --> a : zu g k < 2 ^ zm g k
      --> b : if zi g k = 1 then ∀ b < 2, zm g (zr g k + b) = zm g k + 1 ∧ zu g (zr g k + b) = zu g k + 2 ^ zm g k * b else if zi g k = 0 then kc (pn 2 (zm g k) (zu g k)) = 1 ∧ kc (pn t (zm g k) (zu g k)) = 1 ∧ ∀ b < 2, zd g (2 * k + 1 + b) = zm g k + 1 ∧ zw g (2 * k + 1 + b) = b + 2 * zu g k else t = 2 ∨ 8 ≤ zm g k ∧ tc t (zu g k % 256) ≠ g
      by_cases e : zi g k = 1 <;> simp [e, sum_range_succ, ih (by omega), add_assoc]
      --> e : zi g k = 1  ⊢ V (zr g k) + V (zr g k + 1) = V k
      simp only [e, if_true, all_r2, add_zero, mul_zero, mul_one] at b
      --> b : (zm g (zr g k) = zm g k + 1 ∧ zu g (zr g k) = zu g k) ∧ zm g (zr g k + 1) = zm g k + 1 ∧ zu g (zr g k + 1) = zu g k + 2 ^ zm g k
      simp only [V, ← M.add, b, Nat.mod_pow_succ]
      --> ⊢ (TQ (NV + (H - 1)) z fun y => (if y % 2 ^ zm g k + 2 ^ zm g k * (y / 2 ^ zm g k % 2) = zu g k then if tc t (y % 256) = g then excess t y else 0 else 0) + if y % 2 ^ zm g k + 2 ^ zm g k * (y / 2 ^ zm g k % 2) = zu g k + 2 ^ zm g k then if tc t (y % 256) = g then excess t y else 0 else 0) = TQ (NV + (H - 1)) z fun y => if y % 2 ^ zm g k = zu g k then if tc t (y % 256) = g then excess t y else 0 else 0
      congr! 2 with y
      --> y : ℕ
      --> ⊢ ((if y % 2 ^ zm g k + 2 ^ zm g k * (y / 2 ^ zm g k % 2) = zu g k then if tc t (y % 256) = g then excess t y else 0 else 0) + if y % 2 ^ zm g k + 2 ^ zm g k * (y / 2 ^ zm g k % 2) = zu g k + 2 ^ zm g k then if tc t (y % 256) = g then excess t y else 0 else 0) = if y % 2 ^ zm g k = zu g k then if tc t (y % 256) = g then excess t y else 0 else 0
      have := y.mod_lt (zm g k).two_pow_pos
      --> this : y % 2 ^ zm g k < 2 ^ zm g k
      generalize y % 2 ^ _ = x, y / _ = c at *
      --> x c : ℕ;  this : x < 2 ^ zm g k
      --> ⊢ ((if x + 2 ^ zm g k * (c % 2) = zu g k then … else 0) + if x + 2 ^ zm g k * (c % 2) = zu g k + 2 ^ zm g k then … else 0) = if x = zu g k then … else 0
      rcases c.mod_two_eq_zero_or_one with e | e <;> simp [e] <;> omega
  let Q (v w s : ℕ) := quad t (H - (zm g v + 1)) (blendZ g t v w s)
  let L (v : ℕ) := let a := Q v (kq (kl (pn 2 (zm g v) (zu g v)))) 0; let b := Q v 2147483648 1
    if zi g v = 0 then if 0 < a ∧ 0 < b then settle t (zm g v) (zu g v) (ZV g t (2 * v + 1 + 0) 0) (ZV g t (2 * v + 1 + 1) 0) a b else claim g + 1 else 0
  suffices ∀ v < nz g, 0 ≤ L v ∧ (L v ≤ claim g → V v - (if zi g v = 1 then V v else 0) ≤ L v) by
    --> this : ∀ v < nz g, 0 ≤ L v ∧ (L v ≤ claim g → (V v - if zi g v = 1 then V v else 0) ≤ L v)
    replace := (sum_le fun v hv => (this v hv).2 ((single_le_sum (fun v hv => (this v (mem_range.1 hv)).1) (mem_range.2 hv)).trans hs)).trans hs
    --> this : ∑ i ∈ range (nz g), (V i - if zi g i = 1 then V i else 0) ≤ claim g
    rw [sum_sub_distrib, ← h1, flow _ le_rfl, h1] at this
    --> this : ((V 0 + ∑ v ∈ range (nz g), if zi g v = 1 then V v else 0) - ∑ x ∈ range (nz g), if zi g x = 1 then V x else 0) ≤ claim g
    simpa [V, h2, h3, Nat.mod_one] using this
  intro v hv
  --> v : ℕ;  hv : v < nz g
  replace h5 := (h5 v hv).2
  --> h5 : if zi g v = 1 then ∀ b < 2, zm g (zr g v + b) = zm g v + 1 ∧ zu g (zr g v + b) = zu g v + 2 ^ zm g v * b else if zi g v = 0 then kc (pn 2 (zm g v) (zu g v)) = 1 ∧ kc (pn t (zm g v) (zu g v)) = 1 ∧ ∀ b < 2, zd g (2 * v + 1 + b) = zm g v + 1 ∧ zw g (2 * v + 1 + b) = b + 2 * zu g v else t = 2 ∨ 8 ≤ zm g v ∧ tc t (zu g v % 256) ≠ g
  by_cases e1 : zi g v = 1
  --> e1 : zi g v = 1
  · simp [L, e1]
  --> e1 : ¬zi g v = 1
  by_cases e0 : zi g v = 0 <;> simp only [L, e0, e1, if_true, if_false, zero_ne_one, sub_zero] at h5 ⊢
  swap
  --> e0 : ¬zi g v = 0;  h5 : t = 2 ∨ 8 ≤ zm g v ∧ tc t (zu g v % 256) ≠ g
  --> ⊢ 0 ≤ 0 ∧ (0 ≤ claim g → V v ≤ 0)
  · refine ⟨le_rfl, fun _ => (M.mono fun y => ?_).trans_eq (M.const 0)⟩
    --> x✝ : 0 ≤ claim g;  y : ℕ
    --> ⊢ (if y % 2 ^ zm g v = zu g v then if tc t (y % 256) = g then excess t y else 0 else 0) ≤ 0
    replace h5 := h5.resolve_left ht.ne
    --> h5 : 8 ≤ zm g v ∧ tc t (zu g v % 256) ≠ g
    have := Nat.mod_mod_of_dvd y (pow_dvd_pow 2 h5.1)
    --> this : y % 2 ^ zm g v % 2 ^ 8 = y % 2 ^ 8
    clear * - this h5; grind
  --> e0 : zi g v = 0
  --> h5 : kc (pn 2 (zm g v) (zu g v)) = 1 ∧ kc (pn t (zm g v) (zu g v)) = 1 ∧ ∀ b < 2, zd g (2 * v + 1 + b) = zm g v + 1 ∧ zw g (2 * v + 1 + b) = b + 2 * zu g v
  --> ⊢ (long)
  split
  swap
  --> h✝ : ¬(0 < Q v (kq (kl (pn 2 (zm g v) (zu g v)))) 0 ∧ 0 < Q v 2147483648 1)
  --> ⊢ 0 ≤ claim g + 1 ∧ (claim g + 1 ≤ claim g → V v ≤ claim g + 1)
  · exact ⟨by linarith [((fact% 10).2 g hg).2.1], by norm_num⟩
  --> h✝ : 0 < Q v (kq (kl (pn 2 (zm g v) (zu g v)))) 0 ∧ 0 < Q v 2147483648 1  ⊢ (long)
  obtain ⟨P, p0, p1, p2⟩ := leaf_ok ht hg h hv h5.1 h5.2.1 h5.2.2 ‹_›
  --> P : ℕ → ℝ;  p0 : ∀ (x : ℕ), 0 ≤ P x
  --> p1 : ∀ (x : ℕ), (fun x => excess t (zu g v + 2 ^ zm g v * x)) x ≤ P x
  --> p2 : UB (NV + (H - (zm g v + 1))) P (settle t (zm g v) (zu g v) (ZV g t (2 * v + 1 + 0) 0) (ZV g t (2 * v + 1 + 1) 0) ((fun w s => quad t (H - (zm g v + 1)) (blendZ g t v w s)) (kq (kl (pn 2 (zm g v) (zu g v)))) 0) ((fun w s => quad t (H - (zm g v + 1)) (blendZ g t v w s)) 2147483648 1) / hi (zm g v) (zu g v))
  --> ⊢ (long)
  have := (h5.2.2 0 two_pos).1 ▸ h4 _ (by omega)
  --> this : zm g v + 1 ≤ H  ⊢ (long)
  replace p2 := (p2.atw p0).mono (N' := NV + (H - 1)) (by omega) (fun _ => le_rfl) (mul_div_cancel₀ _ (hi_pos ..).ne').le z
  --> p2 : TQ (NV + (H - 1)) z (atw (zm g v) (zu g v) P) ≤ …  ⊢ (long)
  refine ⟨(M.const 0).ge.trans ((M.mono (atw_nonneg p0)).trans p2), fun _ => (M.mono fun y => ?_).trans p2⟩
  --> x✝ : settle t (zm g v) (zu g v) (ZV g t (2 * v + 1 + 0) 0) (ZV g t (2 * v + 1 + 1) 0) (Q v (kq (kl (pn 2 (zm g v) (zu g v)))) 0) (Q v 2147483648 1) ≤ claim g
  --> y : ℕ
  --> ⊢ (if y % 2 ^ zm g v = zu g v then if tc t (y % 256) = g then excess t y else 0 else 0) ≤ atw (zm g v) (zu g v) P y
  split_ifs with e <;> try apply atw_nonneg p0
  --> e : y % 2 ^ zm g v = zu g v;  h✝ : tc t (y % 256) = g  ⊢ excess t y ≤ atw (zm g v) (zu g v) P y
  simpa [atw, ← e, Nat.mod_add_div] using p1 (y / 2 ^ zm g v)

lemma tree_ok (ht : t < 2) :
    Pres (th t + eta t) (fun y => Fx t y + d0 t) (d0 t + ∑ g ∈ range NA with ts g = t, claim g) := by
  have t3 : t < 3 := by omega
  obtain ⟨hT, he, -⟩ := par_pos t t3
  --> hT : 0 < th t;  he : 0 < eta t
  have := t2_pos t3; have := N0_lt
  --> this✝ : 0 < t2 t;  this : N0 + 1 < H
  have k (y) := abs_le.1 ((st_root t3 y).step two_pos).2.1
  --> k : ∀ (y : ℕ), -9 ≤ kv (st t y) ∧ kv (st t y) ≤ 9
  have p (y x) := mul_pos (qr_ker.1 y) (exp_pos x)
  --> p : ∀ (y : ℕ) (x : ℝ), 0 < qr y * rexp x
  have low : Low (defect t) := by
    obtain ⟨B, hB⟩ := low_of_mod (f := Ft t) H (by simp [Ft, form, R_mod])
    --> B : ℝ;  hB : ∀ (y : ℕ), B ≤ Ft t y
    refine ⟨th t * log (1e-10 * exp ((B - (1 - t : ℕ) * log 1 - d0 t + -9 - 9) / th t)), fun z => ?_⟩
    --> z : ℕ  ⊢ th t * log (1e-10 * rexp ((B - ↑(1 - t) * log 1 - d0 t + -9 - 9) / th t)) ≤ defect t z
    have := qr_ker.1 (0 + 2 * z)
    --> this : 0 < qr (0 + 2 * z)
    grw [defect, sum_r2, ← p (1 + _), add_zero, Fx]
    --> ⊢ … ≤ th t * log (qr (0 + 2 * z) * rexp ((Ft t (0 + 2 * z) - ↑(1 - t) * log (qr (0 + 2 * z)) - d0 t + kv (st t (0 + 2 * z)) - kv (st t z)) / th t))
    gcongr
    --> ⊢ 1e-10 ≤ qr (0 + 2 * z)
    exacts [qt_ge .., hB _, by linarith [qr_ker.2 z, qr_ker.1 (1 + 2 * z)], (k _).1, (k _).2]
  have a : Pres (th t) (fun y => Fx t y + d0 t - defect t y) (d0 t) := ⟨hT, _, low.add ⟨_, (k · |>.1)⟩, fun z => by
    --> z : ℕ
    --> ⊢ Under z fun b => ((fun y => Fx t y + d0 t - defect t y) (b + 2 * z) - d0 t + (defect t (b + 2 * z) + kv (st t (b + 2 * z))) - (defect t z + kv (st t z))) / th t
    refine le_of_eq_of_le ?_ (div_self_le_one (exp (defect t z / th t)))
    --> ⊢ ∑ b ∈ range 2, qr (b + 2 * z) * rexp ((fun b => …) b) = rexp (defect t z / th t) / rexp (defect t z / th t)
    nth_rw 2 [defect]
    --> ⊢ … = rexp (th t * log (∑ b ∈ range 2, qr (b + 2 * z) * rexp ((Fx t (b + 2 * z) + kv (st t (b + 2 * z)) - kv (st t z)) / th t)) / th t) / rexp (defect t z / th t)
    rw [mul_div_cancel_left₀ _ hT.ne', exp_log (sum_pos (fun _ _ => p ..) (by simp)), sum_div]
    --> ⊢ … = ∑ i ∈ range 2, qr (i + 2 * z) * rexp ((Fx t (i + 2 * z) + kv (st t (i + 2 * z)) - kv (st t z)) / th t) / rexp (defect t z / th t)
    exact sum_eq fun _ _ => by rw [mul_div_assoc, ← exp_sub]; /-> x✝ : x✝¹ < 2  ⊢ qr (x✝¹ + 2 * z) * rexp (… x✝¹) = qr (x✝¹ + 2 * z) * rexp ((Fx t (x✝¹ + 2 * z) + kv (st t (x✝¹ + 2 * z)) - kv (st t z)) / th t - defect t z / th t) -/ ring_nf⟩
  simpa using a.add (UB.pres (N := NV + (H - 1)) (l := ∑ g ∈ range NA with ts g = t, claim g) (fun z => by
    --> z : ℕ
    --> ⊢ (TQ (NV + (H - 1)) z fun y => rexp (↑(NV + (H - 1)) / eta t * defect t y)) ≤ 1 + ↑(NV + (H - 1)) / eta t * …
    have M := TQ_mean (NV + (H - 1)) z
    --> M : Mean (TQ (NV + (H - 1)) z)
    have h := (UB.sum (s := {g ∈ range NA | ts g = t}) fun g hg =>
      task_UB (g := g) (by grind) (by grind)).mono (G := excess t) le_rfl (fun y => by
        --> y : ℕ
        --> ⊢ excess t y ≤ ∑ i ∈ range NA with ts i = t, if tc (ts i) (y % 256) = i then excess (ts i) y else 0
        have := (fact% 10).1 t t3 (y % 256) (by omega); rw [sum_congr rfl fun g hg => by rw [(mem_filter.1 hg).2]]; simp [this]) le_rfl z
    --> h : TQ (NV + (H - 1)) z (excess t) ≤ ∑ i ∈ range NA with ts i = t, claim i
    have h0 := UB.mono (mean_ok ht) (H.le_add_left NV) (fun _ => le_rfl) le_rfl z
    --> h0 : TQ (NV + H) z (Fx t) ≤ 0
    rw [← Nat.sub_add_cancel (by omega : 1 ≤ H), ← add_assoc, TK_add] at h0
    --> h0 : (TQ (NV + (H - 1)) z fun y => TQ 1 y (Fx t)) ≤ 0
    unfold excess at h
    --> h : (TQ (NV + (H - 1)) z fun z => (rexp (t2 t * defect t z) - 1) / t2 t - TQ 1 z (Fx t)) ≤ …
    simp only [div_eq_inv_mul, M.sub, M.mul, M.const] at h
    --> h : ((t2 t)⁻¹ * ((TQ (NV + (H - 1)) z fun y => rexp (t2 t * defect t y)) - 1) - TQ (NV + (H - 1)) z fun y => TQ 1 y (Fx t)) ≤ …
    grw [← t2, ← h, h0]
    --> ⊢ (TQ (NV + (H - 1)) z fun y => rexp (t2 t * defect t y)) ≤ 1 + t2 t * ((t2 t)⁻¹ * ((TQ (NV + (H - 1)) z fun y => rexp (t2 t * defect t y)) - 1) - 0)
    exact le_of_eq (by field)) (by omega) he low)

lemma pressure {ψ : ℕ → ℝ} (h : Pres eta1 ψ sig) :
    PB (fun y => totc (fun y => R 3 H y 1 / 8 + ψ y) (dif y)) (sig + d0 0 + d0 1 + ∑ g ∈ range NA with ts g < 2, claim g) := by
  apply Pres.PB
  --> ⊢ Pres 1 (fun y => R 3 H y 1 / 8 + ψ y - log (qr y)) (sig + d0 0 + d0 1 + ∑ g ∈ range NA with ts g < 2, claim g)
  convert (h.add ((tree_ok two_pos).add (tree_ok one_lt_two))).cob (low_of_mod (f := (R 4 (H - 1) · 1 / 8)) (H - 1) (by simp [R_mod]))
    (g := fun y => R 3 H y 1 / 8 + ψ y - log (qr y)) fun y => by simp [Fx]; linarith [Ft_sum y] using 1
  --> ⊢ 1 = eta1 + (th 0 + eta 0 + (th 1 + eta 1))
  · exact .symm (pick fact% 1)
  --> ⊢ sig + d0 0 + d0 1 + … = sig + (d0 0 + ∑ g ∈ range NA with ts g = 0, claim g + (d0 1 + ∑ g ∈ range NA with ts g = 1, claim g))
  rw [filter_congr (q := fun g => ts g = 0 ∨ ts g = 1) (by omega), filter_or, sum_union (by simp +contextual [disjoint_filter])]; /-> ⊢ sig + d0 0 + d0 1 + (∑ x ∈ range NA with ts x = 0, claim x + ∑ x ∈ range NA with ts x = 1, claim x) = … -/ ring

end Ins

end
end

section -- U.Cover


/-! The covering lemma. -/
noncomputable section
namespace Ins
open Finset Real Numerics
variable [FF]

def cc : ℕ → ℕ → ℕ → ℕ → ℝ
  | 0, 0, _ | _ + 1, 0, _ => fun _ => 0
  | 0, k + 1, _ => fun _ => if k = 0 then 1 else 0
  | n + 1, k + 1, x => fun y =>
    atw 1 (x % 2) (cc n (k + 1) (x / 2)) y + ∑ b ∈ range 2, atw 1 b (atw 1 ((x + b) % 2) (cc n k (x / 2))) y

lemma cc_zero (n x : ℕ) : cc n 0 x = fun _ => 0 := by cases n <;> rfl

lemma cc_nonneg : ∀ n k x y, 0 ≤ cc n k x y
  | _, 0, _, _ => by simp [cc_zero]
  | 0, _ + 1, _, _ => ite_nonneg zero_le_one le_rfl
  | n + 1, _ + 1, _, _ => add_nonneg (atw_nonneg (cc_nonneg n _ _) _)
      (sum_nonneg fun _ _ => atw_nonneg (atw_nonneg (cc_nonneg n _ _)) _)

def Fits (n x : ℕ) (V : ℕ → ℕ → ℝ) (a : ℝ) : Prop := ∀ k ≤ NK, ∀ z,
  ∑ i ∈ range k, TQ (NE + n + i) z (fun y => cc n (i + 1) x y * V (k - i) (st 2 y)) ≤ a * cnt k

lemma TQ_one {b : ℕ} (hb : b < 2) (N z : ℕ) (F G : ℕ → ℝ) :
    TQ (N + 1) z (fun y => atw 1 b F y * G y) = TQ N z fun y => F y * (qt (st 2 y) b * G (b + 2 * y)) := by
  interval_cases b <;> simp only [TK, sum_r2, atw, pow_one, bits, qr_cons] <;> simp [mul_left_comm]

lemma Fits.step {c n x w : ℕ} {a : ℝ} (hc : c < NC + 2) (h : Fits n (x / 2) (piece.F c (x % 2 + 2 * w + 1)) a) :
    Fits (n + 1) x (piece.F c w) a := fun k hk z => by
  --> ⊢ (∑ i ∈ range k, TQ (NE + (n + 1) + i) z fun y => cc (n + 1) (i + 1) x y * piece.F c w (k - i) (st 2 y)) ≤ a * cnt k
  refine le_of_eq_of_le ?_ (h k hk z)
  --> ⊢ … = ∑ i ∈ range k, TQ (NE + n + i) z fun y => cc n (i + 1) (x / 2) y * piece.F c (x % 2 + 2 * w + 1) (k - i) (st 2 y)
  have e (y) : piece.F c w 0 (st 2 y) = 0 := by rw [piece.F, ((fact% 6).2 _ (st_lt y)).1 _ (by omega)]; /-> ⊢ (if w = 0 then 0 else if 0 = 0 then 0 else qt (st 2 y) ((w - 1) % 2) * piece.F c ((w - 1) / 2) 0 (kx (st 2 y) ((w - 1) % 2)) + ∑ b ∈ range 2, qt (st 2 y) (((w - 1) % 2 + b) % 2) * (qt (kx (st 2 y) (((w - 1) % 2 + b) % 2)) b * piece.F c ((w - 1) / 2) (0 - 1) (kx (kx (st 2 y) (((w - 1) % 2 + b) % 2)) b))) = 0 -/ simp
  let C (i : ℕ) := ∑ b ∈ range 2, TQ (NE + n + i + 1) z fun y => atw 1 b (atw 1 ((x + b) % 2) (cc n i (x / 2))) y * piece.F c w (k - i) (st 2 y)
  have : C 0 - C k = 0 := by simp [C, e, cc_zero, atw, (TQ_mean _ _).const]
  rw [← sub_eq_zero, ← this, ← sum_range_sub', ← sum_sub_distrib]
  --> ⊢ ∑ x_1 ∈ range k, ((TQ (NE + (n + 1) + x_1) z fun y => cc (n + 1) (x_1 + 1) x y * piece.F c w (k - x_1) (st 2 y)) - TQ (NE + n + x_1) z fun y => cc n (x_1 + 1) (x / 2) y * piece.F c (x % 2 + 2 * w + 1) (k - x_1) (st 2 y)) = ∑ i ∈ range k, (C i - C (i + 1))
  refine sum_eq fun i hi => ?_
  --> i : ℕ;  hi : i < k
  --> ⊢ ((TQ (NE + (n + 1) + i) z fun y => cc (n + 1) (i + 1) x y * piece.F c w (k - i) (st 2 y)) - TQ (NE + n + i) z fun y => cc n (i + 1) (x / 2) y * piece.F c (x % 2 + 2 * w + 1) (k - i) (st 2 y)) = C i - C (i + 1)
  have (x : ℕ) := x.mod_lt two_pos
  --> this : ∀ (x : ℕ), x % 2 < 2
  simp +decide only [C, cc, sum_r2, add_mul, mul_add, (TQ_mean _ _).add, ← add_assoc, add_right_comm _ 1 i, TQ_one, this, st_cons,
    piece.F.eq_1 c (_ + 1), Nat.add_one_ne_zero, Nat.sub_ne_zero_of_lt hi, if_false, Nat.add_sub_cancel, cat_mod, cat_div,
    Nat.mod_add_mod, Nat.sub_sub]
  ring

lemma Fits.heap {c m n v x w : ℕ} {a : ℝ} (hc : c < NC + 2) (hv : v < 2 ^ n) (h : Fits m x (piece.F c (heap n v w)) a) :
    Fits (m + n) (v + 2 ^ n * x) (piece.F c w) a := by
  induction n generalizing v w with rw [Numerics.heap] at h
  --> hv : v < 2 ^ 0
  --> h : Fits m x (piece.F c (if 0 = 0 then w else Numerics.heap (0 - 1) (v / 2) (v % 2 + 2 * w + 1))) a
  --> ⊢ Fits (m + 0) (v + 2 ^ 0 * x) (piece.F c w) a
  | zero => simp_all
  --> ih : ∀ {v w : ℕ}, v < 2 ^ n → Fits m x (piece.F c (Numerics.heap n v w)) a → Fits (m + n) (v + 2 ^ n * x) (piece.F c w) a
  --> hv : v < 2 ^ (n + 1)
  --> h : Fits m x (piece.F c (if n + 1 = 0 then w else Numerics.heap (n + 1 - 1) (v / 2) (v % 2 + 2 * w + 1))) a
  --> ⊢ Fits (m + (n + 1)) (v + 2 ^ (n + 1) * x) (piece.F c w) a
  | succ n ih => refine .step hc ?_; simp only [word_succ]; /-> ⊢ Fits (m.add n) (v / 2 + 2 ^ n * x) (piece.F c (v % 2 + 2 * w + 1)) a -/ exact ih (by omega) h

lemma wt_nonneg (c x : ℕ) : 0 ≤ wt c x := sq_nonneg _
lemma wgt_nonneg (c x : ℕ) : 0 ≤ wgt c x := by fun_induction wgt; /-> ⊢ 0 ≤ 1 -/ exacts [zero_le_one, mul_nonneg (wt_nonneg ..) ‹_›]

lemma le_wgt (c x : ℕ) (hc : c ≤ NC) : wmin ^ c ≤ wgt c x := by
  have := wmin_nonneg
  --> this : 0 ≤ wmin
  induction c generalizing x with
  --> hc : 0 ≤ NC  ⊢ wmin ^ 0 ≤ wgt 0 x
  | zero => simp [wgt]
  | succ c ih =>
    --> ih : ∀ (x : ℕ), c ≤ NC → wmin ^ c ≤ wgt c x;  hc : c + 1 ≤ NC  ⊢ wmin ^ (c + 1) ≤ wgt (c + 1) x
    grw [wgt, ← (is_one.1 ((fact% 6).1 c (by omega)) _ (x.mod_lt (by simp))).1, ← ih _ (by omega), pow_succ']; /-> ⊢ 0 ≤ wgt c (x / 2 ^ ln c) -/ apply wgt_nonneg

lemma fits (c x : ℕ) (hc : c ≤ NC + 2) : Fits (bd c) x (cb c) (wgt c x) := by
  induction c generalizing x with
  | zero =>
    --> hc : 0 ≤ NC + 2  ⊢ Fits (bd 0) x (cb 0) (wgt 0 x)
    intro k hk z
    --> k : ℕ;  hk : k ≤ NK;  z : ℕ
    --> ⊢ (∑ i ∈ range k, TQ (NE + bd 0 + i) z fun y => cc (bd 0) (i + 1) x y * cb 0 (k - i) (st 2 y)) ≤ wgt 0 x * cnt k
    grw [wgt, ← (((fact% 6).2 _ (st_lt z)).2 k (by omega)).1, ← TQ_avg]
    --> ⊢ … ≤ 1 * TQ NE z fun y => avg k 0 (st 2 y)
    cases k <;> simp [bd, cc, avg.eq_1 _ 0, hk, sum_range_succ', (TQ_mean _ _).const, fun y => ((fact% 6).2 _ (st_lt y)).1 0]
  | succ c ih =>
    --> ih : ∀ (x : ℕ), c ≤ NC + 2 → Fits (bd c) x (cb c) (wgt c x);  hc : c + 1 ≤ NC + 2
    --> ⊢ Fits (bd (c + 1)) x (cb (c + 1)) (wgt (c + 1) x)
    have h := x.mod_lt (ln c).two_pow_pos
    --> h : x % 2 ^ ln c < 2 ^ ln c
    nth_rw 1 [← x.mod_add_div (2 ^ ln c), bd_succ, show cb (c + 1) = piece.F c 0 by ext; rw [piece.F]; /-> ⊢ cb (c + 1) x✝¹ x✝ = if 0 = 0 then cb (c + 1) x✝¹ x✝ else if x✝¹ = 0 then 0 else qt x✝ ((0 - 1) % 2) * piece.F c ((0 - 1) / 2) x✝¹ (kx x✝ ((0 - 1) % 2)) + ∑ b ∈ range 2, qt x✝ (((0 - 1) % 2 + b) % 2) * (qt (kx x✝ (((0 - 1) % 2 + b) % 2)) b * piece.F c ((0 - 1) / 2) (x✝¹ - 1) (kx (kx x✝ (((0 - 1) % 2 + b) % 2)) b)) -/ rfl]
    --> ⊢ Fits (bd c + ln c) (x % 2 ^ ln c + 2 ^ ln c * (x / 2 ^ ln c)) (piece.F c 0) (wgt (c + 1) x)
    refine .heap hc h fun k hk z => ?_
    --> k : ℕ;  hk : k ≤ NK;  z : ℕ
    --> ⊢ (∑ i ∈ range k, TQ (NE + bd c + i) z fun y => cc (bd c) (i + 1) (x / 2 ^ ln c) y * piece.F c (heap (ln c) (x % 2 ^ ln c) 0) (k - i) (st 2 y)) ≤ wgt (c + 1) x * cnt k
    have := wt_nonneg c (x % 2 ^ ln c)
    --> this : 0 ≤ wt c (x % 2 ^ ln c)
    grw [wgt, mul_assoc, ← ih _ (by omega) k hk z]
    --> ⊢ … ≤ wt c (x % 2 ^ ln c) * ∑ i ∈ range k, TQ (NE + bd c + i) z fun y => cc (bd c) (i + 1) (x / 2 ^ ln c) y * cb c (k - i) (st 2 y)
    simp only [mul_sum, ← (TQ_mean _ _).mul, mul_left_comm (wt _ _)]
    --> ⊢ … ≤ ∑ x_1 ∈ range k, TQ (NE + bd c + x_1) z fun y => cc (bd c) (x_1 + 1) (x / 2 ^ ln c) y * (wt c (x % 2 ^ ln c) * cb c (k - x_1) (st 2 y))
    exact sum_le fun i _ => (TQ_mean _ _).mono fun y => mul_le_mul_of_nonneg_left
      ((is_one.1 ((fact% 6).1 c hc) _ h).2 _ (by omega) _ (st_lt y)) (cc_nonneg ..)

lemma cc_UB (x : ℕ) {k : ℕ} (hk : k ≤ NK) :
    UB (NE + H + NK) (fun y => ∑ i ∈ range NK, cc H (k - i) x y) (HW (x % 2 ^ K) k * wgt NC (x / 2 ^ K)) := by
  suffices ∀ k ≤ NK, UB (NE + H + NK) (cc H k x) (wgt (NC + 2) x * cnt k) by
    --> this : ∀ k ≤ NK, UB (NE + H + NK) (cc H k x) (wgt (NC + 2) x * cnt k)
    refine (UB.sum fun i _ => this _ (by omega)).mono le_rfl (fun _ => le_rfl) ?_
    --> ⊢ ∑ i ∈ range NK, wgt (NC + 2) x * cnt (k - i) ≤ HW (x % 2 ^ K) k * wgt NC (x / 2 ^ K)
    simp [← mul_sum, HW, wgt, K_eq, pow_add, Nat.mod_mul_right_div_self, Nat.div_div_eq_div_mul]; /-> ⊢ wt (NC + 1) (x % 2 ^ ln (NC + 1)) * (wt NC (x / 2 ^ ln (NC + 1) % 2 ^ ln NC) * wgt NC (x / (2 ^ ln (NC + 1) * 2 ^ ln NC))) * ∑ i ∈ range NK, cnt (k - i) ≤ (wt (NC + 1) (x % 2 ^ ln (NC + 1)) * wt NC (x / 2 ^ ln (NC + 1) % 2 ^ ln NC) * ∑ i ∈ range NK, cnt (k - i)) * wgt NC (x / (2 ^ ln (NC + 1) * 2 ^ ln NC)) -/ linarith
  refine fun k hk => .mono (N := NE + H + (k - 1)) (fun z => le_of_eq_of_le ?_ (fits _ x le_rfl k hk z)) (by omega) (fun _ => le_rfl) le_rfl
  --> hk✝ : k✝ ≤ NK;  z : ℕ
  --> ⊢ TQ (NE + H + (k - 1)) z (cc H k x) = ∑ i ∈ range k, TQ (NE + bd (NC + 2) + i) z fun y => cc (bd (NC + 2)) (i + 1) x y * cb (NC + 2) (k - i) (st 2 y)
  simp only [show bd (NC + 2) = H by simp only [H, bd_succ, K_eq]; ring, fun y i => (((fact% 6).2 _ (st_lt y)).2 (k - i) (by omega)).2]
  --> ⊢ TQ (NE + H + (k - 1)) z (cc H k x) = ∑ x_1 ∈ range k, TQ (NE + H + x_1) z fun y => cc H (x_1 + 1) x y * ↑(if k - x_1 = 1 then 1 else 0)
  cases k
  --> hk : 0 ≤ NK
  --> ⊢ TQ (NE + H + (0 - 1)) z (cc H 0 x) = ∑ x_1 ∈ range 0, TQ (NE + H + x_1) z fun y => cc H (x_1 + 1) x y * ↑(if 0 - x_1 = 1 then 1 else 0)
  · simp [cc_zero, (TQ_mean _ _).const]
  --> hk : n✝ + 1 ≤ NK
  --> ⊢ TQ (NE + H + (n✝ + 1 - 1)) z (cc H (n✝ + 1) x) = ∑ x_1 ∈ range (n✝ + 1), TQ (NE + H + x_1) z fun y => cc H (x_1 + 1) x y * ↑(if n✝ + 1 - x_1 = 1 then 1 else 0)
  rw [sum_range_succ, sum_eq_zero fun i hi => by rw [if_neg (by grind)]; simp [(TQ_mean _ _).const]]; /-> ⊢ … = 0 + TQ (NE + H + n✝) z fun y => cc H (n✝ + 1) x y * ↑(if n✝ + 1 - n✝ = 1 then 1 else 0) -/ simp

lemma cc_Ed {n x : ℕ} {d : W} (h : Pfx n d x) (k : ℕ) (a : ℝ) (ψ : ℕ → ℝ) (h0 : ∀ y, 0 ≤ ψ y)
    (hψ : ∀ y, ∀ i < k, 1 ≤ cc n (i + 1) x y → a ≤ ψ y) : a * pk n k ≤ Ed d fun y => ψ (code y) := by
  induction n using Nat.strong_induction_on generalizing k ψ d x with | _ n ih
  --> ih : ∀ m < n, ∀ {x : ℕ} {d : W}, Pfx m d x → ∀ (k : ℕ) (ψ : ℕ → ℝ), (∀ (y : ℕ), 0 ≤ ψ y) → (∀ (y i : ℕ), i < k → 1 ≤ cc m (i + 1) x y → a ≤ ψ y) → a * pk m k ≤ Ed d fun y => ψ (code y)
  rw [pk]
  --> ⊢ (a * if k = 0 then 0 else if n = 0 then 1 else 7 / 8 * pk (n - 1) k + 1 / 8 * pk (n - 1) (k - 1)) ≤ Ed d fun y => ψ (code y)
  rcases k with _ | k
  --> hψ : ∀ (y i : ℕ), i < 0 → 1 ≤ cc n (i + 1) x y → a ≤ ψ y
  --> ⊢ (a * if 0 = 0 then 0 else if n = 0 then 1 else 7 / 8 * pk (n - 1) 0 + 1 / 8 * pk (n - 1) (0 - 1)) ≤ Ed d fun y => ψ (code y)
  · simpa [(Ed_mean d).const] using (Ed_mean d).mono fun y => h0 (code y)
  --> hψ : ∀ (y i : ℕ), i < k + 1 → 1 ≤ cc n (i + 1) x y → a ≤ ψ y
  --> ⊢ (a * if k + 1 = 0 then 0 else if n = 0 then 1 else 7 / 8 * pk (n - 1) (k + 1) + 1 / 8 * pk (n - 1) (k + 1 - 1)) ≤ Ed d fun y => ψ (code y)
  rcases h with _ | @⟨n, d, x, b, h⟩
  --> ih : ∀ m < 0, ∀ {x : ℕ} {d : W}, Pfx m d x → ∀ (k : ℕ) (ψ : ℕ → ℝ), (∀ (y : ℕ), 0 ≤ ψ y) → (∀ (y i : ℕ), i < k → 1 ≤ cc m (i + 1) x y → a ≤ ψ y) → a * pk m k ≤ Ed d fun y => ψ (code y)
  --> hψ : ∀ (y i : ℕ), i < k + 1 → 1 ≤ cc 0 (i + 1) x y → a ≤ ψ y
  --> ⊢ (a * if k + 1 = 0 then 0 else if 0 = 0 then 1 else 7 / 8 * pk (0 - 1) (k + 1) + 1 / 8 * pk (0 - 1) (k + 1 - 1)) ≤ Ed d fun y => ψ (code y)
  · simpa [(Ed_mean d).const] using (Ed_mean d).mono fun y => hψ (code y) 0 (by omega) le_rfl
  --> b : Bool;  ih : ∀ m < n + 1, …
  --> hψ : ∀ (y i : ℕ), i < k + 1 → 1 ≤ cc (n + 1) (i + 1) (b.toNat + 2 * x) y → a ≤ ψ y
  --> ⊢ (a * if k + 1 = 0 then 0 else if n + 1 = 0 then 1 else 7 / 8 * pk (n + 1 - 1) (k + 1) + 1 / 8 * pk (n + 1 - 1) (k + 1 - 1)) ≤ Ed (b :: d) fun y => ψ (code y)
  have I (l j : ℕ) (e : l + j = k + 1) (f : ℕ → ℕ) (hf : ∀ y i, cc n (i + 1) x y ≤ _) :=
    ih n (by omega) h l (fun y => ψ (f y)) (fun _ => h0 _) fun y i hi hy => hψ (f y) (i + j) (by omega) (hy.trans (hf y i))
  --> I : ∀ (l j : ℕ), l + j = k + 1 → ∀ (f : ℕ → ℕ), (∀ (y i : ℕ), cc n (i + 1) x y ≤ cc (n + 1) (i + j + 1) (b.toNat + 2 * x) (f y)) → a * pk n l ≤ Ed d fun y => ψ (f (code y))
  simp only [Ed, code]
  --> ⊢ … ≤ (7 / 8 * Ed d fun y => ψ (b.toNat + 2 * code y)) + 1 / 16 * ((Ed d fun y => ψ (false.toNat + 2 * (b.toNat + 2 * code y))) + Ed d fun y => ψ (true.toNat + 2 * ((!b).toNat + 2 * code y)))
  grw [← I (k + 1) 0 rfl (b.toNat + 2 * ·), ← I k 1 rfl fun y => false.toNat + 2 * (b.toNat + 2 * y),
    ← I k 1 rfl fun y => true.toNat + 2 * ((!b).toNat + 2 * y)]
  --> ⊢ … ≤ 7 / 8 * (a * pk n (k + 1)) + 1 / 16 * (a * pk n k + a * pk n k)
  · simp; /-> ⊢ a * (7 / 8 * pk n (k + 1) + 8⁻¹ * pk n k) ≤ 7 / 8 * (a * pk n (k + 1)) + 16⁻¹ * (a * pk n k + a * pk n k) -/ linarith
  --> ⊢ ∀ (y i : ℕ), cc n (i + 1) x y ≤ cc (n + 1) (i + 1 + 1) (b.toNat + 2 * x) (true.toNat + 2 * ((!b).toNat + 2 * y))
  all_goals
    intro y i
    simp only [cc, sum_r2, atw, pow_one, add_right_comm _ (2 * x), Nat.add_mul_mod_self_left, cat_div (Bool.toNat_lt _)]
    cases b <;> simp [cc_nonneg, ite_nonneg]

lemma t1_pos : 0 < t1 := div_pos (Nat.cast_pos.2 (by have := N0_lt; omega)) eta1_pos

lemma grid_ok {n u k : ℕ} {x e : ℝ} (h : grid n u k x = 1) (hu : 0 < om u) (h0 : 0 ≤ x) (h1 : x ≤ e)
    (h2 : om u * wmin ^ NC * e ^ 2 ≤ sig) :
    ∃ k ≤ NK, ∃ a ≥ 0, e - mg u ≤ a * pk H k ∧ (exp (t1 * a) - 1) * HW u k ≤ t1 * om u * e ^ 2 := by
  have := t1_pos; have := wmin_nonneg
  --> this✝ : 0 < t1;  this : 0 ≤ wmin
  fun_induction grid with
  --> h3 : sig < om u * wmin ^ NC * e✝ ^ 2;  h : 1 = 1;  h0 : 0 ≤ e✝;  h1 : e✝ ≤ e
  | case1 _ _ _ h3 => grw [h1] at h3; /-> h3 : sig < om u * wmin ^ NC * e ^ 2 -/ linarith
  --> h✝¹ : ¬sig < om u * wmin ^ NC * e✝ ^ 2;  h✝ : n✝ = 0 ∨ NK < k✝ ∨ HW u k✝ ≤ 0;  h : 0 = 1;  h0 : 0 ≤ e✝
  --> h1 : e✝ ≤ e
  | case2 => omega
  --> h✝² : ¬sig < om u * wmin ^ NC * e✝ ^ 2;  h✝¹ : ¬(n✝ = 0 ∨ NK < k✝ ∨ HW u k✝ ≤ 0)
  --> h✝ : ¬(if h : k✝ = 1 then 1.0001 else 1.01) * e✝ < f✝
  --> ih : grid (n✝ - 1) u (k✝ + 1) e✝ = 1 → 0 ≤ e✝ → e✝ ≤ e → ∃ k ≤ NK, ∃ a ≥ 0, e - mg u ≤ a * pk H k ∧ (rexp (t1 * a) - 1) * HW u k ≤ t1 * om u * e ^ 2
  --> h : grid (n✝ - 1) u (k✝ + 1) e✝ = 1;  h0 : 0 ≤ e✝;  h1 : e✝ ≤ e
  | case4 _ _ _ _ _ _ _ ih => exact ih h h0 h1
  | case3 n k x f _ h5 h3 ih =>
    --> f : ℝ;  h✝ : ¬sig < om u * wmin ^ NC * x ^ 2;  h5 : ¬(n = 0 ∨ NK < k ∨ HW u k ≤ 0)
    --> h3 : (if h : k = 1 then 1.0001 else 1.01) * x < f
    --> ih : grid (n - 1) u k f = 1 → 0 ≤ f → f ≤ e → ∃ k ≤ NK, ∃ a ≥ 0, e - mg u ≤ a * pk H k ∧ (rexp (t1 * a) - 1) * HW u k ≤ t1 * om u * e ^ 2
    --> h : grid (n - 1) u k f = 1
    rcases le_total f e with h4 | h4
    --> h4 : f ≤ e
    · exact ih h (le_trans (by split <;> positivity) h3.le) h4
    --> h4 : e ≤ f
    have : 0 < HW u k := by simp_all
    refine ⟨k, by omega, _, div_nonneg (log_nonneg (by simp; positivity)) t1_pos.le, sub_le_iff_le_add'.2 h4, ?_⟩
    --> ⊢ (rexp (t1 * (log (1 + t1 * om u * x ^ 2 / HW u k) / t1)) - 1) * HW u k ≤ t1 * om u * e ^ 2
    grw [mul_div_cancel₀ _ t1_pos.ne', exp_log (by positivity), ← h1]
    --> ⊢ (1 + t1 * om u * x ^ 2 / HW u k - 1) * HW u k ≤ t1 * om u * x ^ 2
    exact le_of_eq (by field)

lemma cover (E : ℕ → ℝ)
    (h : ∑ u ∈ range (2 ^ K), ∑ z ∈ range (2 ^ bd NC), wgt NC z * (√(om u) * E (u + 2 ^ K * z)) ^ 2 ≤ sig) :
    ∃ ψ : ℕ → ℝ, (∀ y, 0 ≤ ψ y) ∧ Pres eta1 ψ sig ∧
      ∀ x < 2 ^ H, ∀ d, Pfx H d x → E x - mg (x % 2 ^ K) ≤ Ed d fun y => ψ (code y) := by
  have ht := t1_pos
  --> ht : 0 < t1
  have hx (x : ℕ) := x.mod_lt K.two_pow_pos
  --> hx : ∀ (x : ℕ), x % 2 ^ K < 2 ^ K
  have G (x : ℕ) := (fact% 7) _ (hx x)
  --> G : ∀ (x : ℕ), 0 < om (x % 2 ^ K) ∧ 0 < mg (x % 2 ^ K) ∧ grid 2000 (x % 2 ^ K) 1 (mg (x % 2 ^ K)) = 1
  replace h : ∑ x ∈ range (2 ^ H), om (x % 2 ^ K) * wgt NC (x / 2 ^ K) * E x ^ 2 ≤ sig := by
    rw [H, sum_pow_add]
    --> ⊢ ∑ v ∈ range (2 ^ K), ∑ z ∈ range (2 ^ bd NC), om ((v + 2 ^ K * z) % 2 ^ K) * wgt NC ((v + 2 ^ K * z) / 2 ^ K) * E (v + 2 ^ K * z) ^ 2 ≤ sig
    convert h using 3 with u hu
    --> u : ℕ;  hu : u ∈ range (2 ^ K);  x✝ : ℕ;  a✝ : x✝ ∈ range (2 ^ bd NC)
    --> ⊢ om ((u + 2 ^ K * x✝) % 2 ^ K) * wgt NC ((u + 2 ^ K * x✝) / 2 ^ K) * E (u + 2 ^ K * x✝) ^ 2 = wgt NC x✝ * (√(om u) * E (u + 2 ^ K * x✝)) ^ 2
    rw [mem_range] at hu
    --> hu : u < 2 ^ K
    rw [cat_mod hu, cat_div hu, mul_pow, sq_sqrt ((fact% 7) u hu).1.le]; /-> ⊢ om u * wgt NC x✝ * E (u + 2 ^ K * x✝) ^ 2 = wgt NC x✝ * (om u * E (u + 2 ^ K * x✝) ^ 2) -/ ring
  have (x) (h1 : x ∈ range (2 ^ H)) : ∃ k ≤ NK, ∃ a ≥ 0, E x - mg (x % 2 ^ K) ≤ a * pk H k ∧
      (exp (t1 * a) - 1) * HW (x % 2 ^ K) k ≤ t1 * om (x % 2 ^ K) * E x ^ 2 := by
    obtain ⟨g1, g2, g3⟩ := G x
    --> g1 : 0 < om (x % 2 ^ K);  g2 : 0 < mg (x % 2 ^ K);  g3 : grid 2000 (x % 2 ^ K) 1 (mg (x % 2 ^ K)) = 1
    rcases le_total (E x) (mg (x % 2 ^ K)) with h2 | h2
    --> h2 : E x ≤ mg (x % 2 ^ K)
    · exact ⟨0, by omega, 0, le_rfl, by simpa, by simp; /-> ⊢ 0 ≤ t1 * om (x % 2 ^ K) * E x ^ 2 -/ positivity⟩
    --> h2 : mg (x % 2 ^ K) ≤ E x
    refine grid_ok g3 g1 g2.le h2 ?_
    --> ⊢ om (x % 2 ^ K) * wmin ^ NC * E x ^ 2 ≤ sig
    grw [← h, ← single_le_sum (fun x _ => by bound [(G x).1, wgt_nonneg NC (x / 2 ^ K)]) h1, ← le_wgt _ _ le_rfl]
  choose! k h1 a h2 h3 h4 using this
  --> k : ℕ → ℕ;  h1 : ∀ x ∈ range (2 ^ H), k x ≤ NK;  a : ℕ → ℝ;  h2 : ∀ x ∈ range (2 ^ H), a x ≥ 0
  --> h3 : ∀ x ∈ range (2 ^ H), E x - mg (x % 2 ^ K) ≤ a x * pk H (k x)
  --> h4 : ∀ x ∈ range (2 ^ H), (rexp (t1 * a x) - 1) * HW (x % 2 ^ K) (k x) ≤ t1 * om (x % 2 ^ K) * E x ^ 2
  have e0 (x) (hx : x ∈ range (2 ^ H)) : 0 ≤ exp (t1 * a x) - 1 := by have := h2 x hx; simp; /-> this : a x ≥ 0  ⊢ 0 ≤ t1 * a x -/ positivity
  have F0 (y x hx) := mul_nonneg (e0 x hx) (sum_nonneg (s := range NK) fun i _ => cc_nonneg H (k x - i) x y)
  --> F0 : ∀ (y x : ℕ), x ∈ range (2 ^ H) → 0 ≤ (rexp (t1 * a x) - 1) * ∑ i ∈ range NK, cc H (k x - i) x y
  have F1 (y) := le_add_of_nonneg_right (a := 1) (sum_nonneg (F0 y))
  --> F1 : ∀ (y : ℕ), 1 ≤ 1 + ∑ i ∈ range (2 ^ H), (rexp (t1 * a i) - 1) * ∑ i_1 ∈ range NK, cc H (k i - i_1) i y
  have ψ0 (y) := div_nonneg (log_nonneg (F1 y)) ht.le
  --> ψ0 : ∀ (y : ℕ), 0 ≤ log (1 + ∑ i ∈ range (2 ^ H), (rexp (t1 * a i) - 1) * ∑ i_1 ∈ range NK, cc H (k i - i_1) i y) / t1
  refine ⟨_, ψ0, UB.pres (N := NE + H + NK) (fun z => ?_) (by have := N0_lt; omega) eta1_pos ⟨0, ψ0⟩, fun x hx d hd => ?_⟩
  --> z : ℕ
  --> ⊢ (TQ (NE + H + NK) z fun y => rexp (↑(NE + H + NK) / eta1 * (log (1 + ∑ i ∈ range (2 ^ H), (rexp (t1 * a i) - 1) * ∑ i_1 ∈ range NK, cc H (k i - i_1) i y) / t1))) ≤ 1 + ↑(NE + H + NK) / eta1 * sig
  · rw [← t1]
    --> ⊢ (TQ (NE + H + NK) z fun y => rexp (t1 * …)) ≤ 1 + t1 * sig
    simp only [mul_div_cancel₀ _ ht.ne', exp_log (one_pos.trans_le (F1 _)), (TQ_mean _ _).add, (TQ_mean _ _).const,
      (TQ_mean _ _).sum (range (2 ^ H)), (TQ_mean _ _).mul]
    --> ⊢ (1 + ∑ x ∈ range (2 ^ H), (rexp (t1 * a x) - 1) * TQ (NE + H + NK) z fun y => ∑ i ∈ range NK, cc H (k x - i) x y) ≤ 1 + t1 * sig
    grw [← h, mul_sum]
    --> ⊢ … ≤ 1 + ∑ i ∈ range (2 ^ H), t1 * (om (i % 2 ^ K) * wgt NC (i / 2 ^ K) * E i ^ 2)
    gcongr 2 with x m
    --> x : ℕ;  m : x ∈ range (2 ^ H)
    --> ⊢ ((rexp (t1 * a x) - 1) * …) ≤ t1 * (om (x % 2 ^ K) * wgt NC (x / 2 ^ K) * E x ^ 2)
    have _ := e0 x m; have _ := wgt_nonneg NC (x / 2 ^ K)
    --> x✝¹ : 0 ≤ rexp (t1 * a x) - 1;  x✝ : 0 ≤ wgt NC (x / 2 ^ K)
    grw [cc_UB x (h1 x m) z, ← mul_assoc, h4 x m]; /-> ⊢ t1 * om (x % 2 ^ K) * E x ^ 2 * wgt NC (x / 2 ^ K) ≤ t1 * (om (x % 2 ^ K) * wgt NC (x / 2 ^ K) * E x ^ 2) -/ linarith
  --> x : ℕ;  hx : x < 2 ^ H;  d : W;  hd : Pfx H d x
  --> ⊢ E x - mg (x % 2 ^ K) ≤ Ed d fun y => log (1 + ∑ i ∈ range (2 ^ H), (rexp (t1 * a i) - 1) * ∑ i_1 ∈ range NK, cc H (k i - i_1) i (code y)) / t1
  rw [← mem_range] at hx
  --> hx : x ∈ range (2 ^ H)
  refine (h3 x hx).trans (cc_Ed hd _ _ _ ψ0 fun y i hi hy => ?_)
  --> y i : ℕ;  hi : i < k x;  hy : 1 ≤ cc H (i + 1) x y
  --> ⊢ a x ≤ log (1 + ∑ i ∈ range (2 ^ H), (rexp (t1 * a i) - 1) * ∑ i_1 ∈ range NK, cc H (k i - i_1) i y) / t1
  have := e0 x hx
  --> this : 0 ≤ rexp (t1 * a x) - 1
  grw [le_div_iff₀' ht, le_log_iff_exp_le (one_pos.trans_le (F1 _)), ← single_le_sum (F0 y) hx,
    ← single_le_sum (a := k x - (i + 1)) (fun _ _ => cc_nonneg ..) (mem_range.2 (by have := h1 x hx; omega)), Nat.sub_sub_self hi, ← hy]
  --> ⊢ rexp (t1 * a x) ≤ 1 + (rexp (t1 * a x) - 1) * 1
  linarith

end Ins

end
end

section -- U.Anchor


/-! The image of the train under the channel, and the same up to a coboundary with its window anchored in the middle. -/
noncomputable section
namespace Ins
open Finset Real Numerics
variable [FF] {m n z : ℕ} {x : W}

def Nd (d n : ℕ) := MV (d % 2) 3 n

def pass (X : ℕ → ℕ → ℕ → ℝ) (n z : ℕ) : ℕ → ℝ :=
  (7 / 8 : ℝ) • Nd z n (X (n - 1) (z / 2)) + (1 / 16 : ℝ) • ∑ c ∈ range 2, Nd c n (Nd (z + c) (n - 1) (X (n - 1 - 1) (z / 2)))

def RA : ℕ → ℕ → ℕ → ℕ → ℝ
  | 0 => fun n _ => if zero n 0 = 1 then 0 else ee 0
  | m + 1 => fun n z => if zero n (m + 1) = 1 then 0 else pass (RA m) n z

lemma RA_zero (h : zero n m = 1) : RA m n = fun _ => 0 := by cases m <;> simp [RA, h]

lemma RA_mod (m n z : ℕ) : RA m n (z % 2 ^ m) = RA m n z := by
  induction m generalizing n z <;> simp [RA, pass, Nd, mod_succ, cat_div (z.mod_lt two_pos), add_right_comm _ (2 * _), *]

def RE (x : W) (n i : ℕ) : ℝ := Ed x fun y => R 3 n (code y) i

lemma Ed_R (x : W) (b : Bool) (f : W → W) (i : ℕ) :
    Ed x (fun y => R 3 n (code (b :: f y)) i) = MV b.toNat 3 n (fun k => Ed x fun y => R 3 (n - 1) (code (f y)) k) i := by
  have m := Ed_mean x
  --> m : Mean (Ed x)
  simp only [fun z => R_eq (t := 3) n z, code, cat_mod b.toNat_lt, cat_div b.toNat_lt]
  --> ⊢ (Ed x fun y => (MV b.toNat 3 n) (R 3 (n - 1) (code (f y))) i) = …
  by_cases h : i < 8 * nb 3 n <;> simp [MV, h, m.sum, m.mul, m.const]

lemma pass_RE {X : ℕ → ℕ → ℕ → ℝ} (h : Pfx n x z) (k : ∀ l ≤ n - 1, ∀ x z, Pfx l x z → X l z = RE x l) : pass X n z = RE x n := by
  ext i
  --> i : ℕ  ⊢ pass X n z i = RE x n i
  rcases h with _ | ⟨a, h⟩
  --> k : ∀ l ≤ 0 - 1, ∀ (x : W) (z : ℕ), Pfx l x z → X l z = RE x l  ⊢ pass X 0 z i = RE x 0 i
  · have (d : ℕ) (x) := MV_zero (t := 3) (d := d % 2) x
    --> this : ∀ (d : ℕ) (x : ℕ → ℝ), (MV (d % 2) 3 0) x = x 0 • ee 0
    simp [pass, k 0 le_rfl x _ (.zero ..), Nd, this, RE, R, (Ed_mean _).const, show ee 0 0 = 1 from rfl]; /-> ⊢ 7 / 8 * ee 0 i + 16⁻¹ * (2 * ee 0 i) = ee 0 i -/ ring
  --> a : Bool;  h : Pfx n✝ x✝ z✝;  k : ∀ l ≤ n✝ + 1 - 1, ∀ (x : W) (z : ℕ), Pfx l x z → X l z = RE x l
  --> ⊢ pass X (n✝ + 1) (a.toNat + 2 * z✝) i = RE (a :: x✝) (n✝ + 1) i
  simp only [pass, cat_div a.toNat_lt, k _ le_rfl _ _ h, k _ (Nat.sub_le ..) _ _ h.pred]
  --> ⊢ ((7 / 8) • (Nd (a.toNat + 2 * z✝) (n✝ + 1)) (RE x✝ (n✝ + 1 - 1)) + (1 / 16) • ∑ x ∈ range 2, (Nd x (n✝ + 1)) ((Nd (a.toNat + 2 * z✝ + x) (n✝ + 1 - 1)) (RE x✝ (n✝ + 1 - 1 - 1)))) i = RE (a :: x✝) (n✝ + 1) i
  unfold RE
  --> ⊢ (((7 / 8) • (Nd (a.toNat + 2 * z✝) (n✝ + 1)) fun i => Ed x✝ fun y => R 3 (n✝ + 1 - 1) (code y) i) + (1 / 16) • ∑ x ∈ range 2, (Nd x (n✝ + 1)) (… fun i => Ed x✝ fun y => R 3 (n✝ + 1 - 1 - 1) (code y) i)) i = Ed (a :: x✝) fun y => R 3 (n✝ + 1) (code y) i
  simp only [Ed, Ed_R]
  --> ⊢ … = 7 / 8 * (MV a.toNat 3 (n✝ + 1)) (fun i => Ed x✝ fun y => R 3 (n✝ + 1 - 1) (code y) i) i + 1 / 16 * ((MV false.toNat 3 (n✝ + 1)) (fun k => (MV a.toNat 3 (n✝ + 1 - 1)) (fun i => Ed x✝ fun y => R 3 (n✝ + 1 - 1 - 1) (code y) i) k) i + (MV true.toNat 3 (n✝ + 1)) (fun k => (MV (!a).toNat 3 (n✝ + 1 - 1)) (fun i => Ed x✝ fun y => R 3 (n✝ + 1 - 1 - 1) (code y) i) k) i)
  cases a <;> simp [sum_r2, Nd, Nat.add_mod, mul_add]

lemma RA_low (hm : m ≤ N0) (hn : n ≤ m) (h : Pfx n x z) : RA m n z = RE x n := by
  induction m generalizing n x z with refine (if_neg (mt is_one.1 (by omega))).trans ?_
  --> hm : 0 ≤ N0;  hn : n ≤ 0  ⊢ ee 0 = RE x n
  | zero => ext; /-> ⊢ ee 0 x✝ = RE x n x✝ -/ simp [RE, Nat.le_zero.1 hn, R, (Ed_mean _).const]
  --> ih : ∀ {n z : ℕ} {x : W}, m ≤ N0 → n ≤ m → Pfx n x z → RA m n z = RE x n;  hm : m + 1 ≤ N0
  --> hn : n ≤ m + 1  ⊢ pass (RA m) n z = RE x n
  | succ m ih => exact pass_RE h fun _ _ _ _ => ih (by omega) (by omega)

lemma RA_sum (hn : n ≤ N0 + m) (h : Pfx n x z) : ∑ k ∈ range (m + 1), RA (N0 + k) n z = RE x n := by
  induction m generalizing n x z with
  --> hn : n ≤ N0 + 0  ⊢ ∑ k ∈ range (0 + 1), RA (N0 + k) n z = RE x n
  | zero => simpa using RA_low le_rfl hn h
  | succ m ih =>
    --> ih : ∀ {n z : ℕ} {x : W}, n ≤ N0 + m → Pfx n x z → ∑ k ∈ range (m + 1), RA (N0 + k) n z = RE x n
    --> hn : n ≤ N0 + (m + 1)  ⊢ ∑ k ∈ range (m + 1 + 1), RA (N0 + k) n z = RE x n
    have Z {n m z} (h) : RA m n z = 0 := congrFun (RA_zero (is_one.2 h)) z
    rw [sum_range_succ']
    --> ⊢ ∑ k ∈ range (m + 1), RA (N0 + (k + 1)) n z + RA (N0 + 0) n z = RE x n
    by_cases l : n ≤ N0
    --> l : n ≤ N0
    · rw [sum_eq_zero fun _ _ => Z (by omega), zero_add, add_zero, RA_low le_rfl l h]
    --> l : ¬n ≤ N0
    rw [Z (by omega), add_zero, ← pass_RE h fun l _ x z => @ih l z x (by omega)]
    --> ⊢ ∑ k ∈ range (m + 1), RA (N0 + (k + 1)) n z = pass (fun l z => ∑ k ∈ range (m + 1), RA (N0 + k) l z) n z
    simp only [pass, sum_r2, map_sum, smul_sum, ← sum_add_distrib]
    --> ⊢ … = ∑ x ∈ range (m + 1), ((7 / 8) • (Nd z n) (RA (N0 + x) (n - 1) (z / 2)) + (1 / 16) • ((Nd 0 n) ((Nd (z + 0) (n - 1)) (RA (N0 + x) (n - 1 - 1) (z / 2))) + (Nd 1 n) ((Nd (z + 1) (n - 1)) (RA (N0 + x) (n - 1 - 1) (z / 2)))))
    refine sum_eq fun k _ => (ite_eq_right_iff.2 fun h => ?_).trans (by rw [pass, sum_r2]; rfl)
    --> k : ℕ;  x✝ : k < m + 1;  h : zero n (N0.add k + 1) = 1  ⊢ 0 = pass (RA (N0.add k)) n z
    replace h := is_one.1 h
    --> h : n - N0 < N0.add k + 1 - N0 ∨ 2 * (N0.add k + 1 - N0) < n - N0
    simp only [pass, Nat.add_eq] at h ⊢; rw [Z (by omega), Z (by omega)]; /-> h : n - N0 < N0 + k + 1 - N0 ∨ 2 * (N0 + k + 1 - N0) < n - N0  ⊢ 0 = (7 / 8) • (Nd z n) 0 + (1 / 16) • ∑ x ∈ range 2, (Nd x n) ((Nd (z + x) (n - 1)) 0) -/ simp

def head (X : ℕ → ℕ → ℝ) : ℝ := X H 1 + ip 3 (H - 1) first (X (H - 1)) / 8

def piece' (l x : ℕ) : ℝ := head (RA (H - l) · x)

lemma A_parts {i k : ℕ} (hn : n ≤ H) (hi : i < 8 * nb 3 n) (hk : k < 8 * nb 3 (n - 1)) (d : ℕ) :
    A (d % 2) 3 n i k = A 4 3 n i k + (-1) ^ d * A 5 3 n i k := by
  have := (((((fact% 8) 3 (by omega) n (by omega)).2.2.2 0 two_pos i hi).2 k hk).2.2.resolve_left (· rfl)).2
  --> this : AN 0 3 n i k + 2147483648 = AN 4 3 n i k + AN 5 3 n i k ∧ AN 1 3 n i k + AN 5 3 n i k = AN 4 3 n i k + 2147483648
  rify at this
  --> this : ↑(AN 0 3 n i k) + 2147483648 = ↑(AN 4 3 n i k) + ↑(AN 5 3 n i k) ∧ ↑(AN 1 3 n i k) + ↑(AN 5 3 n i k) = ↑(AN 4 3 n i k) + 2147483648
  rw [neg_one_pow_eq_pow_mod_two]
  --> ⊢ A (d % 2) 3 n i k = A 4 3 n i k + (-1) ^ (d % 2) * A 5 3 n i k
  rcases d.mod_two_eq_zero_or_one with h | h <;> simp only [h, A] <;> linarith

lemma Nd_eq (hn : n ≤ H) (d : ℕ) : Nd d n = MV 4 3 n + (-1 : ℝ) ^ d • MV 5 3 n := by
  ext x i
  --> x : ℕ → ℝ;  i : ℕ  ⊢ (Nd d n) x i = (MV 4 3 n + (-1) ^ d • MV 5 3 n) x i
  by_cases hi : i < 8 * nb 3 n <;> simp +contextual [Nd, MV, hi, mul_sum, ← sum_add_distrib, fun hi k hk => @A_parts _ n i k hn hi (mem_range.1 hk), add_mul, mul_assoc]

lemma head_eq (h : Pfx H x z) : ∑ l ∈ range (H - N0), piece' l z = Ed x (fun y => R 3 H (code y) 1) +
    1 / 16 * (Ed x (fun y => R 3 H (code (false :: y)) 1) + Ed x fun y => R 3 H (code (true :: y)) 1) := by
  have := N0_lt
  --> this : N0 + 1 < H
  have e {n} (h : Pfx n x z) (_ : N0 < n ∧ n ≤ H) (i) : ∑ l ∈ range (H - N0), RA (H - l) n z i = RE x n i := by
    rw [← RA_sum (m := H - N0) (by omega) h, sum_range_succ', RA_zero (is_one.2 (by omega)), add_zero, Finset.sum_apply, ← sum_range_reflect]
    --> ⊢ ∑ j ∈ range (H - N0), RA (H - (H - N0 - 1 - j)) n z i = ∑ c ∈ range (H - N0), RA (N0 + (c + 1)) n z i
    exact sum_eq fun _ _ => by congr 1; /-> x✝ : x✝¹ < H - N0  ⊢ H - (H - N0 - 1 - x✝¹) = N0 + (x✝¹ + 1) -/ omega
  simp only [piece', head, ip, sum_add_distrib, ← sum_div]
  --> ⊢ ∑ x ∈ range (H - N0), RA (H - x) H z 1 + (∑ i ∈ range (H - N0), ∑ x ∈ range (8 * nb 3 (H - 1)), first x * RA (H - i) (H - 1) z x) / 8 = …
  rw [sum_comm]
  --> ⊢ … + (∑ y ∈ range (8 * nb 3 (H - 1)), ∑ x ∈ range (H - N0), first y * RA (H - x) (H - 1) z y) / 8 = …
  simp only [← mul_sum, e h (by omega), e h.pred (by omega), Ed_R]
  --> ⊢ RE x H 1 + (∑ x_1 ∈ range (8 * nb 3 (H - 1)), first x_1 * RE x (H - 1) x_1) / 8 = (Ed x fun y => R 3 H (code y) 1) + 1 / 16 * ((MV false.toNat 3 H) (fun k => Ed x fun y => R 3 (H - 1) (code y) k) 1 + (MV true.toNat 3 H) (fun k => Ed x fun y => R 3 (H - 1) (code y) k) 1)
  change _ = _ + _ * (Nd 0 H _ 1 + Nd 1 H _ 1)
  --> ⊢ … = (Ed x fun y => R 3 H (code y) 1) + 1 / 16 * ((Nd 0 H) … 1 + (Nd 1 H) … 1)
  simp [Nd_eq, MV_apply (show 1 < 8 * nb 3 H by have := nb_bd 3 H; omega), RE, first]; /-> ⊢ (∑ x_1 ∈ range (8 * nb 3 (H - 1)), A 4 3 H 1 x_1 * Ed x fun y => R 3 (H - 1) (code y) x_1) / 8 = 16⁻¹ * (((∑ k ∈ range (8 * nb 3 (H - 1)), A 4 3 H 1 k * …) + ∑ k ∈ range (8 * nb 3 (H - 1)), A 5 3 H 1 k * …) + ((∑ k ∈ range (8 * nb 3 (H - 1)), A 4 3 H 1 k * Ed x fun y => R 3 (H - 1) (code y) k) + -∑ k ∈ range (8 * nb 3 (H - 1)), A 5 3 H 1 k * Ed x fun y => R 3 (H - 1) (code y) k)) -/ ring

def lagged (x : ℕ) : ℝ := ∑ l ∈ range (H - N0), ∑ j ∈ range l, piece' l (x / 2 ^ j)

lemma piece_mod {l j : ℕ} (h : j ≤ l) (hl : l < H - N0) (x : ℕ) : piece' l (x % 2 ^ H / 2 ^ j) = piece' l (x / 2 ^ j) := by
  unfold piece'; congr! 2
  --> ⊢ RA (H - l) x✝ (x % 2 ^ H / 2 ^ j) = RA (H - l) x✝ (x / 2 ^ j)
  rw [← RA_mod, eq_comm, ← RA_mod]; congr 1
  --> ⊢ x / 2 ^ j % 2 ^ (H - l) = x % 2 ^ H / 2 ^ j % 2 ^ (H - l)
  apply Nat.eq_of_testBit_eq
  --> ⊢ ∀ (i : ℕ), (x / 2 ^ j % 2 ^ (H - l)).testBit i = (x % 2 ^ H / 2 ^ j % 2 ^ (H - l)).testBit i
  simp only [Nat.testBit_mod_two_pow, Nat.testBit_div_two_pow]; /-> ⊢ ∀ (i : ℕ), (decide (i < H - l) && x.testBit (i + j)) = (decide (i < H - l) && (decide (i + j < H) && x.testBit (i + j))) -/ grind

lemma lagged_low : Low lagged := low_of_mod H fun _ => sum_eq fun _ l => sum_eq fun _ j => piece_mod j.le l _

lemma lagged_eq (x : ℕ) : ∑ l ∈ range (H - N0), piece' l (x % 2 ^ H / 2 ^ l) - ∑ l ∈ range (H - N0), piece' l (x % 2 ^ H / 2 ^ 0) =
    lagged (x / 2) - lagged x := by
  simp only [lagged, ← sum_sub_distrib, Nat.div_div_eq_div_mul, ← pow_succ']
  --> ⊢ ∑ x_1 ∈ range (H - N0), (piece' x_1 (x % 2 ^ H / 2 ^ x_1) - piece' x_1 (x % 2 ^ H / 2 ^ 0)) = ∑ x_1 ∈ range (H - N0), ∑ x_2 ∈ range x_1, (piece' x_1 (x / 2 ^ (x_2 + 1)) - piece' x_1 (x / 2 ^ x_2))
  exact sum_eq fun l h => by rw [piece_mod le_rfl h, piece_mod l.zero_le h, sum_range_sub fun j => piece' l (x / 2 ^ j)]

end Ins

end
end

section -- U.Col


/-! The columns: the linear functionals that a probe is built from. -/
noncomputable section
namespace Ins
open Finset Real Numerics
variable [FF] {M : Type} [AddCommGroup M] [Module ℝ M] (WT : ℕ → ℕ → ℕ → ℕ → ℕ) {t q : ℕ}

def II : ℕ → ℕ → ℕ → ℕ → (ℕ → M) → M
  | 0, _, _, _, F => F 0
  | c + 1, i, p, v, F => ∑ e ∈ range (2 ^ (ln c - p)), ∑ j ∈ range (gl c),
    (wv (WT c i (v + 2 ^ p * e) j) / (gl c * 2 ^ (ln c - p) : ℕ)) • II c j 0 0 fun z => F (e + 2 ^ (ln c - p) * z)

lemma II_add (c i p v : ℕ) (F G : ℕ → M) : II WT c i p v (fun z => F z + G z) = II WT c i p v F + II WT c i p v G := by
  induction c generalizing i p v F G <;> simp [II, sum_add_distrib, *]

lemma II_map (c i p v : ℕ) (L : M →ₗ[ℝ] M) (F : ℕ → M) : II WT c i p v (fun z => L (F z)) = L (II WT c i p v F) := by
  induction c generalizing i p v F <;> simp [II, *]

lemma II_apply (c i p v k : ℕ) (F : ℕ → ℕ → ℝ) : II WT c i p v F k = II WT c i p v (F · k) := by
  induction c generalizing i p v F <;> simp [II, *]

def Cl (q : ℕ) (F : ℕ → M) : M := II WT (qc q) (qi q) (qp q) (qv q) fun z => F (qf q + 2 ^ qn q * z)

lemma Cl_add (q : ℕ) (F G : ℕ → M) : Cl WT q (fun z => F z + G z) = Cl WT q F + Cl WT q G := II_add ..
lemma Cl_map (q : ℕ) (L : M →ₗ[ℝ] M) (F : ℕ → M) : Cl WT q (fun z => L (F z)) = L (Cl WT q F) := II_map ..
lemma Cl_smul (q : ℕ) (c : ℝ) (F : ℕ → M) : Cl WT q (fun z => c • F z) = c • Cl WT q F := Cl_map WT q (c • .id) F
lemma Cl_mul (q : ℕ) (c : ℝ) (F : ℕ → ℝ) : Cl WT q (fun z => c * F z) = c * Cl WT q F := Cl_smul WT q c F

def mass (q : ℕ) : ℝ := Cl WT q fun _ => 1

lemma Cl_const (q : ℕ) (c : ℝ) : Cl WT q (fun _ => c) = c * mass WT q := by simp [mass, ← Cl_mul]

lemma Cl_zero (q : ℕ) : Cl WT q (fun _ => (0 : M)) = 0 := Cl_map WT q 0 0

lemma Cl_col {c i p v n f : ℕ} (h : iscol q c i p v n f = 1) (F : ℕ → M) : Cl WT q F = II WT c i p v fun z => F (f + 2 ^ n * z) := by
  simp only [Cl, is_one.1 h]

lemma qs_lt (q : ℕ) {b : ℕ} (hb : b < 2) : qs q b < 2 := by grind [qs]

def GW (q k : ℕ) : ℕ := if k < qw q then WT (qc q - 1) (qi q) (qv q + 2 ^ qp q * (k / gl (qc q - 1))) (k % gl (qc q - 1)) else 0

def Child (t q k d : ℕ) : Prop := qx t q k < q ∧ dp q = dp (qx t q k) + d ∧ scl t q = qm t q * scl t (qx t q k)

lemma kinds (M : Type) [AddCommGroup M] [Module ℝ M] (ht : t < 2) (hq : q < NQ) :
    qk t q = 0 ∧ dp q = 0 ∧ scl t q = 1 ∧ (∀ F : ℕ → M, Cl WT q F = F (qf q)) ∨
    qk t q = 1 ∧ (t = 0 ∨ qm t q = 1) ∧ (∀ b < 2, Child t q b 1) ∧
      (∀ F : ℕ → M, Cl WT q F = ∑ b ∈ range 2, (1 / 2 : ℝ) • Cl WT (qx t q b) fun z => F (qs q b + 2 * z)) ∨
    qk t q = 2 ∧ 0 < qw q ∧ (∀ k < qw q, Child t q k 0) ∧
      ∀ F : ℕ → M, Cl WT q F = ∑ k ∈ range (qw q), (wv (GW WT q k) / qw q) • Cl WT (qx t q k) F := by
  refine ((fact% 3) t ht q hq).imp (fun h => by simp [h, dp, bd, Cl, II]) (.imp ?_ ?_)
  --> ⊢ (qk t q = 1 ∧ (t = 0 ∨ qm t q = 1) ∧ (qn q ≠ 0 ∨ qc q ≠ 0 ∧ ql q ≠ 0 ∧ qf q = 0) ∧ ∀ b < 2, child t q b 1 = 1 ∧ iscol (qx t q b) (qc q) (qi q) (qp q + (1 - qn q)) (qv q + 2 ^ qp q * (b - qn q)) (qn q - 1) (qf q / 2) = 1) → qk t q = 1 ∧ …
  · refine fun ⟨h, h1, h2, h3⟩ => ⟨h, h1, fun b hb => is_one.1 (h3 b hb).1, fun F => ?_⟩
    --> x✝ : qk t q = 1 ∧ (t = 0 ∨ qm t q = 1) ∧ (qn q ≠ 0 ∨ qc q ≠ 0 ∧ ql q ≠ 0 ∧ qf q = 0) ∧ ∀ b < 2, child t q b 1 = 1 ∧ iscol (qx t q b) (qc q) (qi q) (qp q + (1 - qn q)) (qv q + 2 ^ qp q * (b - qn q)) (qn q - 1) (qf q / 2) = 1
    --> h : qk t q = 1;  h1 : t = 0 ∨ qm t q = 1;  h2 : qn q ≠ 0 ∨ qc q ≠ 0 ∧ ql q ≠ 0 ∧ qf q = 0
    --> h3 : ∀ b < 2, child t q b 1 = 1 ∧ iscol (qx t q b) (qc q) (qi q) (qp q + (1 - qn q)) (qv q + 2 ^ qp q * (b - qn q)) (qn q - 1) (qf q / 2) = 1
    --> F : ℕ → M
    rw [sum_r2, Cl_col WT (h3 0 two_pos).2, Cl_col WT (h3 1 one_lt_two).2, Cl, qs, qs]
    --> ⊢ (II WT (qc q) (qi q) (qp q) (qv q) fun z => F (qf q + 2 ^ qn q * z)) = ((1 / 2) • II WT (qc q) (qi q) (qp q + (1 - qn q)) (qv q + 2 ^ qp q * (0 - qn q)) fun z => F ((if qn q = 0 then 0 else qf q % 2) + 2 * (qf q / 2 + 2 ^ (qn q - 1) * z))) + (1 / 2) • II WT (qc q) (qi q) (qp q + (1 - qn q)) (qv q + 2 ^ qp q * (1 - qn q)) fun z => F ((if qn q = 0 then 1 else qf q % 2) + 2 * (qf q / 2 + 2 ^ (qn q - 1) * z))
    rcases e : qn q with _ | n
    --> e : qn q = 0
    --> ⊢ (II WT (qc q) (qi q) (qp q) (qv q) fun z => F (qf q + 2 ^ 0 * z)) = ((1 / 2) • II WT (qc q) (qi q) (qp q + (1 - 0)) (qv q + 2 ^ qp q * (0 - 0)) fun z => F ((if 0 = 0 then 0 else qf q % 2) + 2 * (qf q / 2 + 2 ^ (0 - 1) * z))) + (1 / 2) • II WT (qc q) (qi q) (qp q + (1 - 0)) (qv q + 2 ^ qp q * (1 - 0)) fun z => F ((if 0 = 0 then 1 else qf q % 2) + 2 * (qf q / 2 + 2 ^ (0 - 1) * z))
    · obtain ⟨c, hc⟩ := Nat.exists_eq_add_one_of_ne_zero (by omega : qc q ≠ 0)
      --> c : ℕ;  hc : qc q = c + 1
      simp [e, ql, hc] at h2
      --> h2 : ¬ln c - qp q = 0 ∧ qf q = 0
      simp only [hc, II, show ln c - qp q = ln c - (qp q + 1) + 1 by omega, sum_pow_succ, sum_r2, smul_sum, smul_smul, h2]
      congr! 4 <;> simp <;> ring_nf
    --> n : ℕ;  e : qn q = n + 1  ⊢ (long)
    · norm_num [← add_smul, mul_add, ← add_assoc, Nat.mod_add_div, pow_succ', mul_assoc]
  --> ⊢ (qk t q = 2 ∧ qc q ≠ 0 ∧ qn q = 0 ∧ qf q = 0 ∧ 0 < qw q ∧ ∀ k < qw q, child t q k 0 = 1 ∧ iscol (qx t q k) (qc q - 1) (k % gl (qc q - 1)) 0 0 (ql q) (k / gl (qc q - 1)) = 1) → …
  · refine fun ⟨h, h0, h1, h2, h3, h4⟩ => ⟨h, h3, fun b hb => is_one.1 (h4 b hb).1, fun F => ?_⟩
    --> x✝ : qk t q = 2 ∧ qc q ≠ 0 ∧ qn q = 0 ∧ qf q = 0 ∧ 0 < qw q ∧ ∀ k < qw q, child t q k 0 = 1 ∧ iscol (qx t q k) (qc q - 1) (k % gl (qc q - 1)) 0 0 (ql q) (k / gl (qc q - 1)) = 1
    --> h : qk t q = 2;  h0 : qc q ≠ 0;  h1 : qn q = 0;  h2 : qf q = 0;  h3 : 0 < qw q
    --> h4 : ∀ k < qw q, child t q k 0 = 1 ∧ iscol (qx t q k) (qc q - 1) (k % gl (qc q - 1)) 0 0 (ql q) (k / gl (qc q - 1)) = 1
    --> F : ℕ → M
    rw [Cl, ← Nat.sub_one_add_one h0, II, sum_divmod]
    --> ⊢ (∑ x ∈ range (gl (qc q - 1) * 2 ^ (ln (qc q - 1) - qp q)), (wv (WT (qc q - 1) (qi q) (qv q + 2 ^ qp q * (x / gl (qc q - 1))) (x % gl (qc q - 1))) / ↑(gl (qc q - 1) * 2 ^ (ln (qc q - 1) - qp q))) • II WT (qc q - 1) (x % gl (qc q - 1)) 0 0 fun z => F (qf q + 2 ^ qn q * (x / gl (qc q - 1) + 2 ^ (ln (qc q - 1) - qp q) * z))) = …
    exact sum_eq fun k (hk : k < qw q) => by rw [Cl_col WT (h4 k hk).2, GW, if_pos hk]; simp [h1, h2, qw, ql]

lemma II_Pr {c i : ℕ} (hc : c ≤ NC) (hi : i < gl c) {x : ℕ → ℕ → ℝ} {m : ℝ}
    (h : ∀ c < NC, ∀ i < gl (c + 1), ∀ v < 2 ^ ln c, ∀ j < gl c, wv (WT c i v j) = m * sc c v * x (wo c + (gl c * v + j)) i)
    (a : ℝ) (F : ℕ → ℝ) : (∏ c ∈ range c, m / wn c) * Pr x c i (fun z => a * F z) = a * II WT c i 0 0 F := by
  induction c generalizing i a F with
  --> hc : 0 ≤ NC;  hi : i < gl 0
  --> ⊢ ((∏ c ∈ range 0, m / ↑(wn c)) * Pr x 0 i fun z => a * F z) = a * II WT 0 i 0 0 F
  | zero => simp [Pr, II]
  | succ c ih =>
    --> ih : ∀ {i : ℕ}, c ≤ NC → i < gl c → ∀ (a : ℝ) (F : ℕ → ℝ), ((∏ c ∈ range c, m / ↑(wn c)) * Pr x c i fun z => a * F z) = a * II WT c i 0 0 F
    --> hc : c + 1 ≤ NC;  hi : i < gl (c + 1)
    --> ⊢ ((∏ c ∈ range (c + 1), m / ↑(wn c)) * Pr x (c + 1) i fun z => a * F z) = a * II WT (c + 1) i 0 0 F
    simp only [Pr, II, sum_blocks, mul_sum, prod_range_succ, wn, Nat.sub_zero, pow_zero, one_mul, zero_add, smul_eq_mul] at h ih ⊢
    --> ih : ∀ {i : ℕ}, c ≤ NC → i < gl c → ∀ (a : ℝ) (F : ℕ → ℝ), ((∏ c ∈ range c, m / ↑(gl c * 2 ^ ln c)) * Pr x c i fun z => a * F z) = a * II WT c i 0 0 F
    --> ⊢ (long)
    refine sum_eq fun v hv => sum_eq fun j hj => ?_
    --> v : ℕ;  hv : v < 2 ^ ln c;  j : ℕ;  hj : j < gl c
    --> ⊢ (∏ c ∈ range c, m / ↑(gl c * 2 ^ ln c)) * (m / ↑(gl c * 2 ^ ln c)) * (x (wo c + (gl c * v + j)) i * Pr x c ((gl c * v + j) % gl c) fun z => ↑(sc c ((gl c * v + j) / gl c)) * (a * F ((gl c * v + j) / gl c + 2 ^ ln c * z))) = a * (wv (WT c i v j) / ↑(gl c * 2 ^ ln c) * II WT c j 0 0 fun z => F (v + 2 ^ ln c * z))
    simp only [unpair hj, h c hc i hi v hv j hj, ← mul_assoc (sc c v : ℝ) a]
    --> ⊢ … * (x (wo c + (gl c * v + j)) i * Pr x c j fun z => ↑(sc c v) * a * F (v + 2 ^ ln c * z)) = a * (m * ↑(sc c v) * x (wo c + (gl c * v + j)) i / ↑(gl c * 2 ^ ln c) * …)
    linear_combination m / (gl c * 2 ^ ln c : ℕ) * x (wo c + (gl c * v + j)) i *
      ih (by omega) hj (sc c v * a) fun z => F (v + 2 ^ ln c * z)
end Ins

end
end

section -- U.Vec




/-! The rounding error of the program on vectors. -/
noncomputable section
namespace Ins
open Finset Real Numerics
variable [FF] {WT : ℕ → ℕ → ℕ → ℕ → ℕ} {n q k i : ℕ} {a x y : ℕ → ℝ} {e f : ℝ}

inductive Fn : ℕ → (ℕ → ℝ) → Prop
  | top : Fn H (ee 1)
  | step {m b} (d : ℕ) : Fn m b → Fn (m - 1) (MT (d % 2) 3 m b)

lemma Fn.eq (h : Fn n a) : n ≤ H ∧ ∃ z, ∀ i < 8 * nb 3 n, a i = R 2 (H - n) z i ∨ (n = 0 ∧ i ≠ 0) ∧ a i = 0 := by
  induction h with
  --> ⊢ H ≤ H ∧ ∃ z, ∀ i < 8 * nb 3 H, ee 1 i = R 2 (H - H) z i ∨ (H = 0 ∧ i ≠ 0) ∧ ee 1 i = 0
  | top => simp [R]
  | @step n a d _ ih =>
    --> d : ℕ;  ih : n ≤ H ∧ ∃ z, ∀ i < 8 * nb 3 n, a i = R 2 (H - n) z i ∨ (n = 0 ∧ i ≠ 0) ∧ a i = 0
    --> ⊢ n - 1 ≤ H ∧ ∃ z, ∀ i < 8 * nb 3 (n - 1), MT (d % 2) 3 n a i = R 2 (H - (n - 1)) z i ∨ (n - 1 = 0 ∧ i ≠ 0) ∧ MT (d % 2) 3 n a i = 0
    obtain ⟨hn, z, h⟩ := ih
    --> hn : n ≤ H;  z : ℕ;  h : ∀ i < 8 * nb 3 n, a i = R 2 (H - n) z i ∨ (n = 0 ∧ i ≠ 0) ∧ a i = 0
    refine ⟨by omega, ?_⟩
    --> ⊢ ∃ z, ∀ i < 8 * nb 3 (n - 1), MT (d % 2) 3 n a i = R 2 (H - (n - 1)) z i ∨ (n - 1 = 0 ∧ i ≠ 0) ∧ MT (d % 2) 3 n a i = 0
    by_cases n0 : n = 0
    --> n0 : n = 0
    · subst n0
      --> a✝ : Fn 0 a;  hn : 0 ≤ H;  h : ∀ i < 8 * nb 3 0, a i = R 2 (H - 0) z i ∨ (0 = 0 ∧ i ≠ 0) ∧ a i = 0
      --> ⊢ ∃ z, ∀ i < 8 * nb 3 (0 - 1), MT (d % 2) 3 0 a i = R 2 (H - (0 - 1)) z i ∨ (0 - 1 = 0 ∧ i ≠ 0) ∧ MT (d % 2) 3 0 a i = 0
      refine ⟨z, fun i hi => ?_⟩
      --> i : ℕ;  hi : i < 8 * nb 3 (0 - 1)
      have b := (nb_bd 3 0).1
      --> b : 0 < nb 3 0
      have := @ip_MV _ 3 0 (d % 2) a (ee i)
      --> this : ip 3 0 a ((MV (d % 2) 3 0) (ee i)) = ip 3 (0 - 1) (MT (d % 2) 3 0 a) (ee i)
      rw [MV_zero _] at this
      --> this : ip 3 0 a (ee i 0 • ee 0) = ip 3 (0 - 1) (MT (d % 2) 3 0 a) (ee i)
      simp [ip, ee, b, hi] at this
      --> this : (if 0 = i then a 0 else 0) = if i < 8 * nb 3 0 then MT (d % 2) 3 0 a i else 0
      grind only [h 0 (by omega)]
    --> n0 : ¬n = 0
    have e (n) (_ : n ≤ H) : nb 2 (H - n) = nb 3 n := by rw [((fact% 8) 0 (by omega) _ (by omega)).2.2.1, Nat.sub_sub_self ‹_›]
    refine ⟨d % 2 + 2 * z, fun k hk => .inl ?_⟩
    --> k : ℕ;  hk : k < 8 * nb 3 (n - 1)  ⊢ MT (d % 2) 3 n a k = R 2 (H - (n - 1)) (d % 2 + 2 * z) k
    rw [← e _ (by omega), show H - (n - 1) = H - n + 1 by omega] at hk
    --> hk : k < 8 * nb 2 (H - n + 1)
    rw [show H - (n - 1) = H - n + 1 by omega, R, cat_div (by omega), cat_mod (by omega), MV_apply hk, Nat.add_sub_cancel, e n hn]
    --> ⊢ MT (d % 2) 3 n a k = ∑ k_1 ∈ range (8 * nb 3 n), A (d % 2) 2 (H - n + 1) k k_1 * R 2 (H - n) z k_1
    rw [← show H - (n - 1) = H - n + 1 by omega, e _ (by omega)] at hk
    --> hk : k < 8 * nb 3 (n - 1)
    refine sum_eq fun i hi => ?_
    --> i : ℕ;  hi : i < 8 * nb 3 n
    --> ⊢ A (d % 2) 3 n i k * a i = A (d % 2) 2 (H - n + 1) k i * R 2 (H - n) z i
    rw [(h i hi).resolve_right (n0 ·.1.1), A, A,
      (((((fact% 8) 3 (by omega) n (by omega)).2.2.2 _ (by omega) i hi).2 k hk).2.2.resolve_left (· rfl)).1.resolve_left n0]

lemma Fn.le (h : Fn n a) : ∑ i ∈ range (8 * nb 3 n), |a i| ≤ lam 1 n := by
  have t3 : 2 < 3 := by omega
  have T := (is_one.1 (task_tc t3)).2.2.2.2.resolve_left (· rfl)
  have P (n z i) (hn : n ≤ H) (hi : i < 8 * nb 2 n) : |R 2 n z i| ≤ if i = 0 then lam 0 n else √(gr 2 n i i / un 2 / pmin 2 n) := by
    induction n using Nat.strong_induction_on generalizing z i with | _ n ih
    --> ih : ∀ m < n, ∀ (z i : ℕ), m ≤ H → i < 8 * nb 2 m → |R 2 m z i| ≤ if i = 0 then lam 0 m else √(gr 2 m i i / ↑(un 2) / pmin 2 m)
    split
    swap; /-> h✝ : ¬i = 0  ⊢ |R 2 n z i| ≤ √(gr 2 n i i / ↑(un 2) / pmin 2 n) -/ exact TB_sup t3 (R_sq t3 hn hi) z
    --> h✝ : i = 0  ⊢ |R 2 n z i| ≤ lam 0 n
    subst i
    --> hi : 0 < 8 * nb 2 n  ⊢ |R 2 n z 0| ≤ lam 0 n
    refine le_trans ?_ ((T n (by omega)).2 (z % 2) (by omega))
    --> ⊢ |R 2 n z 0| ≤ if n = 0 then 0 else ∑ i ∈ range (8 * nb 2 (n - 1)), |A (z % 2) 2 n 0 i| * (fun n i => if i = 0 then lam 0 n else √(Numerics.val ((fun n h i => task.G 2 (NB 2 * (8 * NB 2 * (3 * n) + h) + i / 8) (i % 8)) n i i) / ↑(un 2) / pmin 2 n)) (n - 1) i
    cases n
    --> h : Fn n a
    --> ih : ∀ m < 0, ∀ (z i : ℕ), m ≤ H → i < 8 * nb 2 m → |R 2 m z i| ≤ if i = 0 then lam 0 m else √(gr 2 m i i / ↑(un 2) / pmin 2 m)
    --> hn : 0 ≤ H;  hi : 0 < 8 * nb 2 0
    --> ⊢ |R 2 0 z 0| ≤ if 0 = 0 then 0 else ∑ i ∈ range (8 * nb 2 (0 - 1)), |A (z % 2) 2 0 0 i| * … (0 - 1) i
    · simp [R, ee]
    --> h : Fn n a;  ih : ∀ m < n✝ + 1, …;  hn : n✝ + 1 ≤ H;  hi : 0 < 8 * nb 2 (n✝ + 1)
    --> ⊢ |R 2 (n✝ + 1) z 0| ≤ if n✝ + 1 = 0 then 0 else ∑ i ∈ range (8 * nb 2 (n✝ + 1 - 1)), |A (z % 2) 2 (n✝ + 1) 0 i| * … (n✝ + 1 - 1) i
    grw [R, MV_apply hi, abs_sum_le_sum_abs]
    --> ⊢ ∑ i ∈ range (8 * nb 2 (n✝ + 1 - 1)), |A (z % 2) 2 (n✝ + 1) 0 i * R 2 n✝ (z / 2) i| ≤ …
    exact sum_le fun k hk => by grw [abs_mul, ih _ (by omega) _ _ (by omega) (by exact hk)]; /-> k : ℕ;  hk : k < 8 * nb 2 (n✝ + 1 - 1)  ⊢ (|A (z % 2) 2 (n✝ + 1) 0 k| * if k = 0 then lam 0 n✝ else √(gr 2 n✝ k k / ↑(un 2) / pmin 2 n✝)) ≤ |A (z % 2) 2 (n✝ + 1) 0 k| * … (n✝ + 1 - 1) k -/ rfl
  obtain ⟨hn, z, h⟩ := h.eq
  --> hn : n ≤ H;  z : ℕ;  h : ∀ i < 8 * nb 3 n, a i = R 2 (H - n) z i ∨ (n = 0 ∧ i ≠ 0) ∧ a i = 0
  refine le_trans (sum_le fun i hi => le_trans ?_ (P _ z i (by omega) hi)) ((T (H - n) (by omega)).1.trans_eq (by rw [Nat.sub_sub_self hn]))
    |>.trans_eq' (show ∑ i ∈ _, |a i| = _ by rw [((fact% 8) 0 (by omega) _ (by omega)).2.2.1, Nat.sub_sub_self hn])
  --> i : ℕ;  hi : i < 8 * nb 2 (H - n)  ⊢ |a i| ≤ |R 2 (H - n) z i|
  rw [((fact% 8) 0 (by omega) _ (by omega)).2.2.1, Nat.sub_sub_self hn] at hi
  --> hi : i < 8 * nb 3 n
  rcases h i hi with h | ⟨-, h⟩ <;> simp [h]

def Sm (n : ℕ) (x : ℕ → ℝ) (e : ℝ) : Prop := ∀ a, Fn n a → |ip 3 n a x| ≤ e

lemma Sm.of (h : ∀ i < 8 * nb 3 n, |x i| ≤ e) : Sm n x (e * lam 1 n) := fun a k => by
  --> ⊢ |ip 3 n a x| ≤ e * lam 1 n
  have := (abs_nonneg _).trans (h 0 (by have := k.eq.1; have := nb_bd 3 n; /-> this✝ : n ≤ H;  this : 0 < nb 3 n ∧ nb 3 n ≤ NB 3  ⊢ 0 < 8 * nb 3 n -/ omega))
  --> this : 0 ≤ e
  grw [← k.le, mul_comm, ← dot_near (f := x) (g := 0) a (by simpa)]; /-> ⊢ |ip 3 n a x| ≤ |∑ i ∈ range (8 * nb 3 n), a i * x i - ∑ i ∈ range (8 * nb 3 n), a i * 0 i| -/ simp [ip]

lemma Sm.add (h : Sm n x e) (k : Sm n y f) : Sm n (x + y) (e + f) := fun a l => by
  --> ⊢ |ip 3 n a (x + y)| ≤ e + f
  grw [← h a l, ← k a l, ← abs_add_le]; /-> ⊢ |ip 3 n a (x + y)| ≤ |ip 3 n a x + ip 3 n a y| -/ simp [ip, mul_add, sum_add_distrib]
lemma Sm.conv (h : Sm n x e) (h1 : x = y) (h2 : e ≤ f) : Sm n y f := fun a l => h1 ▸ (h a l).trans h2
lemma Sm.smul (h : Sm n x e) (c : ℝ) : Sm n (c • x) (|c| * e) := fun a l => by
  --> ⊢ |ip 3 n a (c • x)| ≤ |c| * e
  grw [← h a l]; /-> ⊢ |ip 3 n a (c • x)| ≤ |c| * |ip 3 n a x| -/ simp [ip, mul_left_comm _ c, ← mul_sum]
lemma Sm.map (h : Sm (n - 1) x e) (d : ℕ) : Sm n (Nd d n x) e := fun a l => by rw [Nd, ip_MV]; /-> ⊢ |ip 3 (n - 1) (MT (d % 2) 3 n a) x| ≤ e -/ exact h _ (l.step d)

lemma Sm.head {X : ℕ → ℕ → ℝ} (h : Sm H (X H) e) (k : Sm (H - 1) (X (H - 1)) f) : |head X| ≤ e + f / 8 := by
  convert h.add (((k.map 0).add (k.map 1)).smul (1 / 16)) _ .top using 2
  --> ⊢ Ins.head X = ip 3 H (ee 1) (X H + (1 / 16) • ((Nd 0 H) (X (H - 1)) + (Nd 1 H) (X (H - 1))))
  · rw [ip_ee _]
    --> ⊢ Ins.head X = (X H + (1 / 16) • ((Nd 0 H) (X (H - 1)) + (Nd 1 H) (X (H - 1)))) 1
    simp [Nd_eq, MV_apply (show 1 < 8 * nb 3 H by have := nb_bd 3 H; omega), Ins.head, ip, first]; /-> ⊢ (∑ i ∈ range (8 * nb 3 (H - 1)), A 4 3 H 1 i * X (H - 1) i) / 8 = 16⁻¹ * ∑ i ∈ range (8 * nb 3 (H - 1)), A 4 3 H 1 i * X (H - 1) i + 16⁻¹ * ∑ k ∈ range (8 * nb 3 (H - 1)), A 5 3 H 1 k * X (H - 1) k + (16⁻¹ * ∑ i ∈ range (8 * nb 3 (H - 1)), A 4 3 H 1 i * X (H - 1) i + -(16⁻¹ * ∑ k ∈ range (8 * nb 3 (H - 1)), A 5 3 H 1 k * X (H - 1) k)) -/ ring
  --> ⊢ f / 8 = |1 / 16| * (f + f)
  · norm_num; /-> ⊢ f / 8 = 1 / 16 * (f + f) -/ ring

structure Run (WT : ℕ → ℕ → ℕ → ℕ → ℕ) : Prop where
  le : ∀ q k, GW WT q k ≤ ONE
  M : ∀ q < NQ, 0 < probe.M (GW WT) q ∧ probe.M (GW WT) q ≤ TOP
  X : ∀ e < NX, ∀ j < 8, 0 < probe.X (GW WT) e j ∧ probe.X (GW WT) e j ≤ TOP
  Y : ∀ n < NN, qk 1 (nq n) ≠ 2 ∨ ∀ i < size (ng n), 0 < probe.Y (GW WT) (128 * no n + i) ∧ probe.Y (GW WT) (128 * no n + i) ≤ TOP

def nx (WT : ℕ → ℕ → ℕ → ℕ → ℕ) (a i : ℕ) : ℕ := if a = 0 then OFF else vc (probe.X (GW WT)) a i
def vx (WT : ℕ → ℕ → ℕ → ℕ → ℕ) (k n q i : ℕ) : ℝ := val (nx WT (ref k n q) i)

lemma vx_void (h : void k n q = 1) : vx WT k n q = 0 := by ext; /-> ⊢ vx WT k n q x✝ = 0 x✝ -/ simp [vx, nx, ref, h, Numerics.val]

structure Live (k n q : ℕ) : Prop where
  hq : q < NQ
  hn : n ≤ H
  lt : ref k n q < NX
  on : void k n q ≠ 1
  hk : k < 7

lemma Live.eq (h : Live k n q) : ad k n q ≠ 0 ∧ ref k n q = ad k n q := by grind only [h.lt, h.on, ref]

lemma Live.src (h : Live k n q) {r : ℕ} (hr : r < nsrc k q) : src k n q r < NX := by
  have := (((fact% 12) q h.hq).2.2.2.2 n (Nat.lt_succ_of_le h.hn) k h.hk).resolve_left h.eq.1 |>.2.2 r hr
  --> this : (Numerics.src k n q r + if 1 < k ∧ k < 6 then 0 else nb 3 n) ≤ ad k n q
  have := h.eq.2 ▸ h.lt; /-> this : ad k n q < NX -/ omega

variable (hW : Run WT)
include hW

lemma entry (h : Live k n q) (hi : i < 8 * nb 3 n) : ∃ g : ℕ → ℕ,
    (1 < k ∧ k < 6 ∨ ∀ r < nsrc k q, Ap (g (src k n q r)) (val (nx WT (src k n q r) i)) 0) ∧
    (0 < nx WT (ref k n q) i ∧ nx WT (ref k n q) i ≤ TOP) ∧ nx WT (ref k n q) i =
    let e := ad k n q + i / 8; let F := field k n q e; let T (r : ℕ) := sm (GW WT q r) (g (src 6 n q r))
    if F 4 < 2 then mix8 4 (g (F 0)) (sg (F 6) (g (F 1))) else
    if F 4 < 6 then prodF PK (probe.X (GW WT)) (· < e) (row (4 + F 4 % 2) 3 (F 6) i) (F 0) (nb 3 (F 6 - 1)) else
    if F 4 = 6 then if i = 0 then 11529210648021958656 else OFF else
    up (F 7) (if F 4 = 7 then plus (mix8 7 (g (F 0)) (g (F 2))) (sg (F 6) (mix8 7 (g (F 1)) (g (F 3)))) else
      ∑ r ∈ range (qw q), T r / qw q + (∑ r ∈ range (qw q), T r % qw q) / qw q) := by
  obtain ⟨h1, h2, h3⟩ := (((fact% 12) q h.hq).2.2.2.2 n (Nat.lt_succ_of_le h.hn) k h.hk).resolve_left h.eq.1
  --> h1 : ad k n q + nb 3 n ≤ NX
  --> h2 : ∀ j < nb 3 n, xk (ad k n q + j) = k ∧ xn (ad k n q + j) = n ∧ xq (ad k n q + j) = q
  --> h3 : ∀ r < nsrc k q, (src k n q r + if 1 < k ∧ k < 6 then 0 else nb 3 n) ≤ ad k n q
  obtain ⟨a, b, c⟩ := h2 (i / 8) (by omega)
  --> a : xk (ad k n q + i / 8) = k;  b : xn (ad k n q + i / 8) = n;  c : xq (ad k n q + i / 8) = q
  rw [h.eq.2, nx.eq_1 WT (ad ..), if_neg h.eq.1]
  --> ⊢ ∃ g, … ∧ (0 < vc (probe.X (GW WT)) (ad k n q) i ∧ vc (probe.X (GW WT)) (ad k n q) i ≤ 18446735277616529408) ∧ vc (probe.X (GW WT)) (ad k n q) i = …
  refine ⟨fun a => if a = 0 then OFF else if a + i / 8 < ad k n q + i / 8 then vc (probe.X (GW WT)) a i else 0,
    or_iff_not_imp_left.2 fun l r hr => ?_, hW.X _ (by omega) _ (by omega), ?_⟩
  --> l : ¬(1 < k ∧ k < 6);  r : ℕ;  hr : r < nsrc k q
  --> ⊢ Ap ((fun a => if a = 0 then 9223367638808264704 else if a + i / 8 < ad k n q + i / 8 then vc (probe.X (GW WT)) a i else 0) (src k n q r)) … 0
  · have := h3 r hr
    --> this : (src k n q r + if 1 < k ∧ k < 6 then 0 else nb 3 n) ≤ ad k n q
    rw [if_neg l] at this
    --> this : src k n q r + nb 3 n ≤ ad k n q
    dsimp only
    --> ⊢ Ap (if src k n q r = 0 then 9223367638808264704 else if src k n q r + i / 8 < ad k n q + i / 8 then vc (probe.X (GW WT)) (src k n q r) i else 0) … 0
    rw [if_pos (c := _ < _) (by omega)]
    --> ⊢ Ap (if src k n q r = 0 then 9223367638808264704 else …) … 0
    refine .refl ?_; split; omega; /-> h✝ : ¬src k n q r = 0  ⊢ vc (probe.X (GW WT)) (src k n q r) i ≤ 18446735277616529408 -/ exact (hW.X _ (by omega) _ (by omega)).2
  rw [vc, probe.X, show XF _ = field k n q _ by unfold XF; rw [a, b, c], b, c]
  simp -zeta only [show field k n q (ad k n q + i / 8) 5 = i / 8 by simp [field]]
  simp only [Nat.div_add_mod]; rfl

lemma half_ok (hq : q < NQ) (hn : n ≤ H) (h : ref k n q < NX) (hk : k < 2) (hc : ∀ b < 2, dp q = dp (qx 0 q b) + 1) :
    (∀ b < 2, ref 6 n (qx 0 q b) < NX) ∧
    Sm n (vx WT k n q - (1 / 2 : ℝ) • (vx WT 6 n (qx 0 q 0) + (-1 : ℝ) ^ (k - qn q) • vx WT 6 n (qx 0 q 1))) (1 * lam 1 n) := by
  have c : ¬1 < k ∧ k ≠ 6 ∧ k < 6 ∧ k / 2 = 0 := by omega
  by_cases v : void k n q = 1
  --> v : void k n q = 1
  · have (b) (hb : b < 2) : void 6 n (qx 0 q b) = 1 := by simpa [void, c, hc b hb] using v
    exact ⟨fun b hb => by simpa [ref, v, this b hb] using h, .of (by simp [vx_void, v, this])⟩
  --> v : ¬void k n q = 1
  have L : Live k n q := ⟨hq, hn, h, v, by omega⟩
  refine ⟨fun b hb => by simpa [src, c] using L.src (r := b) (by rwa [nsrc, if_pos hk]), .of fun i hi => ?_⟩
  --> i : ℕ;  hi : i < 8 * nb 3 n
  --> ⊢ |(vx WT k n q - (1 / 2) • (vx WT 6 n (qx 0 q 0) + (-1) ^ (k - qn q) • vx WT 6 n (qx 0 q 1))) i| ≤ 1
  obtain ⟨g, h1, -, h3⟩ := entry hW L hi
  --> g : ℕ → ℕ
  --> h1 : 1 < k ∧ k < 6 ∨ ∀ r < nsrc k q, Ap (g (src k n q r)) (Numerics.val (nx WT (src k n q r) i)) 0
  simp +decide only [field, src, nsrc, c, hk, if_true, if_false, false_and, false_or, all_r2] at h1 h3
  --> h1 : Ap (g (ref 6 n (qx 0 q 0))) (Numerics.val (nx WT (ref 6 n (qx 0 q 0)) i)) 0 ∧ Ap (g (ref 6 n (qx 0 q 1))) (Numerics.val (nx WT (ref 6 n (qx 0 q 1)) i)) 0
  --> h3 : nx WT (ref k n q) i = mix8 4 (g (ref 6 n (qx 0 q 0))) (sg (k - qn q) (g (ref 6 n (qx 0 q 1))))
  rw [Pi.sub_apply, vx, h3]
  --> ⊢ |Numerics.val (mix8 4 (g (ref 6 n (qx 0 q 0))) (sg (k - qn q) (g (ref 6 n (qx 0 q 1))))) - ((1 / 2) • …) i| ≤ 1
  exact ((h1.1.mix8 (h1.2.sg (by omega))).mono (by simp [vx]; ring) (by simp)).2

lemma mat_ok (hq : q < NQ) (hn : n ≤ H) (h : ref (k + 2) n q < NX) (hk : k < 4 := by omega) : ref k (n - 1) q < NX ∧
    Sm n (vx WT (k + 2) n q - MV (4 + k % 2) 3 n (vx WT k (n - 1) q)) (nb 3 (n - 1) * lam 1 n) := by
  have c : 1 < k + 2 ∧ k + 2 < 6 ∧ k + 2 ≠ 6 ∧ k ≠ 6 := by omega
  by_cases v : void (k + 2) n q = 1
  --> v : void (k + 2) n q = 1
  · have : void k (n - 1) q = 1 := by simpa [void, c, Nat.sub_right_comm n 1, Nat.sub_sub _ (k / 2)] using v
    exact ⟨by simpa [ref, v, this] using h, .of (by simp [vx_void, v, this])⟩
  --> v : ¬void (k + 2) n q = 1
  have L : Live _ n q := ⟨hq, hn, h, v, by omega⟩
  --> L : Live (k + 2) n q
  have l : ref k (n - 1) q < NX := by simpa [src, c] using L.src (r := 0) (by simp [nsrc, c])
  have L' := Live.eq ⟨hq, by omega, l, by simpa [void, c, Nat.sub_right_comm n 1, Nat.sub_sub _ (k / 2)] using v, by omega⟩
  --> L' : ad k (n - 1) q ≠ 0 ∧ ref k (n - 1) q = ad k (n - 1) q
  refine ⟨l, .of fun i hi => ?_⟩
  --> i : ℕ;  hi : i < 8 * nb 3 n
  --> ⊢ |(vx WT (k + 2) n q - (MV (4 + k % 2) 3 n) (vx WT k (n - 1) q)) i| ≤ ↑(nb 3 (n - 1))
  obtain ⟨g, -, h2, h3⟩ := entry hW L hi
  --> g : ℕ → ℕ;  h2 : 0 < nx WT (ref (k + 2) n q) i ∧ nx WT (ref (k + 2) n q) i ≤ 18446735277616529408
  simp [field, src, nsrc, c] at h3
  --> h3 : nx WT (ref (k + 2) n q) i = prodF PK (probe.X (GW WT)) (fun x => x < ad (k + 2) n q + i / 8) (row (4 + k % 2) 3 n i) (ref k (n - 1) q) (nb 3 (n - 1))
  simpa only [Pi.sub_apply, MV_apply hi, vx, nx.eq_1 WT (ad ..), L', if_false, A, AN, coef] using (prod_ok h3 (nb_bd ..).1 h2.2).2

lemma pair_ok (hq : q < NQ) (hn : n ≤ H) (h0 : ref (2 * k + 2) n q < NX) (h1 : ref (2 * k + 1 + 2) n q < NX) (hk : k < 2)
    (a : Sm (n - 1) (vx WT (2 * k) (n - 1) q + (-1 : ℝ) ^ 0 • vx WT (2 * k + 1) (n - 1) q - x) e)
    (b : Sm (n - 1) (vx WT (2 * k) (n - 1) q + (-1 : ℝ) ^ 1 • vx WT (2 * k + 1) (n - 1) q - y) f) (d : ℕ) :
    Sm n (vx WT (2 * k + 2) n q + (-1 : ℝ) ^ d • vx WT (2 * k + 1 + 2) n q - (1 / 2 : ℝ) • (Nd d n x + Nd (d + 1) n y))
      ((e + f) / 2 + 2 * (nb 3 (n - 1) * lam 1 n)) := by
  refine ((((a.map d).add (b.map (d + 1))).smul (1 / 2)).add
    ((mat_ok hW hq hn h0).2.add ((mat_ok hW hq hn h1).2.smul ((-1) ^ d)))).conv ?_ (by simp; /-> ⊢ 2⁻¹ * (e + f) + (↑(nb 3 (n - 1)) * lam 1 n + ↑(nb 3 (n - 1)) * lam 1 n) ≤ (e + f) / 2 + 2 * (↑(nb 3 (n - 1)) * lam 1 n) -/ linarith)
  --> ⊢ (1 / 2) • ((Nd d n) (vx WT (2 * k) (n - 1) q + (-1) ^ 0 • vx WT (2 * k + 1) (n - 1) q - x) + (Nd (d + 1) n) (vx WT (2 * k) (n - 1) q + (-1) ^ 1 • vx WT (2 * k + 1) (n - 1) q - y)) + (vx WT (2 * k + 2) n q - (MV (4 + 2 * k % 2) 3 n) (vx WT (2 * k) (n - 1) q) + (-1) ^ d • (vx WT (2 * k + 1 + 2) n q - (MV (4 + (2 * k + 1) % 2) 3 n) (vx WT (2 * k + 1) (n - 1) q))) = … - …
  simp [Nd_eq hn]; module

def Done (WT : ℕ → ℕ → ℕ → ℕ → ℕ) (q : ℕ) : Prop :=
  ∀ n ≤ H, ref 6 n q < NX → Sm n (vx WT 6 n q - (scl 0 q * UNIT : ℝ) • Cl WT q (RA (dp q) n)) (probe.ER (GW WT) q n)

lemma z_ok (hq : q < NQ) (hn : n ≤ H) (h0 : ref (0 + 2) n (twin q) < NX) (h1 : ref (1 + 2) n (twin q) < NX)
    (hc : ∀ b < 2, Child 0 q b 1) (ih : ∀ p < q, Done WT p) (d : ℕ) :
    Sm n (vx WT 2 n (twin q) + (-1 : ℝ) ^ d • vx WT 3 n (twin q) -
      ∑ b ∈ range 2, (scl 0 (qx 0 q b) * UNIT / 2 : ℝ) • Nd (d + (b - qn q)) n (Cl WT (qx 0 q b) (RA (dp (qx 0 q b)) (n - 1))))
      ((probe.ER (GW WT) (qx 0 q 0) (n - 1) + probe.ER (GW WT) (qx 0 q 1) (n - 1)) / 2 + 2 * lam 1 (n - 1) + 2 * (nb 3 (n - 1) * lam 1 n)) := by
  obtain ⟨w, w1, w2, w3, -⟩ := (fact% 12) q hq
  --> w : twin q < NQ;  w1 : dp (twin q) = dp q;  w2 : qn (twin q) = qn q
  --> w3 : ∀ b < 2, qx 0 (twin q) b = qx 0 q b
  have m {k} (h hk) := half_ok (k := k) hW w (by omega) (mat_ok hW w hn h).1 hk fun b hb => by rw [w1, w3 b hb, (hc b hb).2.1]
  --> m : ∀ {k : ℕ}, ref (k + 2) n (twin q) < NX → k < 2 → (∀ b < 2, ref 6 (n - 1) (qx 0 (twin q) b) < NX) ∧ Sm (n - 1) (vx WT k (n - 1) (twin q) - (1 / 2) • (vx WT 6 (n - 1) (qx 0 (twin q) 0) + (-1) ^ (k - qn (twin q)) • vx WT 6 (n - 1) (qx 0 (twin q) 1))) (1 * lam 1 (n - 1))
  have i (b hb) := ih _ (hc b hb).1 _ (by omega) (w3 b hb ▸ (m h0 two_pos).1 b hb)
  --> i : ∀ b < 2, Sm (n - 1) (vx WT 6 (n - 1) (qx 0 q b) - (↑(scl 0 (qx 0 q b)) * 2305843009213693952) • Cl WT (qx 0 q b) (RA (dp (qx 0 q b)) (n - 1))) (probe.ER (GW WT) (qx 0 q b) (n - 1))
  have (c : ℕ) := (((m h0 two_pos).2.add ((m h1 one_lt_two).2.smul ((-1) ^ c))).add (((i 0 two_pos).smul ((1 + (-1) ^ c) / 2)).add
    ((i 1 one_lt_two).smul ((1 + (-1) ^ (c + (1 - qn q))) / 2)))).conv (y := vx WT 0 (n - 1) (twin q) + (-1 : ℝ) ^ c • vx WT 1 (n - 1) (twin q) -
      ∑ b ∈ range 2, ((1 + (-1) ^ (c + (b - qn q))) / 2 * scl 0 (qx 0 q b) * UNIT : ℝ) • Cl WT (qx 0 q b) (RA (dp (qx 0 q b)) (n - 1)))
      (by simp [w2, w3, sum_r2]; module) le_rfl
  refine (pair_ok (k := 0) hW w hn h0 h1 two_pos (this 0) (this 1) d).conv ?_ ?_ <;> cases qn q <;> simp [sum_r2]
  module; module; linarith; /-> ⊢ (lam 1 (n - 1) + lam 1 (n - 1) + … + (lam 1 (n - 1) + lam 1 (n - 1))) / 2 ≤ (probe.ER (GW WT) (qx 0 q 0) (n - 1) + probe.ER (GW WT) (qx 0 q 1) (n - 1)) / 2 + 2 * lam 1 (n - 1) -/ linarith

lemma vec_ok (hq : q < NQ) : Done WT q := by
  induction q using Nat.strong_induction_on with | _ q ih
  --> ih : ∀ m < q, m < NQ → Done WT m
  replace ih (p hp) := ih p hp (hp.trans hq)
  --> ih : ∀ p < q, Done WT p
  intro n hn h
  --> n : ℕ;  hn : n ≤ H;  h : ref 6 n q < NX
  --> ⊢ Sm n (vx WT 6 n q - (↑(scl 0 q) * 2305843009213693952) • Cl WT q (RA (dp q) n)) (probe.ER (GW WT) q n)
  rw [probe.ER]
  by_cases v : zero n (dp q) = 1
  --> v : zero n (dp q) = 1  ⊢ (long)
  · simp [v, vx_void (k := 6) v, RA_zero v, Cl_zero, Sm, ip]
  --> v : ¬zero n (dp q) = 1  ⊢ (long)
  have L : Live 6 n q := ⟨hq, hn, h, v, by omega⟩
  have E (i) := entry (i := i) hW L
  have S (r) := L.src (r := r)
  --> S : ∀ r < nsrc 6 q, src 6 n q r < NX  ⊢ (long)
  obtain ⟨k, h1, h2, h3⟩ | ⟨k, -, h2, h3⟩ | ⟨k, h1, h2, h3⟩ := kinds WT (ℕ → ℝ) two_pos hq <;>
    simp +decide only [field, src, nsrc, k, v, if_true, if_false, false_or] at E S ⊢
  --> k : qk 0 q = 0;  h1 : dp q = 0;  h2 : scl 0 q = 1;  h3 : ∀ (F : ℕ → ℕ → ℝ), Cl WT q F = F (qf q)
  --> E : ∀ i < 8 * nb 3 n, ∃ g, (∀ r < 4 * 0, Ap (g (ref 6 n (qx 0 q r))) (Numerics.val (nx WT (ref 6 n (qx 0 q r)) i)) 0) ∧ (0 < nx WT (ref 6 n q) i ∧ nx WT (ref 6 n q) i ≤ 18446735277616529408) ∧ nx WT (ref 6 n q) i = if i = 0 then 11529210648021958656 else 9223367638808264704
  --> S : ∀ r < 4 * 0, ref 6 n (qx 0 q r) < NX
  --> ⊢ Sm n (vx WT 6 n q - (↑(scl 0 q) * 2305843009213693952) • Cl WT q (RA (dp q) n)) 0
  · refine (Sm.of (e := 0) fun i hi => ?_).conv rfl (by simp)
    --> i : ℕ;  hi : i < 8 * nb 3 n
    --> ⊢ |(vx WT 6 n q - (↑(scl 0 q) * 2305843009213693952) • Cl WT q (RA (dp q) n)) i| ≤ 0
    obtain ⟨g, -, -, e⟩ := E i hi
    --> g : ℕ → ℕ;  e : nx WT (ref 6 n q) i = if i = 0 then 11529210648021958656 else 9223367638808264704
    rw [h1] at v
    --> v : ¬zero n 0 = 1
    cases i <;> norm_num [vx, e, h1, h2, h3, RA, v, ee, Numerics.val]
  --> k : qk 0 q = 1;  h2 : ∀ b < 2, Child 0 q b 1
  --> h3 : ∀ (F : ℕ → ℕ → ℝ), Cl WT q F = ∑ b ∈ range 2, (1 / 2) • Cl WT (qx 0 q b) fun z => F (qs q b + 2 * z)
  --> E : ∀ i < 8 * nb 3 n, ∃ g, (∀ r < 4 * 1, Ap (g (ref (2 + r) n (twin q))) (Numerics.val (nx WT (ref (2 + r) n (twin q)) i)) 0) ∧ (0 < nx WT (ref 6 n q) i ∧ nx WT (ref 6 n q) i ≤ 18446735277616529408) ∧ nx WT (ref 6 n q) i = up (qm 0 q) (plus (mix8 7 (g (ref (2 + 0) n (twin q))) (g (ref (2 + 2) n (twin q)))) (sg (qs q 0) (mix8 7 (g (ref (2 + 1) n (twin q))) (g (ref (2 + 3) n (twin q))))))
  --> S : ∀ r < 4 * 1, ref (2 + r) n (twin q) < NX  ⊢ (long)
  · have w := ((fact% 12) q hq).1
    --> w : twin q < NQ  ⊢ (long)
    let V (k) := vx WT k n (twin q)
    have a : Sm n (vx WT 6 n q - (qm 0 q / 8 : ℝ) • ((7 : ℝ) • V 2 + V 4 + (-1 : ℝ) ^ qs q 0 • ((7 : ℝ) • V 3 + V 5))) (qm 0 q * 2 * _) := .of fun i hi => by
      --> i : ℕ;  hi : i < 8 * nb 3 n
      --> ⊢ |(vx WT 6 n q - (↑(qm 0 q) / 8) • (7 • V 2 + V 4 + (-1) ^ qs q 0 • (7 • V 3 + V 5))) i| ≤ ↑(qm 0 q) * 2
      obtain ⟨g, a, b, e⟩ := E i hi
      --> g : ℕ → ℕ
      --> a : ∀ r < 4 * 1, Ap (g (ref (2 + r) n (twin q))) (Numerics.val (nx WT (ref (2 + r) n (twin q)) i)) 0
      --> b : 0 < nx WT (ref 6 n q) i ∧ nx WT (ref 6 n q) i ≤ 18446735277616529408
      --> e : nx WT (ref 6 n q) i = up (qm 0 q) (plus (mix8 7 (g (ref (2 + 0) n (twin q))) (g (ref (2 + 2) n (twin q)))) (sg (qs q 0) (mix8 7 (g (ref (2 + 1) n (twin q))) (g (ref (2 + 3) n (twin q))))))
      have x := abs_le.1 ((a 0 (by omega)).mix8 (w := 7) (a 2 (by omega))).2
      have y := abs_le.1 (((a 1 (by omega)).mix8 (w := 7) (a 3 (by omega))).sg (qs_lt q two_pos)).2
      rw [Pi.sub_apply, vx, e]; rw [e] at b
      --> b : 0 < up (qm 0 q) (plus (mix8 7 (g (ref (2 + 0) n (twin q))) (g (ref (2 + 2) n (twin q)))) (sg (qs q 0) (mix8 7 (g (ref (2 + 1) n (twin q))) (g (ref (2 + 3) n (twin q)))))) ∧ up (qm 0 q) (plus (mix8 7 (g (ref (2 + 0) n (twin q))) (g (ref (2 + 2) n (twin q)))) (sg (qs q 0) (mix8 7 (g (ref (2 + 1) n (twin q))) (g (ref (2 + 3) n (twin q)))))) ≤ 18446735277616529408
      --> ⊢ |Numerics.val (up (qm 0 q) (plus (mix8 7 (g (ref (2 + 0) n (twin q))) (g (ref (2 + 2) n (twin q)))) (sg (qs q 0) (mix8 7 (g (ref (2 + 1) n (twin q))) (g (ref (2 + 3) n (twin q))))))) - ((↑(qm 0 q) / 8) • …) i| ≤ ↑(qm 0 q) * 2
      rcases (qm 0 q).eq_zero_or_pos with z | z
      --> z : qm 0 q = 0
      · simp [z, up, Numerics.val]
      --> z : qm 0 q > 0
      simp only [Pi.smul_apply, smul_eq_mul, Pi.add_apply, div_mul_eq_mul_div, mul_div_assoc, V, vx]
      --> ⊢ |… - ↑(qm 0 q) * ((7 * Numerics.val (nx WT (ref 2 n (twin q)) i) + Numerics.val (nx WT (ref 4 n (twin q)) i) + (-1) ^ qs q 0 * (7 * Numerics.val (nx WT (ref 3 n (twin q)) i) + Numerics.val (nx WT (ref 5 n (twin q)) i))) / 8)| ≤ ↑(qm 0 q) * 2
      refine (Ap.up b ?_).2
      --> ⊢ |Numerics.val … - … / 8| ≤ 2
      rw [val_plus (Nat.pos_of_ne_zero fun h => by rw [h, up] at b; /-> b : 0 < 9223367638808264704 + qm 0 q * (0 - 9223367638808264704) - qm 0 q * (9223367638808264704 - 0) ∧ 9223367638808264704 + qm 0 q * (0 - 9223367638808264704) - qm 0 q * (9223367638808264704 - 0) ≤ 18446735277616529408;  h : plus (mix8 7 (g (ref (2 + 0) n (twin q))) (g (ref (2 + 2) n (twin q)))) (sg (qs q 0) (mix8 7 (g (ref (2 + 1) n (twin q))) (g (ref (2 + 3) n (twin q))))) = 0  ⊢ False -/ omega)]
      --> ⊢ |Numerics.val … + Numerics.val … - …| ≤ 2
      exact abs_le.2 ⟨by linarith, by linarith⟩
    --> a : Sm n (vx WT 6 n q - (↑(qm 0 q) / 8) • (7 • V 2 + V 4 + (-1) ^ qs q 0 • (7 • V 3 + V 5))) (↑(qm 0 q) * 2 * lam 1 n)
    --> ⊢ (long)
    have y := z_ok hW hq (by omega) (mat_ok (k := 2) hW w hn (S 2 (by omega))).1 (mat_ok (k := 3) hW w hn (S 3 (by omega))).1 h2 ih
    --> y : ∀ (d : ℕ), Sm (n - 1) (vx WT 2 (n - 1) (twin q) + (-1) ^ d • vx WT 3 (n - 1) (twin q) - ∑ b ∈ range 2, (↑(scl 0 (qx 0 q b)) * 2305843009213693952 / 2) • (Nd (d + (b - qn q)) (n - 1)) (Cl WT (qx 0 q b) (RA (dp (qx 0 q b)) (n - 1 - 1)))) ((probe.ER (GW WT) (qx 0 q 0) (n - 1 - 1) + probe.ER (GW WT) (qx 0 q 1) (n - 1 - 1)) / 2 + 2 * lam 1 (n - 1 - 1) + 2 * (↑(nb 3 (n - 1 - 1)) * lam 1 (n - 1)))
    --> ⊢ (long)
    refine (a.add ((((z_ok hW hq hn (S 0 (by omega)) (S 1 (by omega)) h2 ih (qs q 0)).smul (7 / 8)).add
      ((pair_ok (k := 1) hW w hn (S 2 (by omega)) (S 3 (by omega)) one_lt_two (y 0) (y 1) (qs q 0)).smul (1 / 8))).smul (qm 0 q))).conv ?_ ?_
    · have r (b) (hb : b < 2) : (scl 0 q : ℝ) • (Cl WT (qx 0 q b) fun z => RA (dp q) n (qs q b + 2 * z)) =
          (qm 0 q * scl 0 (qx 0 q b) : ℝ) • pass (fun n _ => Cl WT (qx 0 q b) (RA (dp (qx 0 q b)) n)) n (qs q b) := by
        simp only [(h2 b hb).2] at v ⊢
        --> v : ¬zero n (dp (qx 0 q b) + 1) = 1
        --> ⊢ (↑(qm 0 q * scl 0 (qx 0 q b)) • Cl WT (qx 0 q b) fun z => RA (dp (qx 0 q b) + 1) n (qs q b + 2 * z)) = …
        simp only [RA, v, if_false, pass, sum_r2, cat_div (qs_lt q hb), Nd, add_right_comm _ (2 * _), Nat.add_mul_mod_self_left,
          Cl_add, Cl_smul, Cl_map, Nat.cast_mul]
      --> r : ∀ b < 2, (↑(scl 0 q) • Cl WT (qx 0 q b) fun z => RA (dp q) n (qs q b + 2 * z)) = (↑(qm 0 q) * ↑(scl 0 (qx 0 q b))) • pass (fun n x => Cl WT (qx 0 q b) (RA (dp (qx 0 q b)) n)) n (qs q b)
      --> ⊢ (long)
      rw [mul_comm _ (UNIT : ℝ), mul_smul, h3, sum_r2 (fun _ => (1 / 2 : ℝ) • _), smul_add (scl 0 q : ℝ), smul_comm (scl 0 q : ℝ),
        smul_comm (scl 0 q : ℝ), r 0 two_pos, r 1 one_lt_two]
      simp [show qs q 1 = qs q 0 + (1 - qn q) by clear * -; grind [qs], pass, sum_r2, V, Nd_eq hn, @Nd_eq _ (n - 1) (by omega)]; module
    · norm_num [(h2 0 two_pos).1, (h2 1 one_lt_two).1]; linarith
  --> k : qk 0 q = 2;  h1 : 0 < qw q;  h2 : ∀ k < qw q, Child 0 q k 0
  --> h3 : ∀ (F : ℕ → ℕ → ℝ), Cl WT q F = ∑ k ∈ range (qw q), (wv (GW WT q k) / ↑(qw q)) • Cl WT (qx 0 q k) F
  --> E : ∀ i < 8 * nb 3 n, ∃ g, (∀ r < qw q, Ap (g (ref 6 n (qx 0 q r))) (Numerics.val (nx WT (ref 6 n (qx 0 q r)) i)) 0) ∧ (0 < nx WT (ref 6 n q) i ∧ nx WT (ref 6 n q) i ≤ 18446735277616529408) ∧ nx WT (ref 6 n q) i = up (qm 0 q) (∑ x ∈ range (qw q), sm (GW WT q x) (g (ref 6 n (qx 0 q x))) / qw q + (∑ x ∈ range (qw q), sm (GW WT q x) (g (ref 6 n (qx 0 q x))) % qw q) / qw q)
  --> S : ∀ r < qw q, ref 6 n (qx 0 q r) < NX
  --> ⊢ Sm n … (↑(qm 0 q) * ((∑ x ∈ range (qw q), |wv (GW WT q x)| * if qx 0 q x < q then probe.ER (GW WT) (qx 0 q x) n else 0) / ↑(qw q) + 2 * lam 1 n))
  · have a : Sm n (vx WT 6 n q - (qm 0 q / qw q : ℝ) • ∑ k ∈ range (qw q), wv (GW WT q k) • vx WT 6 n (qx 0 q k)) (qm 0 q * 2 * _) := .of fun i hi => by
      --> i : ℕ;  hi : i < 8 * nb 3 n
      --> ⊢ |(vx WT 6 n q - (↑(qm 0 q) / ↑(qw q)) • ∑ k ∈ range (qw q), wv (GW WT q k) • vx WT 6 n (qx 0 q k)) i| ≤ ↑(qm 0 q) * 2
      obtain ⟨g, a, b, e⟩ := E i hi
      --> g : ℕ → ℕ
      --> a : ∀ r < qw q, Ap (g (ref 6 n (qx 0 q r))) (Numerics.val (nx WT (ref 6 n (qx 0 q r)) i)) 0
      --> b : 0 < nx WT (ref 6 n q) i ∧ nx WT (ref 6 n q) i ≤ 18446735277616529408
      --> e : nx WT (ref 6 n q) i = up (qm 0 q) (∑ x ∈ range (qw q), sm (GW WT q x) (g (ref 6 n (qx 0 q x))) / qw q + (∑ x ∈ range (qw q), sm (GW WT q x) (g (ref 6 n (qx 0 q x))) % qw q) / qw q)
      rw [Pi.sub_apply, vx, e]; rw [e] at b
      --> b : 0 < up (qm 0 q) (∑ x ∈ range (qw q), sm (GW WT q x) (g (ref 6 n (qx 0 q x))) / qw q + (∑ x ∈ range (qw q), sm (GW WT q x) (g (ref 6 n (qx 0 q x))) % qw q) / qw q) ∧ up (qm 0 q) (∑ x ∈ range (qw q), sm (GW WT q x) (g (ref 6 n (qx 0 q x))) / qw q + (∑ x ∈ range (qw q), sm (GW WT q x) (g (ref 6 n (qx 0 q x))) % qw q) / qw q) ≤ 18446735277616529408
      --> ⊢ |Numerics.val (up (qm 0 q) (∑ x ∈ range (qw q), sm (GW WT q x) (g (ref 6 n (qx 0 q x))) / qw q + (∑ x ∈ range (qw q), sm (GW WT q x) (g (ref 6 n (qx 0 q x))) % qw q) / qw q)) - ((↑(qm 0 q) / ↑(qw q)) • …) i| ≤ ↑(qm 0 q) * 2
      exact ((Ap.up b (avg_near h1 fun k hk => (a k hk).sm (hW.le ..)).2).mono (by simp [vx]; ring) (by norm_num [h1.ne'])).2
    --> a : Sm n (vx WT 6 n q - (↑(qm 0 q) / ↑(qw q)) • ∑ k ∈ range (qw q), wv (GW WT q k) • vx WT 6 n (qx 0 q k)) (↑(qm 0 q) * 2 * lam 1 n)
    have s {x : ℕ → ℕ → ℝ} {e : ℕ → ℝ} {m} (h : ∀ k < m, Sm n (x k) (e k)) : Sm n (∑ k ∈ range m, x k) (∑ k ∈ range m, e k) := fun a l => by
      --> x : ℕ → ℕ → ℝ;  e : ℕ → ℝ;  m : ℕ;  h : ∀ k < m, Sm n (x k) (e k);  a : ℕ → ℝ;  l : Fn n a
      --> ⊢ |ip 3 n a (∑ k ∈ range m, x k)| ≤ ∑ k ∈ range m, e k
      grw [← sum_le (h · · a l), ← abs_sum_le_sum_abs]; /-> ⊢ |ip 3 n a (∑ k ∈ range m, x k)| ≤ |∑ i ∈ range m, ip 3 n a (x i)| -/ simp [ip, mul_sum, sum_comm (s := range m)]
    refine (a.add ((s fun k hk => (ih _ (h2 k hk).1 n hn (S k hk)).smul (wv (GW WT q k))).smul (qm 0 q / qw q))).conv ?_ ?_
    --> ⊢ vx WT 6 n q - (↑(qm 0 q) / ↑(qw q)) • ∑ k ∈ range (qw q), wv (GW WT q k) • vx WT 6 n (qx 0 q k) + (↑(qm 0 q) / ↑(qw q)) • ∑ k ∈ range (qw q), wv (GW WT q k) • (vx WT 6 n (qx 0 q k) - (↑(scl 0 (qx 0 q k)) * 2305843009213693952) • Cl WT (qx 0 q k) (RA (dp (qx 0 q k)) n)) = vx WT 6 n q - …
    · simp only [smul_sub, sum_sub_distrib, sub_add_sub_cancel, h3, smul_sum]
      --> ⊢ vx WT 6 n q - ∑ x ∈ range (qw q), (↑(qm 0 q) / ↑(qw q)) • wv (GW WT q x) • (↑(scl 0 (qx 0 q x)) * 2305843009213693952) • Cl WT (qx 0 q x) (RA (dp (qx 0 q x)) n) = vx WT 6 n q - ∑ x ∈ range (qw q), (↑(scl 0 q) * 2305843009213693952) • (wv (GW WT q x) / ↑(qw q)) • Cl WT (qx 0 q x) (RA (dp q) n)
      exact congrArg _ (sum_eq fun k hk => by simp only [(h2 k hk).2, add_zero]; push_cast; /-> k : ℕ;  hk : k < qw q  ⊢ (↑(qm 0 q) / ↑(qw q)) • wv (GW WT q k) • (↑(scl 0 (qx 0 q k)) * 2305843009213693952) • Cl WT (qx 0 q k) (RA (dp (qx 0 q k)) n) = (↑(qm 0 q) * ↑(scl 0 (qx 0 q k)) * 2305843009213693952) • (wv (GW WT q k) / ↑(qw q)) • Cl WT (qx 0 q k) (RA (dp (qx 0 q k)) n) -/ module)
    --> ⊢ ↑(qm 0 q) * 2 * lam 1 n + |↑(qm 0 q) / ↑(qw q)| * ∑ k ∈ range (qw q), |wv (GW WT q k)| * probe.ER (GW WT) (qx 0 q k) n ≤ ↑(qm 0 q) * …
    · simp +contextual [fun k hk => (h2 k (mem_range.1 hk)).1, abs_div]; /-> ⊢ ↑(qm 0 q) * 2 * lam 1 n + ↑(qm 0 q) / ↑(qw q) * … ≤ ↑(qm 0 q) * ((∑ x ∈ range (qw q), |wv (GW WT q x)| * probe.ER (GW WT) (qx 0 q x) n) / ↑(qw q) + 2 * lam 1 n) -/ exact le_of_eq (by ring)

end Ins

end
end

section -- U.Dec


/-! The cross entropy of the decoder bounds the ambiguity, and is computed by a linear automaton. -/
noncomputable section
namespace Ins
open Finset Real Numerics
variable [FF]

def bit (n : ℕ) : Bool := n % 2 = 1

lemma bit_cat (d : Bool) (z : ℕ) : bit (d.toNat + 2 * z) = d := by cases d <;> simp [bit]

def ell (n c z : ℕ) (r : Bool) (a : ℕ) : W → ℝ
  | [] => wv (loss c a)
  | b :: y => if kind c = 0 then ell n (succ c 0 (r ^^ b).toNat) z r a y else if kind c = 1 ∧ n ≠ 0 then
    hz n / ONE * wv (loss c a) + (1 - hz n / ONE) * ell (n - 1) (succ c (z % 2) (r ^^ bit z ^^ b).toNat) (z / 2) (r ^^ bit z) a y
    else wv (loss c a)

def Adm (l : ℕ → ℝ) : Prop := (∀ a, l a ≤ 1) ∧
  ∀ α β, 0 ≤ α → 0 ≤ β → ent α β ≤ α * (CL / 2 * (l 0 + 1) + 3e-10) + β * (CL / 2 * (l 1 + 1) + 3e-10)

lemma loss_adm (c : ℕ) : Adm fun a => wv (loss c a) := by
  refine ⟨fun a => le_of_abs_le (wv_le (min_le_right _ _)), fun α β h1 h2 => ?_⟩
  --> α β : ℝ;  h1 : 0 ≤ α;  h2 : 0 ≤ β
  --> ⊢ ent α β ≤ α * (CL / 2 * ((fun a => wv (loss c a)) 0 + 1) + 3e-10) + β * (CL / 2 * ((fun a => wv (loss c a)) 1 + 1) + 3e-10)
  have : ∑ a ∈ range 2, exp (-(CL * (loss c a / ONE) + 3e-10)) ≤ 1 := (fact% 13) _ (by omega)
  rw [sum_r2] at this
  --> this : rexp (-(CL * (↑(loss c 0) / 4294967296) + 3e-10)) + rexp (-(CL * (↑(loss c 1) / 4294967296) + 3e-10)) ≤ 1
  grw [ent_le_log h1 h2 (exp_pos _) (exp_pos _) this, log_exp, log_exp]; simp only [wv]; /-> ⊢ -α * -(CL * (↑(loss c 0) / 4294967296) + 3e-10) - β * -(CL * (↑(loss c 1) / 4294967296) + 3e-10) ≤ α * (CL / 2 * (↑(loss c 0) / 2147483648 - 1 + 1) + 3e-10) + β * (CL / 2 * (↑(loss c 1) / 2147483648 - 1 + 1) + 3e-10) -/ linarith

lemma hz_le (n : ℕ) : hz n ≤ ONE := min_le_right _ _
lemma hz_rest (n : ℕ) : 0 ≤ (1 - hz n / ONE : ℝ) := by have := hz_le n; rify at this; /-> this : ↑(hz n) ≤ 4294967296 -/ linarith

lemma ell_adm (n c z : ℕ) (r : Bool) (y : W) : Adm fun a => ell n c z r a y := by
  induction y generalizing n c z r with
  --> ⊢ Adm fun a => ell n c z r a []
  | nil => exact loss_adm c
  | cons b y ih =>
    --> b : Bool;  y : List Bool;  ih : ∀ (n c z : ℕ) (r : Bool), Adm fun a => ell n c z r a y
    --> ⊢ Adm fun a => ell n c z r a (b :: y)
    have {l m : ℕ → ℝ} (h : Adm l) (k : Adm m) : Adm fun a => hz n / ONE * l a + (1 - hz n / ONE) * m a := by
      have := hz_rest n
      --> this : 0 ≤ 1 - ↑(hz n) / 4294967296
      exact ⟨fun a => by linear_combination hz n / ONE * h.1 a + (1 - hz n / ONE) * k.1 a,
        fun α β h1 h2 => by linear_combination hz n / ONE * h.2 α β h1 h2 + (1 - hz n / ONE) * k.2 α β h1 h2⟩
    simp only [ell]
    --> ⊢ Adm fun a => if kind c = 0 then ell n (succ c 0 (r ^^ b).toNat) z r a y else if kind c = 1 ∧ n ≠ 0 then ↑(hz n) / 4294967296 * wv (loss c a) + (1 - ↑(hz n) / 4294967296) * ell (n - 1) (succ c (z % 2) (r ^^ bit z ^^ b).toNat) (z / 2) (r ^^ bit z) a y else wv (loss c a)
    split_ifs
    --> h✝ : kind c = 0  ⊢ Adm fun a => ell n (succ c 0 (r ^^ b).toNat) z r a y
    exacts [ih .., this (loss_adm c) (ih ..), loss_adm c]

def pend : ℕ → ℕ → Bool → W → W
  | 0, _, _, x => x
  | k + 1, w, r, x => pend k (w / 2) (r ^^ bit w) (r :: x)

lemma pend_succ (k w : ℕ) (r : Bool) (x : W) : pend (k + 1) w r x = (r ^^ bit (parity k w)) :: pend k w r x := by
  induction k generalizing w r x with
  --> ⊢ pend (0 + 1) w r x = (r ^^ bit (parity 0 w)) :: pend 0 w r x
  | zero => rw [parity, pc]; /-> ⊢ pend (0 + 1) w r x = (r ^^ bit ((if w % pow2 0 = 0 then 0 else pc (w % pow2 0 / 2) + w % pow2 0 % 2) % 2)) :: pend 0 w r x -/ simp [pend, bit, pow2, Nat.mod_one]
  | succ k ih =>
    --> ih : ∀ (w : ℕ) (r : Bool) (x : W), pend (k + 1) w r x = (r ^^ bit (parity k w)) :: pend k w r x
    --> ⊢ pend (k + 1 + 1) w r x = (r ^^ bit (parity (k + 1) w)) :: pend (k + 1) w r x
    have (x : ℕ) : pc x = pc (x / 2) + x % 2 := by rw [pc]; split; (rw [pc]; simp [*]); /-> h✝ : ¬x = 0  ⊢ pc (x / 2) + x % 2 = pc (x / 2) + x % 2 -/ rfl
    rw [pend, ih, parity.eq_1 (k + 1), this]; simp [pend, bit, parity, pow2, mod_succ, cat_div (w.mod_lt two_pos)]; clear this; /-> ⊢ (decide (w % 2 = 1) != decide (pc (w / 2 % 2 ^ k) % 2 = 1)) = decide ((pc (w / 2 % 2 ^ k) + w) % 2 = 1) -/ grind

lemma pend_agree {k v w : ℕ} (h : v % 2 ^ (k - 1) = w % 2 ^ (k - 1)) : pend k v = pend k w := by
  induction k generalizing v w with
  --> h : v % 2 ^ (0 - 1) = w % 2 ^ (0 - 1)  ⊢ pend 0 v = pend 0 w
  | zero => rfl
  | succ k ih =>
    --> ih : ∀ {v w : ℕ}, v % 2 ^ (k - 1) = w % 2 ^ (k - 1) → pend k v = pend k w
    --> h : v % 2 ^ (k + 1 - 1) = w % 2 ^ (k + 1 - 1)  ⊢ pend (k + 1) v = pend (k + 1) w
    rcases k with _ | k
    --> ih : ∀ {v w : ℕ}, v % 2 ^ (0 - 1) = w % 2 ^ (0 - 1) → pend 0 v = pend 0 w
    --> h : v % 2 ^ (0 + 1 - 1) = w % 2 ^ (0 + 1 - 1)  ⊢ pend (0 + 1) v = pend (0 + 1) w
    · rfl
    --> ih : ∀ {v w : ℕ}, v % 2 ^ (k + 1 - 1) = w % 2 ^ (k + 1 - 1) → pend (k + 1) v = pend (k + 1) w
    --> h : v % 2 ^ (k + 1 + 1 - 1) = w % 2 ^ (k + 1 + 1 - 1)  ⊢ pend (k + 1 + 1) v = pend (k + 1 + 1) w
    simp only [Nat.add_sub_cancel, mod_succ] at h ih
    --> h : v % 2 + 2 * (v / 2 % 2 ^ k) = w % 2 + 2 * (w / 2 % 2 ^ k)
    --> ih : ∀ {v w : ℕ}, v % 2 ^ k = w % 2 ^ k → pend (k + 1) v = pend (k + 1) w
    ext : 2; rw [pend, ih (w := w / 2) (by omega), bit, show v % 2 = w % 2 by omega]; /-> x✝¹ : Bool;  x✝ : W  ⊢ pend (k + 1) (w / 2) (x✝¹ ^^ decide (w % 2 = 1)) (x✝¹ :: x✝) = pend (k + 1 + 1) w x✝¹ x✝ -/ rfl

def Hd (m w : ℕ) (r : Bool) (x : W) (f : W → ℝ) : ℝ :=
  Ex (pend (m / 2) w r (integ r x)) fun y => if m % 2 = 1 then 1 / 2 * (f (false :: y) + f (true :: y)) else f y

lemma Hd_mean (m w : ℕ) (r : Bool) (x : W) : Mean (Hd m w r x) := by
  have h := Ex_mean (pend (m / 2) w r (integ r x))
  --> h : Mean (Ex (pend (m / 2) w r (integ r x)))
  unfold Hd
  --> ⊢ Mean fun f => Ex (pend (m / 2) w r (integ r x)) fun y => if m % 2 = 1 then 1 / 2 * (f (false :: y) + f (true :: y)) else f y
  split
  --> h✝ : m % 2 = 1
  --> ⊢ Mean fun f => Ex (pend (m / 2) w r (integ r x)) fun y => 1 / 2 * (f (false :: y) + f (true :: y))
  · refine ⟨fun _ _ => ?_, fun _ _ => ?_, fun _ => ?_, fun k => h.mono fun y => by grw [k, k]⟩ <;>
      simp only [h.add, h.mul, h.const] <;> ring
  --> h✝ : ¬m % 2 = 1  ⊢ Mean fun f => Ex (pend (m / 2) w r (integ r x)) fun y => f y
  · exact h

def two (w : ℕ) (f : ℕ → ℝ) : ℝ := odds w / 8 * f 0 + (1 - odds w / 8) * f 1

lemma odds_le (w : ℕ) : odds w ≤ 8 := by unfold odds; /-> ⊢ 7 - 3 * (w / 4 % 2) ≤ 8 -/ omega

lemma Hd_emit {m t : ℕ} (h : 0 < m) (ht : t / 4 % 2 = m % 2) (w : ℕ) (r : Bool) (x : W) (f : W → ℝ) :
    Hd m w r x f = two t fun k => Hd (after m k) w r x fun y => f ((r ^^ bit (emit m w k)) :: y) := by
  simp only [two, odds, ht, Hd, after, emit]
  rcases m.mod_two_eq_zero_or_one with e | e
  --> e : m % 2 = 0  ⊢ (long)
  · obtain ⟨k, rfl⟩ : ∃ k, m = 2 * k + 2 := ⟨m / 2 - 1, by omega⟩
    norm_num [pend_succ, Ex, (Ex_mean _).mul, (Ex_mean _).add, Nat.mul_add_div]; /-> ⊢ 1 / 16 * ((Ex (pend k w r (integ r x)) fun y => f ((r ^^ bit (parity k w)) :: false :: y)) + Ex (pend k w r (integ r x)) fun y => f ((r ^^ bit (parity k w)) :: true :: y)) = 1 / 8 * (1 / 2 * ((Ex (pend k w r (integ r x)) fun y => f ((r ^^ bit (parity k w)) :: false :: y)) + Ex (pend k w r (integ r x)) fun y => f ((r ^^ bit (parity k w)) :: true :: y))) -/ ring
  --> e : m % 2 = 1  ⊢ (long)
  · cases r <;> norm_num [e, show (m - 1) / 2 = m / 2 ∧ (m - 1) % 2 = 0 by omega, bit, (Ex_mean _).mul, (Ex_mean _).add] <;> ring

lemma Hd_read (m w : ℕ) (r d : Bool) (x : W) : Hd m w r (d :: x) = Hd (m + 2) (d.toNat + 2 * w) (r ^^ d) x := by
  ext f; /-> f : W → ℝ  ⊢ Hd m w r (d :: x) f = Hd (m + 2) (d.toNat + 2 * w) (r ^^ d) x f -/ simp [Hd, pend, bit_cat, cat_div d.toNat_lt, integ]

def VG (t : ℕ → ℕ) (p : ℕ → ℕ → ℕ) (n g i z : ℕ) : ℝ :=
  let s := 128 * base g + i
  if t (2 * s) % 4 = 0 then two (t (2 * s)) fun k => if _ : p (t (2 * s) / 8) k < i then VG t p n g (i - 1 - p (t (2 * s) / 8) k) z else 1
  else if _ : t (2 * s) % 4 = 1 ∧ n ≠ 0 then hz n / ONE * wv (beta s) + (1 - hz n / ONE) *
    two (t (2 * s + z % 2)) fun k => VG t p (n - 1) (nxg g (z % 2)) (p (t (2 * s + z % 2) / 8) k) (z / 2)
  else wv (beta s)
termination_by (n, i)
decreasing_by
  --> ⊢ Prod.Lex (fun a₁ a₂ => a₁ < a₂) (fun a₁ a₂ => a₁ < a₂) (n, i - 1 - p (t (2 * (128 * base g + i)) / 8) k) (n, i)
  · exact .right _ (Nat.sub_one_sub_lt_of_lt ‹_ < i›)
  --> ⊢ Prod.Lex (fun a₁ a₂ => a₁ < a₂) (fun a₁ a₂ => a₁ < a₂) (n - 1, p (t (2 * (128 * base g + i) + z % 2) / 8) k) (n, i)
  · exact .left _ _ (Nat.sub_one_lt ‹_ ∧ _›.2)

notation "VV" => VG tr half

def height (s : ℕ) : ℕ := lab s % 64 / 2

def cross (n s z : ℕ) (r : Bool) (x : W) : ℝ := Hd (height s) (win (lab s / 64)) r x (ell n (lab s / 64) z r (lab s % 2))

lemma ell_stop {n c : ℕ} (h0 : kind c ≠ 0) (h1 : ¬(kind c = 1 ∧ n ≠ 0)) (z a m w : ℕ) (r : Bool) (x : W) :
    Hd m w r x (ell n c z r a) = wv (loss c a) :=
  .trans (congrArg _ (by ext (_ | _) <;> simp only [ell, h0, h1, if_false])) ((Hd_mean ..).const _)

def Edges (s d w g N : ℕ) (T : ℕ → ℕ) : Prop :=
  w / 4 % 2 = nhid (lab s) % 2 ∧ ∀ k < 2, half (w / 8) k < N ∧ edge (lab s) d k (lab (128 * base g + T (half (w / 8) k))) = 1

lemma state_ok {g i : ℕ} (hg : g < 32 * H + 64) (hi : i < size g) : let s := 128 * base g + i
    tr (2 * s) % 4 = kind (lab s / 64) ∧ (tr (2 * s) % 4 = 0 → Edges s 0 (tr (2 * s)) g i (i - 1 - ·)) ∧
    (tr (2 * s) % 4 = 1 → ∀ d < 2, Edges s d (tr (2 * s + d)) (nxg g d) (size (nxg g d)) (·) ∧ nxg g d < 32 * H + 64) := by
  obtain ⟨h1, h2, h3⟩ := is_one.1 ((fact% 14).1 g hg i hi)
  --> h1 : tr (2 * (128 * base g + i)) % 4 = kind (lab (128 * base g + i) / 64)
  --> h2 : kind (lab (128 * base g + i) / 64) ≠ 0 ∨ (fun d w h n => if w / 4 % 2 = nhid (lab (128 * base g + i)) % 2 ∧ ∀ k < 2, half (w / 8) k < n ∧ edge (lab (128 * base g + i)) d k (lab (128 * base h + if kind (lab (128 * base g + i) / 64) = 0 then i - 1 - half (w / 8) k else half (w / 8) k)) = 1 then 1 else 0) 0 (tr (2 * (128 * base g + i))) g i = 1
  --> h3 : kind (lab (128 * base g + i) / 64) ≠ 1 ∨ ∀ d < 2, (fun d w h n => if w / 4 % 2 = nhid (lab (128 * base g + i)) % 2 ∧ ∀ k < 2, half (w / 8) k < n ∧ edge (lab (128 * base g + i)) d k (lab (128 * base h + if kind (lab (128 * base g + i) / 64) = 0 then i - 1 - half (w / 8) k else half (w / 8) k)) = 1 then 1 else 0) d (tr (2 * (128 * base g + i) + d)) (nxg g d) (size (nxg g d)) = 1 ∧ nxg g d < 32 * H + 64
  refine ⟨h1, fun h => ?_, fun h => ?_⟩ <;> simp +decide only [← h1, h, is_one, false_or, if_true, if_false] at h2 h3 <;> assumption

lemma edges_ok {s d w g N n z : ℕ} {T : ℕ → ℕ} {r : Bool} {x : W} (h : Edges s d w g N T) {f : W → ℝ} {V : ℕ → ℝ} (α : ℝ) {β : ℝ} (hβ : 0 ≤ β)
    (hf : ∀ b y, f (b :: y) = α + β * ell n (succ (lab s / 64) d (r ^^ b).toNat) z r (lab s % 2) y)
    (hV : ∀ i < N, cross n (128 * base g + T i) z r x ≤ V i) :
    Hd (nhid (lab s)) (nwin (lab s / 64) d) r x f ≤ α + β * two w fun k => V (half (w / 8) k) := by
  obtain ⟨h1, h2⟩ := h
  --> h1 : w / 4 % 2 = nhid (lab s) % 2
  --> h2 : ∀ k < 2, half (w / 8) k < N ∧ edge (lab s) d k (lab (128 * base g + T (half (w / 8) k))) = 1
  rw [Hd_emit (Nat.zero_lt_of_lt (is_one.1 (h2 0 two_pos).2).1) h1]
  --> ⊢ (two w fun k => Hd (after (nhid (lab s)) k) (nwin (lab s / 64) d) r x fun y => f ((r ^^ bit (emit (nhid (lab s)) (nwin (lab s / 64) d) k)) :: y)) ≤ …
  have {w : ℕ} {F G : ℕ → ℝ} (h : ∀ k < 2, F k ≤ α + β * G k) : two w F ≤ α + β * two w G := by
    have := odds_le w; rify at this
    --> this : ↑(odds w) ≤ 8
    grw [two, two, h 0 two_pos, h 1 one_lt_two] <;> linarith
  refine this fun k hk => ?_
  --> k : ℕ;  hk : k < 2
  --> ⊢ (Hd (after (nhid (lab s)) k) (nwin (lab s / 64) d) r x …) ≤ α + β * V (half (w / 8) k)
  have e (m w : ℕ) : (r ^^ (r ^^ bit (emit m w k))).toNat = emit m w k := by
    have : emit m w k < 2 := by rw [emit, parity]; /-> ⊢ (if m % 2 = 1 then k else pc (w % pow2 (m / 2 - 1)) % 2) < 2 -/ grind
    interval_cases emit m w k <;> simp [bit]
  simp only [hf, e, (Hd_mean ..).add, (Hd_mean ..).const, (Hd_mean ..).mul]
  --> ⊢ α + β * Hd (after (nhid (lab s)) k) (nwin (lab s / 64) d) r x (ell n (succ (lab s / 64) d …) z r (lab s % 2)) ≤ α + β * V (half (w / 8) k)
  grw [← hV _ (h2 k hk).1]
  --> ⊢ … ≤ α + β * cross n (128 * base g + T (half (w / 8) k)) z r x
  gcongr
  --> ⊢ Hd (after (nhid (lab s)) k) (nwin (lab s / 64) d) r x (ell n (succ (lab s / 64) d (emit (nhid (lab s)) (nwin (lab s / 64) d) k)) z r (lab s % 2)) ≤ cross n (128 * base g + T (half (w / 8) k)) z r x
  have h3 := (is_one.1 (h2 k hk).2).2
  generalize 128 * base g + _ = t, succ _ _ _ = c, after _ _ = m, lab s % 2 = a at h3 ⊢
  --> t c m a : ℕ
  --> h3 : lab t / 64 = c ∧ lab t % 2 = a ∧ (kind (lab t / 64) > 1 ∨ lab t % 64 / 2 = m ∧ agree (lab t % 64 / 2) (lab t / 64) (nwin (lab s / 64) d) = 1) ∨ kind (lab t / 64) > 1 ∧ loss (lab t / 64) (lab t % 2) = 4294967296
  --> ⊢ Hd m (nwin (lab s / 64) d) r x (ell n c z r a) ≤ cross n t z r x
  rcases h3 with h3 | ⟨h3, h4⟩
  swap
  --> h3 : kind (lab t / 64) > 1;  h4 : loss (lab t / 64) (lab t % 2) = 4294967296
  · rw [cross, @ell_stop _ n (lab t / 64) (by omega) (by omega), h4]
    --> ⊢ Hd m (nwin (lab s / 64) d) r x (ell n c z r a) ≤ wv 4294967296
    exact ((Hd_mean ..).mono fun _ => (ell_adm ..).1 _).trans (by norm_num [(Hd_mean ..).const, wv])
  --> h3 : lab t / 64 = c ∧ lab t % 2 = a ∧ (kind (lab t / 64) > 1 ∨ lab t % 64 / 2 = m ∧ agree (lab t % 64 / 2) (lab t / 64) (nwin (lab s / 64) d) = 1)
  obtain ⟨rfl, rfl, h4 | ⟨rfl, h4⟩⟩ := h3
  --> h4 : kind (lab t / 64) > 1
  --> ⊢ Hd m (nwin (lab s / 64) d) r x (ell n (lab t / 64) z r (lab t % 2)) ≤ cross n t z r x
  · rw [cross, ell_stop, ell_stop] <;> omega
  --> h4 : agree (lab t % 64 / 2) (lab t / 64) (nwin (lab s / 64) d) = 1
  --> ⊢ Hd (lab t % 64 / 2) (nwin (lab s / 64) d) r x (ell n (lab t / 64) z r (lab t % 2)) ≤ cross n t z r x
  · rw [Hd, ← pend_agree (is_one.1 h4)]; /-> ⊢ (Ex (pend (lab t % 64 / 2 / 2) (win (lab t / 64)) r (integ r x)) fun y => if lab t % 64 / 2 % 2 = 1 then 1 / 2 * (ell n (lab t / 64) z r (lab t % 2) (false :: y) + ell n (lab t / 64) z r (lab t % 2) (true :: y)) else ell n (lab t / 64) z r (lab t % 2) y) ≤ cross n t z r x -/ rfl

lemma cross_le {n g i z : ℕ} {x : W} (r : Bool) (hg : g < 32 * H + 64) (hi : i < size g) (hx : Pfx n x z) :
    cross n (128 * base g + i) z r x ≤ VV n g i z := by
  obtain ⟨h1, h2, h3⟩ := state_ok hg hi
  --> h1 : tr (2 * (128 * base g + i)) % 4 = kind (lab (128 * base g + i) / 64)
  --> h2 : tr (2 * (128 * base g + i)) % 4 = 0 → Edges (128 * base g + i) 0 (tr (2 * (128 * base g + i))) g i fun x => i - 1 - x
  --> h3 : tr (2 * (128 * base g + i)) % 4 = 1 → ∀ d < 2, (Edges (128 * base g + i) d (tr (2 * (128 * base g + i) + d)) (nxg g d) (size (nxg g d)) fun x => x) ∧ nxg g d < 32 * H + 64
  rw [VG]
  generalize 128 * base g + i = s at *
  --> s : ℕ;  h1 : tr (2 * s) % 4 = kind (lab s / 64)
  --> h2 : tr (2 * s) % 4 = 0 → Edges s 0 (tr (2 * s)) g i fun x => i - 1 - x
  --> h3 : tr (2 * s) % 4 = 1 → ∀ d < 2, (Edges s d (tr (2 * s + d)) (nxg g d) (size (nxg g d)) fun x => x) ∧ nxg g d < 32 * H + 64
  --> ⊢ cross n s z r x ≤ if tr (2 * s) % 4 = 0 then two (tr (2 * s)) fun k => if x : half (tr (2 * s) / 8) k < i then VV n g (i - 1 - half (tr (2 * s) / 8) k) z else 1 else if x : tr (2 * s) % 4 = 1 ∧ n ≠ 0 then ↑(hz n) / 4294967296 * wv (beta s) + (1 - ↑(hz n) / 4294967296) * two (tr (2 * s + z % 2)) fun k => VV (n - 1) (nxg g (z % 2)) (half (tr (2 * s + z % 2) / 8) k) (z / 2) else wv (beta s)
  split_ifs with k0 k1
  --> k0 : tr (2 * s) % 4 = 0  ⊢ cross n s z r x ≤ …
  · have := edges_ok (h2 k0) (f := ell n (lab s / 64) z r (lab s % 2)) (V := fun j => if _ : j < i then VV n g (i - 1 - j) z else 1)
      (n := n) (z := z) (r := r) (x := x) 0 zero_le_one (by simp [ell, ← h1, k0])
      fun j hj => (cross_le r hg (by omega) hx).trans (by simp [hj])
    --> this : Hd (nhid (lab s)) (nwin (lab s / 64) 0) r x (ell n (lab s / 64) z r (lab s % 2)) ≤ 0 + 1 * two (tr (2 * s)) fun k => if x : half (tr (2 * s) / 8) k < i then VV n g (i - 1 - half (tr (2 * s) / 8) k) z else 1
    simpa [nhid, nwin, ← h1, k0, cross, height] using this
  --> k0 : ¬tr (2 * s) % 4 = 0;  k1 : tr (2 * s) % 4 = 1 ∧ n ≠ 0  ⊢ cross n s z r x ≤ …
  · have ih (m) (hm : m < n) {g i z x} := @cross_le m g i z x
    --> ih : ∀ m < n, ∀ {g i z : ℕ} {x : W} (r : Bool), g < 32 * H + 64 → i < size g → Pfx m x z → cross m (128 * base g + i) z r x ≤ VV m g i z
    rcases hx with _ | @⟨n, x, z, d, hx⟩
    --> k1 : tr (2 * s) % 4 = 1 ∧ 0 ≠ 0
    --> ih : ∀ m < 0, ∀ {g i z : ℕ} {x : W} (r : Bool), g < 32 * H + 64 → i < size g → Pfx m x z → cross m (128 * base g + i) z r x ≤ VV m g i z
    --> ⊢ cross 0 s z r x ≤ ↑(hz 0) / 4294967296 * wv (beta s) + (1 - ↑(hz 0) / 4294967296) * two (tr (2 * s + z % 2)) fun k => VV (0 - 1) (nxg g (z % 2)) (half (tr (2 * s + z % 2) / 8) k) (z / 2)
    · omega
    --> d : Bool;  k1 : tr (2 * s) % 4 = 1 ∧ n + 1 ≠ 0;  ih : ∀ m < n + 1, …
    --> ⊢ cross (n + 1) s (d.toNat + 2 * z) r (d :: x) ≤ ↑(hz (n + 1)) / 4294967296 * wv (beta s) + (1 - ↑(hz (n + 1)) / 4294967296) * two (tr (2 * s + (d.toNat + 2 * z) % 2)) fun k => VV (n + 1 - 1) (nxg g ((d.toNat + 2 * z) % 2)) (half (tr (2 * s + (d.toNat + 2 * z) % 2) / 8) k) ((d.toNat + 2 * z) / 2)
    have hd := d.toNat_lt
    --> hd : d.toNat < 2
    rw [cat_mod hd, cat_div hd, cross, Hd_read]
    --> ⊢ Hd (height s + 2) (d.toNat + 2 * win (lab s / 64)) (r ^^ d) x (ell (n + 1) (lab s / 64) (d.toNat + 2 * z) r (lab s % 2)) ≤ … + (1 - ↑(hz (n + 1)) / 4294967296) * two (tr (2 * s + d.toNat)) fun k => VV (n + 1 - 1) (nxg g d.toNat) (half (tr (2 * s + d.toNat) / 8) k) z
    refine le_of_eq_of_le (congrFun ?_ _) (edges_ok (h3 k1.1 _ hd).1 _ (hz_rest _) (fun b y => ?_)
      fun j hj => ih n (by omega) (r ^^ d) (h3 k1.1 _ hd).2 hj hx)
    --> ⊢ Hd (height s + 2) (d.toNat + 2 * win (lab s / 64)) (r ^^ d) x = Hd (nhid (lab s)) (nwin (lab s / 64) d.toNat) (r ^^ d) x
    · simp [nhid, nwin, ← h1, k1, height]
    --> b : Bool;  y : List Bool
    --> ⊢ ell (n + 1) (lab s / 64) (d.toNat + 2 * z) r (lab s % 2) (b :: y) = … + (1 - ↑(hz (n + 1)) / 4294967296) * ell n (succ (lab s / 64) d.toNat (r ^^ d ^^ b).toNat) z (r ^^ d) (lab s % 2) y
    · rw [ell, ← h1, if_neg k0, if_pos k1, cat_mod hd, cat_div hd, bit_cat]; /-> ⊢ ↑(hz (n + 1)) / 4294967296 * wv (loss (lab s / 64) (lab s % 2)) + (1 - ↑(hz (n + 1)) / 4294967296) * ell (n + 1 - 1) … z (r ^^ d) (lab s % 2) y = ↑(hz (n + 1)) / 4294967296 * wv (beta s) + (1 - ↑(hz (n + 1)) / 4294967296) * ell n (succ (lab s / 64) d.toNat (r ^^ d ^^ b).toNat) z (r ^^ d) (lab s % 2) y -/ rfl
  --> k0 : ¬tr (2 * s) % 4 = 0;  k1 : ¬(tr (2 * s) % 4 = 1 ∧ n ≠ 0)  ⊢ cross n s z r x ≤ wv (beta s)
  · exact (ell_stop (h1 ▸ k0) (h1 ▸ k1) ..).le
termination_by (n, i)

def gg (x : ℕ) : ℝ := CL / 16 * (7 * VV H 31 (root 0) x + VV H 31 (root 1) x)

lemma amb_le {d : W} {x : ℕ} (r : Bool) (h : Pfx H d x) : amb (r :: integ r d) ≤ gg x + CL / 2 + 3e-10 := by
  obtain ⟨⟨a1, a2⟩, b1, b2⟩ := (all_r2 _).1 (fact% 14).2
  --> a1 : root 0 < size 31;  a2 : lab (128 * base 31 + root 0) = 64 * about (root 2) + (4 + 3 * 0)
  --> b1 : root 1 < size 31;  b2 : lab (128 * base 31 + root 1) = 64 * about (root 2) + (4 + 3 * 1)
  have := CL_pos
  --> this : 0 < CL
  grw [gg, ← cross_le r (by omega) a1 h, ← cross_le r (by omega) b1 h]
  --> ⊢ amb (r :: integ r d) ≤ CL / 16 * (7 * cross H (128 * base 31 + root 0) x r d + cross H (128 * base 31 + root 1) x r d) + CL / 2 + 3e-10
  rw [cross, cross, height, height, a2, b2]
  clear * - this
  generalize about _ = c
  --> c : ℕ
  --> ⊢ amb (r :: integ r d) ≤ CL / 16 * (7 * Hd ((64 * c + (4 + 3 * 0)) % 64 / 2) (win ((64 * c + (4 + 3 * 0)) / 64)) r d (ell H ((64 * c + (4 + 3 * 0)) / 64) x r ((64 * c + (4 + 3 * 0)) % 2)) + Hd ((64 * c + (4 + 3 * 1)) % 64 / 2) (win ((64 * c + (4 + 3 * 1)) / 64)) r d (ell H ((64 * c + (4 + 3 * 1)) / 64) x r ((64 * c + (4 + 3 * 1)) % 2))) + CL / 2 + 3e-10
  let f (a : ℕ) (y : W) := CL / 2 * (ell H c x r a y + 1) + 3e-10
  have S := hasSum_Ex (r :: integ r d)
  --> S : ∀ (f : W → ℝ), HasSum (fun y => Problem.channel (r :: integ r d) y * f y) (Ex (r :: integ r d) f)
  refine (hasSum_le (fun y => ?_) (hasSum_amb _) (((S (f 0)).mul_left (7 / 8)).add ((hasSum_chI' S (f 1)).mul_left (1 / 8)))).trans ?_
  --> y : List Bool
  --> ⊢ ent (7 / 8 * Problem.channel (r :: integ r d) y) (1 / 8 * chI (r :: integ r d) y) ≤ 7 / 8 * (Problem.channel (r :: integ r d) y * f 0 y) + 1 / 8 * (chI (r :: integ r d) y * f 1 y)
  · simp only [← mul_assoc]
    --> ⊢ … ≤ 7 / 8 * Problem.channel (r :: integ r d) y * f 0 y + 1 / 8 * chI (r :: integ r d) y * f 1 y
    exact (ell_adm ..).2 _ _ (by simp [channel_nonneg]) (by simp [chI_nonneg])
  --> ⊢ 7 / 8 * Ex (r :: integ r d) (f 0) + 1 / 8 * (1 / 2 * ((Ex (r :: integ r d) fun y => f 1 (false :: y)) + Ex (r :: integ r d) fun y => f 1 (true :: y))) ≤ …
  norm_num [Hd, pend, integ, Nat.mul_add_div, Nat.add_mod, Nat.mul_mod, f, (Ex_mean _).add, (Ex_mean _).mul, (Ex_mean _).const]
  linarith

variable {WT : ℕ → ℕ → ℕ → ℕ → ℕ} {q : ℕ}

def Col (WT : ℕ → ℕ → ℕ → ℕ → ℕ) (q a : ℕ) (F : ℕ → ℝ) (e : ℝ) : Prop := Ap a (OFF * scl 1 q * Cl WT q F) (probe.EY (GW WT) q + e)

lemma Col.mono {a : ℕ} {F G : ℕ → ℝ} {e f : ℝ} (h : Col WT q a F e) (h1 : ∀ z, F z = G z) (h2 : e ≤ f) : Col WT q a G f :=
  Ap.mono h (by rw [funext h1]) (by gcongr)

lemma read_ok (hq : q < NQ) (k : qk 1 q = 1) {a : ℕ → ℕ} {F : ℕ → ℝ} {e : ℝ}
    (h : ∀ b < 2, Child 1 q b 1 → Col WT (qx 1 q b) (a b) (fun z => F (qs q b + 2 * z)) e) : Col WT q (mix8 4 (a 0) (a 1)) F (e - 3) := by
  obtain ⟨-, h1, h2, h3⟩ := ((kinds WT ℝ one_lt_two hq).resolve_left (by omega)).resolve_right (by omega)
  --> h1 : 1 = 0 ∨ qm 1 q = 1;  h2 : ∀ b < 2, Child 1 q b 1
  --> h3 : ∀ (F : ℕ → ℝ), Cl WT q F = ∑ b ∈ range 2, (1 / 2) • Cl WT (qx 1 q b) fun z => F (qs q b + 2 * z)
  obtain ⟨c, d⟩ := (all_r2 _).1 h2
  --> c : Child 1 q 0 1;  d : Child 1 q 1 1
  refine (Ap.mix8 (h 0 two_pos c) (h 1 one_lt_two d)).mono ?_ (by rw [probe.EY.eq_1 _ q]; simp [k, c.1, d.1]; /-> ⊢ 4 / 8 * (probe.EY (GW WT) (qx 1 q 0) + e) + (1 - 4 / 8) * (probe.EY (GW WT) (qx 1 q 1) + e) + 1 ≤ (probe.EY (GW WT) (qx 1 q 0) + probe.EY (GW WT) (qx 1 q 1)) / 2 + 4 + (e - 3) -/ linarith)
  --> ⊢ ↑4 / 8 * (9223367638808264704 * ↑(scl 1 (qx 1 q 0)) * Cl WT (qx 1 q 0) fun z => F (qs q 0 + 2 * z)) + (1 - ↑4 / 8) * (9223367638808264704 * ↑(scl 1 (qx 1 q 1)) * Cl WT (qx 1 q 1) fun z => F (qs q 1 + 2 * z)) = 9223367638808264704 * ↑(scl 1 q) * Cl WT q F
  simp only [Child, h1.resolve_left one_ne_zero, one_mul] at c d
  --> c : qx 1 q 0 < q ∧ dp q = dp (qx 1 q 0) + 1 ∧ scl 1 q = scl 1 (qx 1 q 0)
  --> d : qx 1 q 1 < q ∧ dp q = dp (qx 1 q 1) + 1 ∧ scl 1 q = scl 1 (qx 1 q 1)
  simp [h3, sum_r2, ← c.2.2, ← d.2.2]; /-> ⊢ 4 / 8 * (9223367638808264704 * ↑(scl 1 q) * …) + (1 - 4 / 8) * (9223367638808264704 * ↑(scl 1 q) * …) = 9223367638808264704 * ↑(scl 1 q) * ((2⁻¹ * Cl WT (qx 1 q 0) fun z => F (qs q 0 + 2 * z)) + 2⁻¹ * Cl WT (qx 1 q 1) fun z => F (qs q 1 + 2 * z)) -/ ring

variable (hW : Run WT)
include hW

lemma gather_ok (hq : q < NQ) (k : qk 1 q = 2) {a : ℕ → ℕ} {F : ℕ → ℝ} {r : ℕ} (hr : 0 < r ∧ r ≤ TOP)
    (e : r = up (qm 1 q) (∑ b ∈ range (qw q), sm (GW WT q b) (a b) / qw q))
    (h : ∀ b < qw q, Child 1 q b 0 → Col WT (qx 1 q b) (a b) F 33) : Col WT q r F 0 := by
  obtain ⟨-, h1, h2, h3⟩ := ((kinds WT ℝ one_lt_two hq).resolve_left (by omega)).resolve_left (by omega)
  --> h1 : 0 < qw q;  h2 : ∀ k < qw q, Child 1 q k 0
  --> h3 : ∀ (F : ℕ → ℝ), Cl WT q F = ∑ k ∈ range (qw q), (wv (GW WT q k) / ↑(qw q)) • Cl WT (qx 1 q k) F
  subst e
  --> hr : 0 < up (qm 1 q) (∑ b ∈ range (qw q), sm (GW WT q b) (a b) / qw q) ∧ up (qm 1 q) (∑ b ∈ range (qw q), sm (GW WT q b) (a b) / qw q) ≤ 18446735277616529408
  --> ⊢ Col WT q (up (qm 1 q) (∑ b ∈ range (qw q), sm (GW WT q b) (a b) / qw q)) F 0
  refine (Ap.up hr (avg_near h1 fun b hb => (h b hb (h2 b hb)).sm (hW.le ..)).1).mono ?_ ?_
  --> ⊢ ↑(qm 1 q) * ((∑ k ∈ range (qw q), wv (GW WT q k) * (9223367638808264704 * ↑(scl 1 (qx 1 q k)) * Cl WT (qx 1 q k) F)) / ↑(qw q)) = 9223367638808264704 * ↑(scl 1 q) * Cl WT q F
  · simp only [h3, sum_div, mul_sum]
    --> ⊢ ∑ i ∈ range (qw q), ↑(qm 1 q) * (wv (GW WT q i) * (9223367638808264704 * ↑(scl 1 (qx 1 q i)) * Cl WT (qx 1 q i) F) / ↑(qw q)) = ∑ i ∈ range (qw q), 9223367638808264704 * ↑(scl 1 q) * (wv (GW WT q i) / ↑(qw q)) • Cl WT (qx 1 q i) F
    exact sum_eq fun b hb => by simp [(h2 b hb).2.2]; /-> b : ℕ;  hb : b < qw q  ⊢ ↑(qm 1 q) * (wv (GW WT q b) * (9223367638808264704 * ↑(scl 1 (qx 1 q b)) * Cl WT (qx 1 q b) F) / ↑(qw q)) = 9223367638808264704 * (↑(qm 1 q) * ↑(scl 1 (qx 1 q b))) * (wv (GW WT q b) / ↑(qw q) * Cl WT (qx 1 q b) F) -/ ring
  --> ⊢ ↑(qm 1 q) * ((∑ k ∈ range (qw q), (|wv (GW WT q k)| * (probe.EY (GW WT) (qx 1 q k) + 33) + 1)) / ↑(qw q) + ↑(qw q)) ≤ probe.EY (GW WT) q + 0
  · rw [probe.EY.eq_1 _ q]; /-> ⊢ … ≤ (if qk 1 q = 0 then 0 else if qk 1 q = 1 then ((fun k => if qx 1 q k < q then probe.EY (GW WT) (qx 1 q k) else 0) 0 + (fun k => if qx 1 q k < q then probe.EY (GW WT) (qx 1 q k) else 0) 1) / 2 + 4 else ↑(qm 1 q) * ((∑ k ∈ range (qw q), (|wv (GW WT q k)| * ((fun k => if qx 1 q k < q then probe.EY (GW WT) (qx 1 q k) else 0) k + 33) + 1)) / ↑(qw q) + ↑(qw q))) + 0 -/ simp +contextual [k, fun k hk => (h2 k (mem_range.1 hk)).1]

lemma M_ok (hq : q < NQ) : Col WT q (probe.M (GW WT) q) (fun _ => 1) 0 := by
  induction q using Nat.strong_induction_on with | _ q ih
  --> ih : ∀ m < q, m < NQ → Col WT m (probe.M (GW WT) m) (fun x => 1) 0
  replace ih {b d} (h : Child 1 q b d) : Col WT (qx 1 q b) (if qx 1 q b < q then probe.M (GW WT) (qx 1 q b) else 0) (fun _ => 1) 0 :=
    if_pos h.1 ▸ ih _ h.1 (h.1.trans hq)
  --> ih : ∀ {b d : ℕ}, Child 1 q b d → Col WT (qx 1 q b) (if qx 1 q b < q then probe.M (GW WT) (qx 1 q b) else 0) (fun x => 1) 0
  obtain ⟨k, -, h2, h3⟩ | ⟨k, -⟩ | ⟨k, -⟩ := kinds WT ℝ one_lt_two hq
  --> k : qk 1 q = 0;  h2 : scl 1 q = 1;  h3 : ∀ (F : ℕ → ℝ), Cl WT q F = F (qf q)
  · rw [Col, probe.M, probe.EY]; norm_num [k, h2, h3, Ap, Numerics.val]
  --> k : qk 1 q = 1
  · rw [probe.M, k]; /-> ⊢ Col WT q (if 1 = 0 then 18446735277616529408 else if 1 = 1 then mix8 4 ((fun k => if qx 1 q k < q then probe.M (GW WT) (qx 1 q k) else 0) 0) ((fun k => if qx 1 q k < q then probe.M (GW WT) (qx 1 q k) else 0) 1) else up (qm 1 q) (∑ k ∈ range (qw q), sm (GW WT q k) ((fun k => if qx 1 q k < q then probe.M (GW WT) (qx 1 q k) else 0) k) / qw q)) (fun x => 1) 0 -/ exact (read_ok (F := fun _ => 1) hq k fun _ _ => ih).mono (fun _ => rfl) (by simp)
  --> k : qk 1 q = 2
  · exact gather_ok hW hq k (hW.M q hq) (by rw [probe.M, k]; rfl) fun _ _ h => (ih h).mono (fun _ => rfl) (by simp)

lemma Y_ok {n i : ℕ} (hn : n < NN) (hi : i < size (ng n)) :
    Col WT (nq n) (probe.Y (GW WT) (128 * no n + i)) (VV (dp (nq n)) (ng n) i) (height (128 * base (ng n) + i) + 2) := by
  obtain ⟨hq, hg, h1, h2, h3⟩ := (fact% 15) n hn
  --> hq : nq n < NQ;  hg : ng n < 32 * H + 64
  --> h1 : ∀ j < (size (ng n) + 127) / 128, isblock n j (bw (no n + j)) (bq (no n + j)) = 1
  --> h2 : qk 1 (nq n) ≠ 1 ∨ ∀ b < 2, feeds n b (nxg (ng n) (qs (nq n) b)) = 1
  --> h3 : qk 1 (nq n) ≠ 2 ∨ ∀ b < qw (nq n), feeds n b (ng n) = 1
  obtain ⟨b1, b2, b3, b4, b5⟩ := is_one.1 (h1 (i / 128) (by omega))
  --> b1 : bq (no n + i / 128) / 65536 = nq n
  --> b2 : bw (no n + i / 128) / 16 % 2097152 = base (ng n) + i / 128
  --> b3 : bw (no n + i / 128) % 4 = mode (nq n)
  --> b4 : qk 1 (nq n) ≠ 1 ∨ ∀ b < 2, bsym (bw (no n + i / 128)) b = qs (nq n) b ∧ bsrc (bw (no n + i / 128)) b = no (nn n b)
  --> b5 : qk 1 (nq n) ≠ 2 ∨ bq (no n + i / 128) % 256 = qw (nq n) ∧ bq (no n + i / 128) / 256 % 256 = qm 1 (nq n) ∧ ∀ b < qw (nq n), bsrc (bw (no n + i / 128)) b = no (nn n b) + i / 128
  obtain ⟨s1, s2, s3⟩ := state_ok hg hi
  --> s1 : tr (2 * (128 * base (ng n) + i)) % 4 = kind (lab (128 * base (ng n) + i) / 64)
  --> s2 : tr (2 * (128 * base (ng n) + i)) % 4 = 0 → Edges (128 * base (ng n) + i) 0 (tr (2 * (128 * base (ng n) + i))) (ng n) i fun x => i - 1 - x
  --> s3 : tr (2 * (128 * base (ng n) + i)) % 4 = 1 → ∀ d < 2, (Edges (128 * base (ng n) + i) d (tr (2 * (128 * base (ng n) + i) + d)) (nxg (ng n) d) (size (nxg (ng n) d)) fun x => x) ∧ nxg (ng n) d < 32 * H + 64
  let get (j : ℕ) := if j < 128 * no n + i then probe.Y (GW WT) j else 0
  have ih {m j} (hm : m < NN) (h : j < size (ng m) ∧ 128 * no m + j < 128 * no n + i) :
      Col WT (nq m) (get (128 * no m + j)) (VV (dp (nq m)) (ng m) j) (height (128 * base (ng m) + j) + 2) := by
    simpa only [get, h, if_true] using Y_ok hm h.1
  have e : (128 * no n + i) / 128 = no n + i / 128 ∧ ∀ a, 128 * (a + i / 128) + (128 * no n + i) % 128 = 128 * a + i := by clear * -; grind
  by_cases k2 : qk 1 (nq n) = 2
  --> k2 : qk 1 (nq n) = 2
  · obtain ⟨c1, c2, c3⟩ := b5.resolve_left (· k2)
    --> c1 : bq (no n + i / 128) % 256 = qw (nq n);  c2 : bq (no n + i / 128) / 256 % 256 = qm 1 (nq n)
    --> c3 : ∀ b < qw (nq n), bsrc (bw (no n + i / 128)) b = no (nn n b) + i / 128
    refine (gather_ok (a := fun b => get (128 * no (nn n b) + i)) hW hq k2 ((hW.Y n hn).resolve_left (· k2) i hi) ?_ fun b hb c => ?_).mono
      (fun _ => rfl) (by positivity)
    --> ⊢ probe.Y (GW WT) (128 * no n + i) = up (qm 1 (nq n)) (∑ b ∈ range (qw (nq n)), sm (GW WT (nq n) b) (get (128 * no (nn n b) + i)) / qw (nq n))
    · rw [probe.Y, if_pos (by simp [e, b3, mode, k2])]; /-> ⊢ (fun q => up (q / 256 % 256) (∑ b ∈ range (q % 256), sm (GW WT (q / 65536) b) ((fun j => if j < 128 * no n + i then probe.Y (GW WT) j else 0) (128 * bsrc (bw ((128 * no n + i) / 128)) b + (128 * no n + i) % 128)) / (q % 256))) (bq ((128 * no n + i) / 128)) = … -/ simp +contextual only [e, b1, c1, c2, c3 _ (mem_range.1 _), get]
    --> b : ℕ;  hb : b < qw (nq n);  c : Child 1 (nq n) b 0
    --> ⊢ Col WT (qx 1 (nq n) b) (get (128 * no (nn n b) + i)) (VV (dp (nq n)) (ng n) i) 33
    obtain ⟨a1, a2, a3, a4⟩ := is_one.1 (h3.resolve_left (· k2) b hb)
    --> a1 : nn n b < NN;  a2 : nq (nn n b) = qx 1 (nq n) b;  a3 : ng (nn n b) = ng n
    --> a4 : 128 * no (nn n b) + size (ng n) ≤ 128 * no n
    exact a2 ▸ (ih a1 ⟨a3 ▸ hi, by omega⟩).mono (by simp [a2, a3, c.2.1]) (by unfold height; norm_cast; /-> ⊢ lab (128 * base (ng (nn n b)) + i) % 64 / 2 + 2 ≤ 33 -/ omega)
  --> k2 : ¬qk 1 (nq n) = 2
  rw [probe.Y, e.1, b1, b2, b3, e.2, if_neg (by clear * - k2; grind [mode]), funext (VG.eq_1 _ _ _ _ _)]
  clear h1 h3 b1 b2 b3 b5 e
  generalize 128 * base (ng n) + i = s, bw (no n + i / 128) = k at *
  --> s k : ℕ;  b4 : qk 1 (nq n) ≠ 1 ∨ ∀ b < 2, bsym k b = qs (nq n) b ∧ bsrc k b = no (nn n b)
  --> s1 : tr (2 * s) % 4 = kind (lab s / 64)
  --> s2 : tr (2 * s) % 4 = 0 → Edges s 0 (tr (2 * s)) (ng n) i fun x => i - 1 - x
  --> s3 : tr (2 * s) % 4 = 1 → ∀ d < 2, (Edges s d (tr (2 * s + d)) (nxg (ng n) d) (size (nxg (ng n) d)) fun x => x) ∧ nxg (ng n) d < 32 * H + 64
  --> ⊢ (long)
  have T {m d w N T} (h : Edges s d w (ng m) N T) (hm : m < NN) (hk : ∀ j < N, T j < size (ng m) ∧ 128 * no m + T j < 128 * no n + i) :
      Col WT (nq m) (mix8 (odds w) (get (128 * no m + T (half (w / 8) 0))) (get (128 * no m + T (half (w / 8) 1))))
        (fun z => two w fun k => VV (dp (nq m)) (ng m) (T (half (w / 8) k)) z) (nhid (lab s) + 2) := by
    have (k : ℕ) (k2 : k < 2) := (ih hm (hk _ (h.2 k k2).1)).mono (f := nhid (lab s) + 1) (fun _ => rfl)
      (by norm_cast; /-> b4 : qk 1 (nq n) ≠ 1 ∨ ∀ b < 2, bsym k✝ b = qs (nq n) b ∧ bsrc k✝ b = no (nn n b);  k2 : k < 2  ⊢ height (128 * base (ng m) + T (half (w / 8) k)) + 2 ≤ nhid (lab s) + 1 -/ exact Nat.succ_le_succ (is_one.1 (h.2 k k2).2).1)
    --> this : ∀ k < 2, Col WT (nq m) (get (128 * no m + T (half (w / 8) k))) (VV (dp (nq m)) (ng m) (T (half (w / 8) k))) (↑(nhid (lab s)) + 1)
    exact ((this 0 two_pos).mix8 (this 1 one_lt_two) (odds_le w)).mono (by simp only [two, Cl_add, Cl_mul]; ring) (by linarith)
  have stop : Col WT (nq n) (sm (beta s) (probe.M (GW WT) (nq n))) (fun _ => wv (beta s)) (height s + 1) := by
    have h := M_ok hW hq
    --> h : Col WT (nq n) (probe.M (GW WT) (nq n)) (fun x => 1) 0
    have := (abs_nonneg _).trans h.2
    --> this : 0 ≤ probe.EY (GW WT) (nq n) + 0
    exact (h.sm (min_le_right _ _)).mono (by simp only [Cl_const, beta, loss]; ring) (by grw [wv_le (min_le_right _ _)]; /-> ⊢ 1 * (probe.EY (GW WT) (nq n) + 0) + 1 ≤ probe.EY (GW WT) (nq n) + (↑(height s) + 1) -/ simp)
  --> stop : Col WT (nq n) (sm (beta s) (probe.M (GW WT) (nq n))) (fun x => wv (beta s)) (↑(height s) + 1)
  --> ⊢ (long)
  have e : nhid (lab s) = height s + 2 * (tr (2 * s) % 4) := by rw [s1]; /-> ⊢ nhid (lab s) = height s + 2 * kind (lab s / 64) -/ rfl
  clear s1
  by_cases k0 : tr (2 * s) % 4 = 0
  --> k0 : tr (2 * s) % 4 = 0  ⊢ (long)
  · have l (k hk) := ((s2 k0).2 k hk).1
    --> l : ∀ k < 2, half (tr (2 * s) / 8) k < i  ⊢ (long)
    have (k) (hk : k < 2) : 128 * no n + i - 1 - half (tr (2 * s) / 8) k = 128 * no n + (i - 1 - half (tr (2 * s) / 8) k) := by
      have := l k hk; /-> this : half (tr (2 * s) / 8) k < i -/ omega
    simp only [if_pos k0, this 0 two_pos, this 1 one_lt_two]
    exact Col.mono (T (s2 k0) hn fun _ _ => by omega) (fun _ => by simp [two, l]) (by simp [e, k0])
  --> k0 : ¬tr (2 * s) % 4 = 0  ⊢ (long)
  have q1 : qk 1 (nq n) = if dp (nq n) = 0 then 0 else 1 := by
    obtain h | h | h := kinds WT ℝ one_lt_two hq
    --> h : qk 1 (nq n) = 0 ∧ dp (nq n) = 0 ∧ scl 1 (nq n) = 1 ∧ ∀ (F : ℕ → ℝ), Cl WT (nq n) F = F (qf (nq n))
    exacts [by simp [h], by simp [h.1, (h.2.2.1 0 two_pos).2.1], (k2 h.1).elim]
  simp only [if_neg k0]
  by_cases k1 : tr (2 * s) % 4 = 1 ∧ dp (nq n) ≠ 0
  swap
  --> k1 : ¬(tr (2 * s) % 4 = 1 ∧ dp (nq n) ≠ 0)  ⊢ (long)
  · rw [if_neg (by clear * - k1 q1; /-> ⊢ ¬(tr (2 * s) % 4 = 1 ∧ mode (nq n) ≠ 0) -/ grind [mode])]
    --> ⊢ Col WT (nq n) (sm (beta s) (probe.M (GW WT) (nq n))) (fun x => if x_1 : tr (2 * s) % 4 = 1 ∧ dp (nq n) ≠ 0 then ↑(hz (dp (nq n))) / 4294967296 * wv (beta s) + (1 - ↑(hz (dp (nq n))) / 4294967296) * two (tr (2 * s + x % 2)) fun k => VV (dp (nq n) - 1) (nxg (ng n) (x % 2)) (half (tr (2 * s + x % 2) / 8) k) (x / 2) else wv (beta s)) (↑(height s) + 2)
    exact stop.mono (fun _ => by rw [dif_neg k1]) (by simp)
  --> k1 : tr (2 * s) % 4 = 1 ∧ dp (nq n) ≠ 0  ⊢ (long)
  rw [if_neg k1.2] at q1
  --> q1 : qk 1 (nq n) = 1  ⊢ (long)
  let G (z : ℕ) := two (tr (2 * s + z % 2)) fun k => VV (dp (nq n) - 1) (nxg (ng n) (z % 2)) (half (tr (2 * s + z % 2) / 8) k) (z / 2)
  let a (o d : ℕ) := let w := tr (2 * s + d); mix8 (odds w) (get (128 * o + half (w / 8) 0)) (get (128 * o + half (w / 8) 1))
  have t := read_ok (WT := WT) (F := G) (a := fun b => a (no (nn n b)) (qs (nq n) b)) (e := height s + 4) hq q1 fun b hb c => by
    --> b : ℕ;  hb : b < 2;  c : Child 1 (nq n) b 1
    --> ⊢ Col WT (qx 1 (nq n) b) (a (no (nn n b)) (qs (nq n) b)) (fun z => G (qs (nq n) b + 2 * z)) (↑(height s) + 4)
    obtain ⟨a1, a2, a3, a4⟩ := is_one.1 (h2.resolve_left (· q1) b hb)
    --> a1 : nn n b < NN;  a2 : nq (nn n b) = qx 1 (nq n) b;  a3 : ng (nn n b) = nxg (ng n) (qs (nq n) b)
    --> a4 : 128 * no (nn n b) + size (nxg (ng n) (qs (nq n) b)) ≤ 128 * no n
    exact a2 ▸ (T (m := nn n b) (a3 ▸ (s3 k1.1 _ (qs_lt _ hb)).1) a1 fun _ h => ⟨h, by rw [a3] at h; omega⟩).mono
      (by simp [G, Nat.mod_eq_of_lt (qs_lt _ hb), cat_div (qs_lt _ hb), a2, a3, c.2.1]) (by simp [e, k1]; /-> ⊢ ↑(height s) + 2 + 2 ≤ ↑(height s) + 4 -/ linarith)
  --> t : Col WT (nq n) (mix8 4 (a (no (nn n 0)) (qs (nq n) 0)) (a (no (nn n 1)) (qs (nq n) 1))) G (↑(height s) + 4 - 3)
  --> ⊢ (long)
  have e (d : ℕ) : (if d = 0 then tr (2 * s) else tr (2 * s + d)) = tr (2 * s + d) := by simp +contextual
  have f (o p d e : ℕ) : mix8 4 (a o d) (a p e) = mix8 4 (a o d) (if e = d ∧ p = o then a o d else a p e) := by split <;> simp only [*]
  rw [f] at t
  --> t : Col WT (nq n) (mix8 4 (a (no (nn n 0)) (qs (nq n) 0)) (if qs (nq n) 1 = qs (nq n) 0 ∧ no (nn n 1) = no (nn n 0) then a (no (nn n 0)) (qs (nq n) 0) else a (no (nn n 1)) (qs (nq n) 1))) G (↑(height s) + 4 - 3)
  --> ⊢ (long)
  rw [if_pos (by clear * - k1 q1; /-> ⊢ tr (2 * s) % 4 = 1 ∧ mode (nq n) ≠ 0 -/ grind [mode])]
  simp +decide only [dif_pos k1, b4.resolve_left (· q1), e, mode, q1, true_and]
  by_cases z : hz (dp (nq n)) = 0 <;> simp +decide only [z, if_true, if_false]
  --> z : hz (dp (nq n)) = 0  ⊢ (long)
  · exact t.mono (by simp [G]) (by linarith)
  --> z : ¬hz (dp (nq n)) = 0  ⊢ (long)
  · exact (Ap.mix stop (t.mono (fun _ => rfl) (by linarith)) (hz_le _)).mono (by simp only [Cl_add, Cl_mul, G]; ring) (by linarith)
termination_by 128 * no n + i

end Ins

end
end

section -- U.Main




/-! The probes bound the residual, and the bound on the capacity follows. -/
noncomputable section
namespace Ins
open Finset Real Numerics Chance
variable [FF]

def Res (x : ℕ) : ℝ := gg x + (CL / 2 + mg (x % 2 ^ K) - k0) - (∑ l ∈ range (H - N0), piece' l (x / 2 ^ l)) / 8

def res (WT : ℕ → ℕ → ℕ → ℕ → ℕ) (i u : ℕ) : ℝ :=
  let q := rq i u; let Y (a : ℕ) := val (probe.Y (GW WT) (128 * no (rn i u) + root a))
  (CL / 16 * (7 * Y 0 + Y 1) + (CL / 2 + mg u - k0) * val (probe.M (GW WT) (q 0))) / scl 1 (q 0) / OFF -
    (∑ l ∈ range (H - N0), head (vx WT 6 · (q l)) / scl 0 (q l)) / 8 / UNIT

def slack (WT : ℕ → ℕ → ℕ → ℕ → ℕ) (i u : ℕ) : ℝ :=
  let q := rq i u; let E := probe.EY (GW WT) (q 0)
  ((CL / 2 * (E + 5) + |CL / 2 + mg u - k0| * E) / scl 1 (q 0) / OFF +
    (∑ l ∈ range (H - N0), (probe.ER (GW WT) (q l) H + probe.ER (GW WT) (q l) (H - 1) / 8) / scl 0 (q l)) / 8 / UNIT)

lemma res_ok {WT : ℕ → ℕ → ℕ → ℕ → ℕ} (hW : Run WT) {i u : ℕ} (hi : i < gl NC) (hu : u < 2 ^ K) :
    |II WT NC i 0 0 (fun z => Res (u + 2 ^ K * z)) - res WT i u| ≤ slack WT i u := by
  obtain ⟨h1, h2, h3, h4⟩ := (fact% 16) i hi u hu
  --> h1 : rn i u < NN;  h2 : ng (rn i u) = 31;  h3 : nq (rn i u) = rq i u 0
  --> h4 : ∀ l < H - N0, iscol (rq i u l) NC i 0 0 (K - l) (u / 2 ^ l) = 1 ∧ 0 < scl 0 (rq i u l) ∧ 0 < scl 1 (rq i u l) ∧ ∀ b < 2, ref 6 (H - b) (rq i u l) < NX
  obtain ⟨L, hL⟩ : ∃ L : (ℕ → ℝ) →ₗ[ℝ] ℝ, ∀ F : ℕ → ℝ, (II WT NC i 0 0 fun z => F (u + 2 ^ K * z)) = L F :=
    ⟨⟨⟨fun F => II WT NC i 0 0 fun z => F (u + 2 ^ K * z), fun _ _ => II_add ..⟩, fun c _ => II_map _ _ _ _ _ (c • .id) _⟩, fun _ => rfl⟩
  have := N0_lt
  --> this : N0 + 1 < H
  have : H ≤ N0 + K + 1 := pick fact% 1
  have C (l) (hl : l < H - N0) : rq i u l < NQ ∧ dp (rq i u l) = H - l ∧ ∀ F : ℕ → ℝ, Cl WT (rq i u l) F = L fun x => F (x / 2 ^ l) := by
    have h := is_one.1 (h4 l hl).1
    --> h : rq i u l < NQ ∧ qc (rq i u l) = NC ∧ qi (rq i u l) = i ∧ qp (rq i u l) = 0 ∧ qv (rq i u l) = 0 ∧ qn (rq i u l) = K - l ∧ qf (rq i u l) = u / 2 ^ l
    refine ⟨h.1, by simp only [dp, h, H]; omega, fun F => ?_⟩
    --> F : ℕ → ℝ
    simp [← hL, Cl_col WT (h4 l hl).1, ← pow_mul_pow_sub 2 (by omega : l ≤ K), mul_assoc, Nat.add_mul_div_left]
  have c := C 0 (by omega)
  --> c : rq i u 0 < NQ ∧ dp (rq i u 0) = H - 0 ∧ ∀ (F : ℕ → ℝ), Cl WT (rq i u 0) F = L fun x => F (x / 2 ^ 0)
  have y (b) (hb : b < 2) := ((Y_ok hW h1 (h2 ▸ ((fact% 14).2 b hb).1)).mono (f := 5) (fun _ => rfl)
    (by rw [h2, height, ((fact% 14).2 b hb).2, Nat.mul_add_mod]; interval_cases b <;> norm_num)).2
  --> y : ∀ b < 2, |Numerics.val (probe.Y (GW WT) (128 * no (rn i u) + root b)) - 9223367638808264704 * ↑(scl 1 (nq (rn i u))) * Cl WT (nq (rn i u)) (VV (dp (nq (rn i u))) (ng (rn i u)) (root b))| ≤ probe.EY (GW WT) (nq (rn i u)) + 5
  have m := mul_near (CL / 2 + mg u - k0) (M_ok hW c.1).2
  --> m : |(CL / 2 + mg u - k0) * Numerics.val (probe.M (GW WT) (rq i u 0)) - (CL / 2 + mg u - k0) * (9223367638808264704 * ↑(scl 1 (rq i u 0)) * Cl WT (rq i u 0) fun x => 1)| ≤ |CL / 2 + mg u - k0| * (probe.EY (GW WT) (rq i u 0) + 0)
  simp only [h2, h3, c, pow_zero, Nat.div_one, Nat.sub_zero] at y m
  --> y : ∀ b < 2, |… - 9223367638808264704 * ↑(scl 1 (rq i u 0)) * L fun x => VV H 31 (root b) x| ≤ probe.EY (GW WT) (rq i u 0) + 5
  --> m : |… - (CL / 2 + mg u - k0) * (… * L fun x => 1)| ≤ …
  have v (l) (hl : l < H - N0) : |head (vx WT 6 · (rq i u l)) / scl 0 (rq i u l) - UNIT * L fun x => piece' l (x / 2 ^ l)| ≤
      (probe.ER (GW WT) (rq i u l) H + probe.ER (GW WT) (rq i u l) (H - 1) / 8) / scl 0 (rq i u l) := by
    obtain ⟨-, a, -, b⟩ := h4 l hl
    --> a : 0 < scl 0 (rq i u l);  b : ∀ b < 2, ref 6 (H - b) (rq i u l) < NX
    have k (n hn) := vec_ok hW (C l hl).1 (H - n) (by omega) (b n hn)
    --> k : ∀ n < 2, Sm (H - n) (vx WT 6 (H - n) (rq i u l) - (↑(scl 0 (rq i u l)) * 2305843009213693952) • Cl WT (rq i u l) (RA (dp (rq i u l)) (H - n))) (probe.ER (GW WT) (rq i u l) (H - n))
    have e (F : ℕ → ℕ → ℝ) (k) : Cl WT (rq i u l) F k = L fun x => F (x / 2 ^ l) k := (II_apply ..).trans ((C l hl).2.2 (F · k))
    have (F : ℕ → ℕ → ℕ → ℝ) : (fun x => head (F x)) = (F · H 1) + (1 / 8 : ℝ) • ∑ k ∈ range (8 * nb 3 (H - 1)), first k • (F · (H - 1) k) := by
      ext; simp [head, ip]; /-> ⊢ (∑ i ∈ range (8 * nb 3 (H - 1)), first i * F x✝ (H - 1) i) / 8 = 8⁻¹ * ∑ i ∈ range (8 * nb 3 (H - 1)), first i * F x✝ (H - 1) i -/ ring
    have s := Sm.head (X := fun n => vx WT 6 n _ - _ • Cl WT _ (RA _ n)) (k 0 two_pos) (k 1 one_lt_two)
    --> s : |head fun n => vx WT 6 n (rq i u l) - (↑(scl 0 (rq i u l)) * 2305843009213693952) • Cl WT (rq i u l) (RA (dp (rq i u l)) n)| ≤ probe.ER (GW WT) (rq i u l) (H - 0) + probe.ER (GW WT) (rq i u l) (H - 1) / 8
    rw [Nat.sub_zero] at s
    --> s : … ≤ probe.ER (GW WT) (rq i u l) H + …
    grw [← s, le_div_iff₀ (by positivity)]
    --> ⊢ … * ↑(scl 0 (rq i u l)) ≤ |head fun n => vx WT 6 n (rq i u l) - (↑(scl 0 (rq i u l)) * 2305843009213693952) • Cl WT (rq i u l) (RA (dp (rq i u l)) n)|
    nth_rw 2 [← Nat.abs_cast (scl ..)]
    --> ⊢ … * |↑(scl 0 (rq i u l))| ≤ …
    simp only [← abs_mul, piece', this, map_add, map_smul, map_sum]
    --> ⊢ |(… - 2305843009213693952 * ((L fun x => RA (H - l) H (x / 2 ^ l) 1) + (1 / 8) • ∑ x ∈ range (8 * nb 3 (H - 1)), first x • L fun x_1 => RA (H - l) (H - 1) (x_1 / 2 ^ l) x)) * ↑(scl 0 (rq i u l))| ≤ …
    refine le_of_eq (congrArg _ ?_)
    --> ⊢ ((head fun x => vx WT 6 x (rq i u l)) / ↑(scl 0 (rq i u l)) - 2305843009213693952 * ((L fun x => RA (H - l) H (x / 2 ^ l) 1) + (1 / 8) • ∑ x ∈ range (8 * nb 3 (H - 1)), first x • L fun x_1 => RA (H - l) (H - 1) (x_1 / 2 ^ l) x)) * ↑(scl 0 (rq i u l)) = head fun n => vx WT 6 n (rq i u l) - (↑(scl 0 (rq i u l)) * 2305843009213693952) • Cl WT (rq i u l) (RA (dp (rq i u l)) n)
    simp [head, ip, e, (C l hl).2.1, mul_sub, mul_left_comm (first _), ← mul_sum]; field
  replace v := sum_near v
  --> v : |∑ i_1 ∈ range (H - N0), (head fun x => vx WT 6 x (rq i u i_1)) / ↑(scl 0 (rq i u i_1)) - ∑ i ∈ range (H - N0), 2305843009213693952 * L fun x => piece' i (x / 2 ^ i)| ≤ ∑ i_1 ∈ range (H - N0), (probe.ER (GW WT) (rq i u i_1) H + probe.ER (GW WT) (rq i u i_1) (H - 1) / 8) / ↑(scl 0 (rq i u i_1))
  have : Res = (CL / 16) • ((7 : ℝ) • VV H 31 (root 0) + VV H 31 (root 1)) + (fun x => CL / 2 + mg (x % 2 ^ K) - k0) -
      (1 / 8 : ℝ) • ∑ l ∈ range (H - N0), fun x => piece' l (x / 2 ^ l) := by
    ext x; simp [Res, gg]; /-> x : ℕ  ⊢ CL / 16 * (7 * VV H 31 (root 0) x + VV H 31 (root 1) x) + (CL / 2 + mg (x % 2 ^ K) - k0) - (∑ l ∈ range (H - N0), piece' l (x / 2 ^ l)) / 8 = CL / 16 * (7 * VV H 31 (root 0) x) + CL / 16 * VV H 31 (root 1) x + (CL / 2 + mg (x % 2 ^ K) - k0) - 8⁻¹ * ∑ l ∈ range (H - N0), piece' l (x / 2 ^ l) -/ ring
  have c : L (fun x => CL / 2 + mg (x % 2 ^ K) - k0) = L ((CL / 2 + mg u - k0) • fun _ => 1) := by simp [← hL, Nat.mod_eq_of_lt hu]
  --> c : (L fun x => CL / 2 + mg (x % 2 ^ K) - k0) = L ((CL / 2 + mg u - k0) • fun x => 1)
  rw [hL, this, res, slack]
  simp only [map_add, map_sub, map_smul, map_sum, c, smul_eq_mul]
  have key {a b x y e f : ℝ} (h : |x - a| ≤ e) (k : |y - b| ≤ f) : |a - b - (x - y)| ≤ e + f := by clear * - h k; grind
  simp only [abs_le, all_r2, ← mul_sum] at y m v
  --> m : -(|CL / 2 + mg u - k0| * (probe.EY (GW WT) (rq i u 0) + 0)) ≤ … ∧ (CL / 2 + mg u - k0) * Numerics.val (probe.M (GW WT) (rq i u 0)) - (CL / 2 + mg u - k0) * (9223367638808264704 * ↑(scl 1 (rq i u 0)) * L fun x => 1) ≤ …
  --> ⊢ (long)
  have := CL_pos; have := (h4 0 (by omega)).2.2.1
  --> this✝ : 0 < CL;  this : 0 < scl 1 (rq i u 0)  ⊢ (long)
  refine key (abs_le.2 ⟨?_, ?_⟩) (abs_le.2 ⟨by linarith, by linarith⟩) <;> field_simp
  · linear_combination (norm := skip) 32 * (CL / 16 * (7 * y.1.1 + y.2.1) + m.1); exact le_of_eq (by ring_nf)
  · linear_combination (norm := skip) 32 * (CL / 16 * (7 * y.1.2 + y.2.2) + m.2); exact le_of_eq (by ring_nf)

def mult (d : Draw) : ℕ := 511 / ∑ k ∈ range 511, min 1 (∑ c ∈ range NC, ∑ j ∈ range (wn c), ∑ i ∈ range 2,
  (sc c (j / gl c) * ((2 * heads d (wo c + j) i - NCoin) + (NCoin - 2 * heads d (wo c + j) i)) - 4194304 * k))

def weights (d : Draw) (c i v j : ℕ) : ℕ :=
  min (2147483648 + mult d * sc c v * (2 * heads d (wo c + (gl c * v + j)) i) - mult d * sc c v * NCoin) ONE

lemma le_Sco {n F x} {r s : ℕ → ℕ → ℝ} (h : ∀ i < 2, ∀ u < n, |Pr x NC i (F u) - r i u| ≤ s i u) :
    let E (t : ℝ) := (∑ i ∈ range 2, ∑ u ∈ range n, max (|r i u| + t * s i u) 0 ^ 2) / 2 ^ NC
    score NC (E (-1)) (E 1) ((√((∑ u ∈ range n, (r 0 u ^ 2 - r 1 u ^ 2)) ^ 2 + (∑ u ∈ range n, 2 * r 0 u * r 1 u) ^ 2) +
      ∑ u ∈ range n, (2 * √(r 0 u ^ 2 + r 1 u ^ 2) + √(s 0 u ^ 2 + s 1 u ^ 2)) * √(s 0 u ^ 2 + s 1 u ^ 2)) / 2 ^ NC) ≤ Sco (range n) F NC x := by
  simp only [Sco, score_eq, gl_NC]
  refine layer_le NC.lt_add_one fun j _ => chk_mono (.imp (le_trans · ?_) (.imp (le_trans ?_) (.imp id (le_trans ?_))))
  --> j : ℕ;  x✝¹ : 0 ≤ lv NC 1 j ∧ lv NC 1 j ≤ lv NC 2 j ∧ (lv NC 2 j + eps) ^ 2 < mz NG ∧ 0 ≤ lv NC 3 j
  --> x✝ : lv NC 1 j ^ 2 ≤ (∑ i ∈ range 2, ∑ u ∈ range n, max (|r i u| + -1 * s i u) 0 ^ 2) / 2 ^ NC
  --> ⊢ (∑ i ∈ range 2, ∑ u ∈ range n, max (|r i u| + -1 * s i u) 0 ^ 2) / 2 ^ NC ≤ (∑ x_1 ∈ range 2, ∑ u ∈ range n, Pr x NC x_1 (F u) ^ 2) / 2 ^ NC
  iterate 2
    refine div_le_div_of_nonneg_right (sum_le fun i hi => sum_le fun u hu => ?_) (by simp)
    have := h i hi u hu
    rw [sq_le_sq]; clear * - this; grind
  --> j : ℕ;  x✝ : 0 ≤ lv NC 1 j ∧ lv NC 1 j ≤ lv NC 2 j ∧ (lv NC 2 j + eps) ^ 2 < mz NG ∧ 0 ≤ lv NC 3 j
  --> ⊢ ‖(∑ u ∈ range n, { re := Pr x NC 0 (F u), im := Pr x NC 1 (F u) } ^ 2) / 2 ^ NC‖ ≤ … / 2 ^ NC
  simp only [norm_div, norm_pow, Complex.norm_ofNat]
  --> ⊢ ‖∑ u ∈ range n, …‖ / 2 ^ NC ≤ …
  grw [norm_le_insert' _ (∑ u ∈ range n, Complex.mk (r 0 u) (r 1 u) ^ 2), ← sum_sub_distrib]
  --> ⊢ (‖∑ u ∈ range n, { re := r 0 u, im := r 1 u } ^ 2‖ + ‖∑ x_1 ∈ range n, ({ re := Pr x NC 0 (F x_1), im := Pr x NC 1 (F x_1) } ^ 2 - { re := r 0 x_1, im := r 1 x_1 } ^ 2)‖) / 2 ^ NC ≤ …
  gcongr
  --> ⊢ ‖∑ u ∈ range n, { re := r 0 u, im := r 1 u } ^ 2‖ ≤ √((∑ u ∈ range n, (r 0 u ^ 2 - r 1 u ^ 2)) ^ 2 + (∑ u ∈ range n, 2 * r 0 u * r 1 u) ^ 2)
  · simp [Complex.norm_eq_sqrt_sq_add_sq, sq, mul_comm (r 1 _), two_mul, add_mul]
  --> ⊢ ‖∑ x_1 ∈ range n, ({ re := Pr x NC 0 (F x_1), im := Pr x NC 1 (F x_1) } ^ 2 - { re := r 0 x_1, im := r 1 x_1 } ^ 2)‖ ≤ ∑ u ∈ range n, (2 * √(r 0 u ^ 2 + r 1 u ^ 2) + √(s 0 u ^ 2 + s 1 u ^ 2)) * √(s 0 u ^ 2 + s 1 u ^ 2)
  refine (norm_sum_le ..).trans (sum_le fun u hu => ?_)
  --> u : ℕ;  hu : u < n
  --> ⊢ ‖{ re := Pr x NC 0 (F u), im := Pr x NC 1 (F u) } ^ 2 - { re := r 0 u, im := r 1 u } ^ 2‖ ≤ …
  grw [sq_near]
  --> ⊢ (2 * ‖{ re := r 0 u, im := r 1 u }‖ + ‖… - { re := r 0 u, im := r 1 u }‖) * ‖{ re := Pr x NC 0 (F u), im := Pr x NC 1 (F u) } - { re := r 0 u, im := r 1 u }‖ ≤ …
  simp only [Complex.norm_eq_sqrt_sq_add_sq, Complex.sub_re, Complex.sub_im]
  --> ⊢ (2 * √(r 0 u ^ 2 + r 1 u ^ 2) + √((Pr x NC 0 (F u) - r 0 u) ^ 2 + (Pr x NC 1 (F u) - r 1 u) ^ 2)) * √((Pr x NC 0 (F u) - r 0 u) ^ 2 + (Pr x NC 1 (F u) - r 1 u) ^ 2) ≤ …
  have (i) (hi) := sq_le_sq.2 ((h i hi u hu).trans (le_abs_self _))
  --> this : ∀ i < 2, (Pr x NC i (F u) - r i u) ^ 2 ≤ s i u ^ 2
  replace := sqrt_le_sqrt (add_le_add (this 0 two_pos) (this 1 one_lt_two))
  --> this : √((Pr x NC 0 (F u) - r 0 u) ^ 2 + (Pr x NC 1 (F u) - r 1 u) ^ 2) ≤ √(s 0 u ^ 2 + s 1 u ^ 2)
  exact mul_le_mul (add_le_add le_rfl this) this (by simp) (by positivity)

lemma opt {p q : Prop} {_ : Decidable p} {_ : Decidable q} {a b c x : ℝ} (e : x = ite q (ite p a b) 0) (h : b ≤ c) (k : p → a ≤ c) :
    x = 0 ∨ q ∧ x ≤ c := by grind

lemma Res_le : ∑ u ∈ range (2 ^ K), ∑ z ∈ range (2 ^ bd NC), wgt NC z * (√(om u) * Res (u + 2 ^ K * z)) ^ 2 ≤ sig := by
  refine le_of_mul_le_mul_left (le_of_eq_of_le (by simp [mul_pow, mu_pos.le, mul_sum, mul_left_comm mu, mul_assoc])
    (norm_le (range (2 ^ K)) (fun u z => √mu * √(om u) * Res (u + 2 ^ K * z)) fun d => opt (by unfold probe; rfl) (by exact score_ge NC.lt_add_one ..) fun h => ?_)) mu_pos
  --> d : Draw  ⊢ (long)
  have hW : Run (weights d) := ⟨fun q k => (ite_le_sup ..).trans (max_le (min_le_right ..) (Nat.zero_le _)), h.2.2.1, h.2.2.2.1, h.2.2.2.2⟩
  have : 0 < mult d := h.1
  have p : 0 < ∏ c ∈ range NC, (mult d / 32768 / wn c : ℝ) :=
    prod_pos fun c hc => by have := gl_pos c (mem_range.1 hc).step; unfold wn; /-> c : ℕ;  hc : c ∈ range NC;  this : 0 < gl c  ⊢ 0 < ↑(mult d) / 32768 / ↑(gl c * 2 ^ ln c) -/ positivity
  refine le_Sco fun i hi u hu => ?_
  --> i : ℕ;  hi : i < 2;  u : ℕ;  hu : u < 2 ^ K  ⊢ (long)
  rw [← gl_NC] at hi
  --> hi : i < gl NC  ⊢ (long)
  refine le_of_eq_of_le (congrArg (|· - _|) ?_) (mul_near (√mu * √(om u) / ∏ c ∈ range NC, (mult d / 32768 / wn c : ℝ)) (res_ok hW hi hu))
  --> ⊢ (Pr (fun v => lane (heads d v 0, heads d v 1)) NC i fun z => √mu * √(om u) * Res (u + 2 ^ K * z)) = (√mu * √(om u) / ∏ c ∈ range NC, ↑(mult d) / 32768 / ↑(wn c)) * II (weights d) NC i 0 0 fun z => Res (u + 2 ^ K * z)
  rw [div_mul_eq_mul_div, eq_div_iff p.ne', mul_comm, II_Pr (weights d) le_rfl hi]
  --> ⊢ ∀ c < NC, ∀ i < gl (c + 1), ∀ v < 2 ^ ln c, ∀ j < gl c, wv (weights d c i v j) = ↑(mult d) / 32768 * ↑(sc c v) * lane (heads d (wo c + (gl c * v + j)) 0, heads d (wo c + (gl c * v + j)) 1) i
  intro c hc i hi v hv j hj
  --> hi✝ : i✝ < gl NC;  c : ℕ;  hc : c < NC;  hi : i < gl (c + 1);  v : ℕ;  hv : v < 2 ^ ln c;  j : ℕ
  --> hj : j < gl c
  have k {a b : ℕ} (h : 0 < min (a - b) ONE ∧ min (a - b) ONE < ONE) : min (a - b) ONE + b = a := by clear * - h; omega
  have : weights d c i v j + _ = 2147483648 + mult d * _ * (2 * heads d _ _) := k (b := mult d * _ * _) (h.2.1 c hc i hi v hv j hj)
  --> this : weights d c i v j + mult d * sc c v * NCoin = 2147483648 + mult d * sc c v * (2 * heads d (wo c + (gl c * v + j)) i)
  rify at this
  --> this : ↑(weights d c i v j) + ↑(mult d) * ↑(sc c v) * ↑NCoin = 2147483648 + ↑(mult d) * ↑(sc c v) * (2 * ↑(heads d (wo c + (gl c * v + j)) i))
  rw [wv, lane, gval, show ite .. = heads d (wo c + (gl c * v + j)) i by rw [((fact% 2).2.2.2.1 c hc).1] at hi; /-> hi : i < 2 -/ interval_cases i <;> simp]
  --> ⊢ ↑(weights d c i v j) / 2147483648 - 1 = ↑(mult d) / 32768 * ↑(sc c v) * ((2 * ↑(heads d (wo c + (gl c * v + j)) i) - ↑NCoin) / 65536)
  linear_combination this / 2147483648

lemma chain_rule {f p : W → ℝ} {k B : ℝ} (hB : ∀ d, p d - Ed d f ≤ B)
    (h : ∀ r d b, H ≤ d.length → amb (r :: integ r d) - Ed d f - 1 / 16 * (Ed d (fun y => f (false :: y)) +
      Ed d fun y => f (true :: y)) ≤ k + p (b :: d) - p d) :
    ∃ C, ∀ x, -Hc x - Ex x (fun y => tot f (dif y)) ≤ (k - HS) * x.length + C := by
  obtain ⟨C, hC⟩ := linear_of_step (fun x => -Hc x - Ex x (fun y => tot f (dif y)) + Ed (dif x) f - p (dif x)) (k - HS) (H + 1) (by
    --> ⊢ ∀ (a : Bool) (x : List Bool), H + 1 ≤ x.length → (-Hc (a :: x) - Ex (a :: x) fun y => tot f (dif y)) + Ed (dif (a :: x)) f - p (dif (a :: x)) ≤ … + Ed (dif x) f - p (dif x) + (k - HS)
    rintro a (_ | ⟨r, x⟩) hx <;> simp at hx
    --> a r : Bool;  x : List Bool;  hx : H ≤ x.length
    --> ⊢ (-Hc (a :: r :: x) - Ex (a :: r :: x) fun y => tot f (dif y)) + Ed (dif (a :: r :: x)) f - p (dif (a :: r :: x)) ≤ (-Hc (r :: x) - Ex (r :: x) fun y => tot f (dif y)) + Ed (dif (r :: x)) f - p (dif (r :: x)) + (k - HS)
    have e (r x) := integ_diff r x ▸ Ex_dif r (diff r x) (tot f)
    --> e : ∀ (r : Bool) (x : W), (Ex (r :: x) fun y => tot f (dif y)) = Ed (diff r x) (tot f)
    have := h r (diff r x) (a ^^ r) (by simpa)
    --> this : amb (r :: integ r (diff r x)) - Ed (diff r x) f - 1 / 16 * ((Ed (diff r x) fun y => f (false :: y)) + Ed (diff r x) fun y => f (true :: y)) ≤ k + p ((a ^^ r) :: diff r x) - p (diff r x)
    rw [integ_diff] at this
    --> this : amb (r :: x) - Ed (diff r x) f - … ≤ …
    rw [e, e, Hc_cons, dif, dif, diff]
    --> ⊢ -(HS + Hc (r :: x) - amb (r :: x)) - Ed ((a ^^ r) :: diff r x) (tot f) + Ed ((a ^^ r) :: diff r x) f - p ((a ^^ r) :: diff r x) ≤ -Hc (r :: x) - Ed (diff r x) (tot f) + Ed (diff r x) f - p (diff r x) + (k - HS)
    generalize (a ^^ r) = b at *
    --> b : Bool;  this : … ≤ k + p (b :: diff r x) - p (diff r x)
    --> ⊢ -(HS + Hc (r :: x) - amb (r :: x)) - Ed (b :: diff r x) (tot f) + Ed (b :: diff r x) f - p (b :: diff r x) ≤ …
    cases b <;> simp only [Ed, tot, (Ed_mean _).add, Bool.not] <;> linarith)
  --> C : ℝ
  --> hC : ∀ (x : W), (-Hc x - Ex x fun y => tot f (dif y)) + Ed (dif x) f - p (dif x) ≤ (k - HS) * ↑(List.length x) + C
  exact ⟨C + B, fun x => by linarith [hC x, hB (dif x)]⟩

lemma upper : value ≤ (k0 + 3e-10 - HS + 9 / 8 * (sig + d0 0 + d0 1 + ∑ g ∈ range NA, claim g)) / log 2 := by
  obtain ⟨ψ, ψ0, ψ1, ψ2⟩ := cover Res Res_le
  --> ψ : ℕ → ℝ;  ψ0 : ∀ (y : ℕ), 0 ≤ ψ y;  ψ1 : Pres eta1 ψ sig
  --> ψ2 : ∀ x < 2 ^ H, ∀ (d : W), Pfx H d x → Res x - mg (x % 2 ^ K) ≤ Ed d fun y => ψ (code y)
  obtain ⟨_, h1⟩ := lagged_low
  --> w✝ : ℝ;  h1 : ∀ (y : ℕ), w✝ ≤ lagged y
  obtain ⟨_, h2⟩ := (low_of_mod (f := (R 3 H · 1 / 8)) H (by simp [R_mod])).add ⟨0, ψ0⟩
  --> h1 : ∀ (y : ℕ), w✝¹ ≤ lagged y;  h2 : ∀ (y : ℕ), w✝ ≤ (fun y => R 3 H y 1 / 8 + ψ y) y
  have lo {c : ℝ} {f : W → ℝ} (d : W) (h : ∀ y, c ≤ f y) := ((Ed_mean d).const c).ge.trans ((Ed_mean d).mono h)
  --> lo : ∀ {c : ℝ} {f : W → ℝ} (d : W), (∀ (y : W), c ≤ f y) → c ≤ Ed d f
  grw [← sum_le_sum_of_subset_of_nonneg (filter_subset (ts · < 2) _) fun g hg _ => ((fact% 10).2 g (mem_range.1 hg)).2.1]
  --> ⊢ value ≤ (k0 + 3e-10 - HS + 9 / 8 * (sig + d0 0 + d0 1 + ∑ i ∈ range NA with ts i < 2, claim i)) / log 2
  refine (chain_rule (fun d => sub_le_sub (neg_le_neg (div_le_div_of_nonneg_right (h1 (code d / 2)) (Nat.ofNat_nonneg 8))) (lo d fun y => h2 (code y))) fun r d b h => ?_).elim
    fun _ => value_le (pressure ψ1)
  --> r : Bool;  d : W;  b : Bool;  h : H ≤ List.length d
  --> ⊢ (amb (r :: integ r d) - Ed d fun y => (fun y => R 3 H y 1 / 8 + ψ y) (code y)) - 1 / 16 * ((Ed d fun y => (fun y => R 3 H y 1 / 8 + ψ y) (code (false :: y))) + Ed d fun y => (fun y => R 3 H y 1 / 8 + ψ y) (code (true :: y))) ≤ k0 + 3e-10 + -(lagged (code (b :: d) / 2) / OfNat.ofNat 8) - -(lagged (code d / 2) / OfNat.ofNat 8)
  have p := pfx_code h
  --> p : Pfx H d (code d % 2 ^ H)
  have e := lagged_eq (code d)
  --> e : ∑ l ∈ range (H - N0), piece' l (code d % 2 ^ H / 2 ^ l) - ∑ l ∈ range (H - N0), piece' l (code d % 2 ^ H / 2 ^ 0) = lagged (code d / 2) - lagged (code d)
  have := ψ2 _ (Nat.mod_lt _ (by simp)) d p
  --> this : Res (code d % 2 ^ H) - mg (code d % 2 ^ H % 2 ^ K) ≤ Ed d fun y => ψ (code y)
  rw [Res] at this
  --> this : gg (code d % 2 ^ H) + (CL / 2 + mg (code d % 2 ^ H % 2 ^ K) - k0) - (∑ l ∈ range (H - N0), piece' l (code d % 2 ^ H / 2 ^ l)) / 8 - mg (code d % 2 ^ H % 2 ^ K) ≤ Ed d fun y => ψ (code y)
  rw [pow_zero, Nat.div_one, head_eq p] at e
  --> e : … - ((Ed d fun y => R 3 H (code y) 1) + 1 / 16 * ((Ed d fun y => R 3 H (code (false :: y)) 1) + Ed d fun y => R 3 H (code (true :: y)) 1)) = …
  rw [code, cat_div b.toNat_lt]
  --> ⊢ … ≤ k0 + 3e-10 + -(lagged (code d) / OfNat.ofNat 8) - …
  simp only [(Ed_mean d).add, div_eq_inv_mul (R ..), (Ed_mean d).mul]
  --> ⊢ amb (r :: integ r d) - ((8⁻¹ * Ed d fun y => R 3 H (code y) 1) + Ed d fun y => ψ (code y)) - 1 / 16 * (((8⁻¹ * Ed d fun y => R 3 H (code (false :: y)) 1) + Ed d fun y => ψ (code (false :: y))) + ((8⁻¹ * Ed d fun y => R 3 H (code (true :: y)) 1) + Ed d fun y => ψ (code (true :: y)))) ≤ …
  linarith [amb_le r p, lo d fun y => ψ0 (code (false :: y)), lo d fun y => ψ0 (code (true :: y))]

end Ins

theorem main : Facts → Upper (0.601794959005) := fun h =>
  have : Ins.FF := ⟨h⟩
  (Ins.HS_eq ▸ Ins.upper).trans (fact% 11)

end
end
```
